# Persistence exponent of a correlated Gaussian landscape: bounds proved in Lean

## Problem

X(1), X(2), … is a stationary Gaussian sequence with mean 0, in which X(i) and X(j) have covariance 1/(1 + (i − j)²). Let P(n) be the probability that X(1), …, X(n) are all positive. The number is the persistence exponent: the limit of −log P(n) / n, with the natural logarithm.

## Result

The exact value is between 0.359013497310924886182 and 0.359013497310924886762. The gap is 1.6e-18 of its size.

## The claim in Lean 4

```lean
import Mathlib

namespace Problem

noncomputable section

/-- This matrix is positive definite. -/
def covariance (n : ℕ) : Matrix (Fin n) (Fin n) ℝ :=
  Matrix.of fun i j => 1 / (1 + ((i.val : ℝ) - (j.val : ℝ)) ^ 2)

/-- The Gaussian density, up to a constant factor. -/
def density {n : ℕ} (x : Fin n → ℝ) : ℝ :=
  Real.exp (-(∑ i, ∑ j, x i * (covariance n)⁻¹ i j * x j) / 2)

def allPositive (n : ℕ) : ℝ :=
  (∫ x in {x : Fin n → ℝ | ∀ i, 0 < x i}, density x) / ∫ x : Fin n → ℝ, density x

end

end Problem

noncomputable def value : ℝ :=
  Filter.limsup (fun n : ℕ => -Real.log (Problem.allPositive n) / (n : ℝ)) Filter.atTop

def Lower (b : ℝ) : Prop := b ≤ value

def Upper (b : ℝ) : Prop := value ≤ b
```

## Numerical facts for the lower bound

These assertions were checked in ball arithmetic. The proof assumes them, as the proposition `Facts` about exact real numbers, with their definitions in the namespace `Numerics`. A body of `...` stands for an array in the certificate.

```python
bits = 320

# ---- The rational model (prefix mdl_). The data is made by tools/model_lmi.py, and ModelGlue.lean uses the facts.

def mdl_size() -> Nat: ...
def mdl_shift() -> Real: ...
def mdl_gap(i: Nat) -> Real: ...
def mdl_limbs(r: Nat, i: Nat, k: Nat) -> Real: ...

mdl_M = mdl_size()
mdl_mu = mdl_shift()

@table(5, mdl_M + 1)
def mdl_row(r: Nat, i: Nat) -> Real:
    return sum(mdl_limbs(r, i, k) for k in range(4))

mdl_d = mdl_row(0, mdl_M)
mdl_q0 = mdl_row(1, mdl_M)

@table(mdl_M)
def mdl_t(i: Nat) -> Real:
    return 1 - mdl_gap(i)

@table(mdl_M)
def mdl_g(i: Nat) -> Real:
    return mdl_row(0, i)

@table(mdl_M)
def mdl_C(i: Nat) -> Real:
    return mdl_row(1, i)

# Model.g'
@table(mdl_M)
def mdl_h(i: Nat) -> Real:
    return mdl_q0 * mdl_g(i) - 2 * mdl_C(i)

mdl_gain = mdl_d + sum(mdl_g(j) / (1 - mdl_t(j)) for j in range(mdl_M))

@table(mdl_M)
def mdl_steady(i: Nat) -> Real:
    return 1 / ((1 - mdl_t(i)) * mdl_gain)

mdl_qsum = mdl_q0 - 2 * sum(mdl_C(i) * mdl_steady(i) for i in range(mdl_M))
mdl_kappa = mdl_mu * mdl_qsum

# The errors of the covariance and of its inverse.
@table(mdl_M)
def mdl_mirror_g(i: Nat) -> Real:
    return mdl_d + sum(mdl_g(j) * mdl_t(i) / (1 - mdl_t(i) * mdl_t(j)) for j in range(mdl_M))

def mdl_mirror_h(i: Nat) -> Real:
    return mdl_q0 * mdl_d + sum(mdl_h(j) * mdl_t(i) / (1 - mdl_t(i) * mdl_t(j)) for j in range(mdl_M))

mdl_cov_g = mdl_d * mdl_d + sum(mdl_g(i) * mdl_g(j) / (1 - mdl_t(i) * mdl_t(j)) for i in range(mdl_M) for j in range(mdl_M))
mdl_cov_h = mdl_d * (mdl_q0 * mdl_d) + sum(mdl_g(i) * mdl_h(j) / (1 - mdl_t(i) * mdl_t(j)) for i in range(mdl_M) for j in range(mdl_M))

@table(mdl_M)
def mdl_c(i: Nat) -> Real:
    return mdl_g(i) * mdl_mirror_g(i)

def mdl_weight(x: Real) -> Real:
    return 1 / (1 - x) + (1 + x) / (1 - x) ** 3

mdl_cov_error = (
    (mdl_cov_g - 1) ** 2 + (pi * (exp(2 * pi) + 1) / (exp(2 * pi) - 1) - 1) / 2
    - 2 * sum(mdl_c(i) / (1 - mdl_t(i)) for i in range(mdl_M))
    + sum(mdl_c(i) * mdl_c(j) * mdl_weight(mdl_t(i) * mdl_t(j)) for i in range(mdl_M) for j in range(mdl_M)))
mdl_inv_error = abs(mdl_cov_h - 1) + sum(
    abs(mdl_g(i) * mdl_mirror_h(i) + mdl_h(i) * mdl_mirror_g(i)) / (1 - mdl_t(i)) for i in range(mdl_M))

# The three storage matrices. Of their construction, the proof uses only that mdl_V is symmetric.
@table(mdl_M, mdl_M)
def mdl_cauchy(i: Nat, j: Nat) -> Real:
    return 1 / (mdl_gap(i) + mdl_t(i) * mdl_gap(j))

def mdl_slack(i: Nat, j: Nat) -> Real:
    return 0.0000001 * mdl_gap(i) ** 2 if i == j else 0

def mdl_minimal(i: Nat, j: Nat) -> Real:
    return -0.5 * (mdl_g(i) * mdl_h(j) + mdl_h(i) * mdl_g(j)) * mdl_cauchy(i, j)

@table(mdl_M, mdl_M)
def mdl_N(i: Nat, j: Nat) -> Real:
    return mdl_minimal(i, j) + mdl_slack(i, j)

@table(mdl_M, mdl_M)
def mdl_P(i: Nat, j: Nat) -> Real:
    return (mdl_N(i, j) + mdl_slack(i, j) + mdl_row(4, i) * mdl_row(4, j)) * mdl_cauchy(i, j) + 1.159929 * mdl_minimal(i, j) - mdl_N(i, j)

def mdl_half(i: Nat, j: Nat) -> Real:
    return (0.5 * (mdl_row(2, i) * mdl_row(2, j) + (mdl_row(2, mdl_M) if i == j else 0)) - mdl_row(3, i)) * mdl_cauchy(i, j)

@table(mdl_M, mdl_M)
def mdl_V(i: Nat, j: Nat) -> Real:
    return mdl_half(i, j) + mdl_half(j, i)

# LMI.primal, twice, and LMI.dual.
mdl_tiny = 1 / real(10) ** 150

def mdl_passive(i: Nat, j: Nat) -> Real:
    return (
        (mdl_N(i, j) - mdl_t(i) * mdl_t(j) * mdl_N(i, j) + 1 * mdl_g(i) * mdl_h(j) - (mdl_tiny if i == j else 0)
         if j < mdl_M else
         1 * mdl_d * (mdl_q0 * mdl_g(i) + mdl_h(i)) - mdl_t(i) * sum(mdl_N(i, k) + mdl_N(k, i) for k in range(mdl_M)))
        if i < mdl_M else 0 if j < mdl_M else
        1 * mdl_q0 * mdl_d ** 2 - sum(mdl_N(k, l) for k in range(mdl_M) for l in range(mdl_M)) - 0.9999)

def mdl_Y(i: Nat, j: Nat) -> Real:
    return mdl_N(i, j) + mdl_P(i, j)

def mdl_bounded(i: Nat, j: Nat) -> Real:
    return (
        (mdl_P(i, j) - mdl_t(i) * mdl_t(j) * mdl_Y(i, j) + 1.159929 * mdl_g(i) * mdl_h(j) - (mdl_tiny if i == j else 0)
         if j < mdl_M else
         1.159929 * mdl_d * (mdl_q0 * mdl_g(i) + mdl_h(i)) - mdl_t(i) * sum(mdl_Y(i, k) + mdl_Y(k, i) for k in range(mdl_M)))
        if i < mdl_M else 0 if j < mdl_M else
        1.159929 * mdl_q0 * mdl_d ** 2 - sum(mdl_Y(k, l) for k in range(mdl_M) for l in range(mdl_M)) - 0)

@table(mdl_M)
def mdl_Vg(i: Nat) -> Real:
    return sum(mdl_V(i, j) * mdl_g(j) for j in range(mdl_M))

@table(mdl_M)
def mdl_VC(i: Nat) -> Real:
    return sum(mdl_V(i, j) * mdl_C(j) for j in range(mdl_M))

mdl_gVg = sum(mdl_g(i) * mdl_V(i, j) * mdl_g(j) for i in range(mdl_M) for j in range(mdl_M))
mdl_gVC = sum(mdl_g(i) * mdl_V(i, j) * mdl_C(j) for i in range(mdl_M) for j in range(mdl_M))
mdl_CVC = sum(mdl_C(i) * mdl_V(i, j) * mdl_C(j) for i in range(mdl_M) for j in range(mdl_M))

def mdl_dual(i: Nat, j: Nat) -> Real:
    return (
        ((1 - mdl_t(i) * mdl_t(j)) * mdl_V(i, j) + (2 * mdl_t(i) * mdl_Vg(i) - mdl_gVg / mdl_d) / mdl_d
         if j < mdl_M else
         2 * ((mdl_gVC - 1) / mdl_d - mdl_t(i) * mdl_VC(i)))
        if i < mdl_M else 0 if j < mdl_M else
        mdl_q0 - mdl_CVC)

# PE.ModelFacts
assert (
    0 < mdl_d and all(0 <= mdl_t(i) for i in range(mdl_M)) and all(mdl_t(i) < 1 for i in range(mdl_M))
    and (1.1079 <= mdl_mu and mdl_mu <= 1.1085) and (1.7369 <= mdl_q0 and mdl_q0 <= 1.737)
    and (0.3171 <= mdl_qsum and mdl_qsum <= 0.3172) and mdl_cov_g <= 1.0001 and mdl_CVC < mdl_q0
    and mdl_cov_error <= (1 / real(10) ** 22) ** 2 / 4 and mdl_inv_error <= 1 / real(10) ** 22
    and psd(mdl_M, lambda i, j: mdl_N(i, j)) and psd(mdl_M + 1, lambda i, j: mdl_passive(i, j))
    and psd(mdl_M, lambda i, j: mdl_P(i, j)) and psd(mdl_M + 1, lambda i, j: mdl_bounded(i, j))
    and psd(mdl_M, lambda i, j: mdl_V(i, j)) and psd(mdl_M + 1, lambda i, j: mdl_dual(i, j)))

# ---- The variables of the certificate (prefix fam_). The data is made by tools/pack_fam.py, and FamGlue.lean uses the facts.

def fam_size() -> Nat: ...
def fam_c0_limbs(r: Nat) -> Real: ...
def fam_U_limbs(k: Nat, i: Nat, r: Nat) -> Real: ...
def fam_A_limbs(k: Nat, j: Nat, r: Nat) -> Real: ...
def fam_rho_data(k: Nat) -> Real: ...
def fam_thetaA(k: Nat) -> Real: ...
def fam_thetaC(k: Nat) -> Real: ...
def fam_priceA(r: Nat) -> Real: ...
def fam_priceC(r: Nat) -> Real: ...
def fam_LA(i: Nat, j: Nat) -> Real: ...
def fam_LC(i: Nat, j: Nat) -> Real: ...

fam_m = fam_size()
fam_c0 = sum(fam_c0_limbs(r) for r in range(4))

@table(fam_m, fam_m)
def fam_A(k: Nat, j: Nat) -> Real:
    return fam_A_limbs(k, j, 0) + fam_A_limbs(k, j, 1)

def fam_U0(i: Nat) -> Real:
    return mdl_C(i) / fam_c0

fam_B = sum(fam_U0(i) for i in range(mdl_M)) / mdl_d

@table(fam_m, mdl_M)
def fam_U(k: Nat, i: Nat) -> Real:
    return (
        fam_U0(i) if k == 0 else
        (mdl_t(i) * fam_U0(i) - fam_B * mdl_g(i) - fam_A(0, 0) * fam_U0(i)) / fam_A(0, 1) if k == 1 else
        sum(fam_U_limbs(k, i, r) for r in range(3)))

@table(fam_m)
def fam_lead(k: Nat) -> Real:
    return sum(fam_U(k, i) for i in range(mdl_M)) / mdl_d

def fam_pull(k: Nat, i: Nat) -> Real:
    return mdl_t(i) * fam_U(k, i) - fam_lead(k) * mdl_g(i)

# Fam.proxy
def fam_proxy(k1: Real, k2: Real, gram: Real, si: Real, sj: Real, i: Nat, j: Nat) -> Real:
    return (1 + 0.937 ** 2 / (2 * k1)) * gram + 0.1121 ** 2 / (2 * k2) * (si * sj) + (mdl_tiny if i == j else 0)

# The family of stage C. Symmetric matrices are computed below the diagonal only, as in Fam.lower.
@table(fam_m, mdl_M)
def fam_VU(k: Nat, i: Nat) -> Real:
    return sum(mdl_V(i, j) * fam_U(k, j) for j in range(mdl_M))

@table(fam_m)
def fam_steadyC(k: Nat) -> Real:
    return sum(fam_U(k, i) * mdl_steady(i) for i in range(mdl_M))

def fam_gramC(k: Nat, j: Nat) -> Real:
    return sum(fam_U(k, i) * fam_VU(j, i) for i in range(mdl_M))

@table(fam_m, fam_m)
def fam_XC(i: Nat, j: Nat) -> Real:
    return (
        fam_thetaC(i) * fam_proxy(fam_priceC(0), fam_priceC(1), fam_gramC(i, j), fam_steadyC(i), fam_steadyC(j), i, j) * fam_thetaC(j)
        if j <= i else 0)

@table(fam_m, fam_m)
def fam_gapC(i: Nat, j: Nat) -> Real:
    return (real(1) if i == j else 0) - sum(
        fam_XC(max(i, k), min(i, k)) * fam_XC(max(j, k), min(j, k)) + fam_LC(i, k) * fam_LC(j, k)
        for k in range(fam_m)) if j <= i else 0

fam_GammaC = exp(2 * (fam_priceC(0) + fam_priceC(1) + 0.001)) / prod(fam_LC(k, k) for k in range(fam_m))

# The family of stage A. Member k is fam_b(k) times the newest site, plus the functional fam_l(k) of the old state.
@table(3 * fam_m)
def fam_b(k: Nat) -> Real:
    return fam_lead(k) if k < fam_m else 0 if k < 2 * fam_m else fam_lead(k - 2 * fam_m)

@table(3 * fam_m, mdl_M)
def fam_l(k: Nat, i: Nat) -> Real:
    return (
        fam_pull(k, i) if k < fam_m else fam_U(k - fam_m, i) if k < 2 * fam_m else
        fam_pull(k - 2 * fam_m, i) - sum(fam_A(k - 2 * fam_m, j) * fam_U(j, i) for j in range(fam_m)))

@table(3 * fam_m, mdl_M)
def fam_Vl(k: Nat, i: Nat) -> Real:
    return sum(mdl_V(i, j) * fam_l(k, j) for j in range(mdl_M))

@table(3 * fam_m)
def fam_new(k: Nat) -> Real:
    return fam_b(k) + sum(fam_l(k, i) * mdl_VC(i) for i in range(mdl_M))

@table(3 * fam_m)
def fam_steadyA(k: Nat) -> Real:
    return fam_b(k) + sum(fam_l(k, i) * mdl_steady(i) for i in range(mdl_M))

def fam_gramA(k: Nat, j: Nat) -> Real:
    return sum(fam_l(k, i) * fam_Vl(j, i) for i in range(mdl_M)) + fam_new(k) * fam_new(j) / (mdl_q0 - mdl_CVC)

@table(3 * fam_m, 3 * fam_m)
def fam_XA(i: Nat, j: Nat) -> Real:
    return (
        fam_thetaA(i) * fam_proxy(fam_priceA(0), fam_priceA(1), fam_gramA(i, j), fam_steadyA(i), fam_steadyA(j), i, j) * fam_thetaA(j)
        if j <= i else 0)

@table(3 * fam_m, 3 * fam_m)
def fam_gapA(i: Nat, j: Nat) -> Real:
    return (real(1) if i == j else 0) - sum(
        fam_XA(max(i, k), min(i, k)) * fam_XA(max(j, k), min(j, k)) + fam_LA(i, k) * fam_LA(j, k)
        for k in range(3 * fam_m)) if j <= i else 0

fam_GammaA = exp(2 * (fam_priceA(0) + fam_priceA(1) + 0.001)) / prod(fam_LA(k, k) for k in range(3 * fam_m))

@table(fam_m)
def fam_rho(k: Nat) -> Real:
    return 1 if k == 0 else fam_rho_data(k)

# PE.FamFacts
assert (
    (abs(fam_A(0, 0)) <= 0.18 and abs(fam_B) <= 1.25 and abs(fam_c0) <= 0.635 and abs(fam_A(0, 1)) <= 0.5)
    and fam_c0 != 0 and fam_A(0, 1) != 0
    and all(
        0 < fam_rho(k) and fam_rho(k) <= 3 and sqrt(fam_gramC(k, k)) <= fam_rho(k)
        and 0.937 * sqrt(fam_gramC(k, k)) + 0.1121 * abs(fam_steadyC(k)) < 1.15 * fam_rho(k) for k in range(fam_m))
    and (
        0 < fam_priceC(0) and 0 < fam_priceC(1) and all(0 < fam_thetaC(k) for k in range(fam_m))
        and all(0 < fam_LC(k, k) for k in range(fam_m)) and all(fam_LC(i, j) == 0 for j in range(fam_m) for i in range(j))
        and psd(fam_m, lambda i, j: fam_gapC(max(i, j), min(i, j))))
    and (
        0 < fam_priceA(0) and 0 < fam_priceA(1) and all(0 < fam_thetaA(k) for k in range(3 * fam_m))
        and all(0 < fam_LA(k, k) for k in range(3 * fam_m)) and all(fam_LA(i, j) == 0 for j in range(3 * fam_m) for i in range(j))
        and psd(3 * fam_m, lambda i, j: fam_gapA(max(i, j), min(i, j)))))


# ---- The list of monomials (prefix mon_) and Horner's rule (prefix hor_). The data is made by tools/pack_hor.py,
# and HorGlue.lean uses the facts. The proof relies on what is asserted of the index tables, not on how they are built.

def mon_size() -> Nat: ...
def mon_width() -> Nat: ...
def mon_weight(k: Nat) -> Nat: ...
def mon_par(i: Nat) -> Nat: ...
def mon_var(i: Nat) -> Nat: ...

mon_N = mon_size()

@table(mon_N)
def mon_key(i: Nat) -> Nat:
    return mon_key(mon_par(i)) + mon_weight(mon_var(i)) if mon_par(i) < i else 0

@table(mon_N)
def mon_deg(i: Nat) -> Nat:
    return mon_deg(mon_par(i)) + 1 if mon_par(i) < i else 0

@table(mon_N)
def mon_gam(i: Nat) -> Nat:
    return mon_gam(mon_par(i)) if mon_par(i) < i and mon_var(i) < 2 else i

@table(mon_N, 2)
def mon_low(i: Nat, k: Nat) -> Nat:
    return mon_low(mon_par(i), k) + (1 if mon_var(i) == k else 0) if mon_par(i) < i else 0

@table(mon_N)
def mon_fresh(i: Nat) -> Nat:
    return 1 if mon_par(i) == 0 or mon_var(mon_par(i)) != mon_var(i) else 0

@table(mon_N)
def mon_nd(i: Nat) -> Nat:
    return mon_nd(mon_par(i)) + mon_fresh(i) if mon_par(i) < i else 0

@table(mon_N, mon_width())
def mon_dv(i: Nat, s: Nat) -> Nat:
    return (mon_var(i) if s == 0 else mon_dv(mon_par(i), s - mon_fresh(i))) if mon_par(i) < i else 0

@table(mon_N, mon_width())
def mon_de(i: Nat, s: Nat) -> Nat:
    return (1 if s < mon_fresh(i) else mon_de(mon_par(i), s - mon_fresh(i)) + (1 - s)) if mon_par(i) < i else 0

def mon_scan(i: Nat, k: Nat, n: Nat) -> Nat:
    return 0 if n == 0 or mon_dv(i, n - 1) < k else mon_de(i, n - 1) if mon_dv(i, n - 1) == k else mon_scan(i, k, n - 1)

def mon_ex(i: Nat, k: Nat) -> Nat:
    return mon_low(i, k) if k < 2 else mon_scan(i, k, mon_nd(i))

# Each search gives the last of the n indices from lo on whose entry is at most x.
def mon_search_key(x: Nat, lo: Nat, n: Nat) -> Nat:
    return lo if n < 2 else mon_search_key(x, lo if x < mon_key(lo + n // 2) else lo + n // 2, n - n // 2)

@table(mon_N, mon_width())
def mon_dq(i: Nat, s: Nat) -> Nat:
    return mon_search_key(mon_key(i) - mon_weight(mon_dv(i, s)), 0, i) if s < mon_nd(i) else 0

@table(mon_N)
def mon_nmul(i: Nat) -> Nat:
    room = mon_key(mon_N - 1) - mon_key(i)
    return sum(1 if mon_weight(j) <= room else 0 for j in range(fam_m))

@table(mon_N + 1)
def mon_start(i: Nat) -> Nat:
    return 0 if i == 0 else mon_start(i - 1) + mon_nmul(i - 1)

def mon_search_start(x: Nat, lo: Nat, n: Nat) -> Nat:
    return lo if n < 2 else mon_search_start(x, lo if x < mon_start(lo + n // 2) else lo + n // 2, n - n // 2)

@table(mon_start(mon_N))
def mon_product(e: Nat) -> Nat:
    i = mon_search_start(e, 0, mon_N)
    return mon_search_key(mon_key(i) + mon_weight(e - mon_start(i)), 0, mon_N)

def mon_mul(i: Nat, j: Nat) -> Nat:
    return mon_product(mon_start(i) + j) if j < mon_nmul(i) else mon_N

def mon_times(i: Nat, j: Nat, n: Nat) -> Nat:
    return i if n == 0 or mon_N <= i else mon_times(mon_mul(i, j), j, n - 1)

def mon_idx(g: Nat, b0: Nat, b1: Nat) -> Nat:
    return mon_times(mon_times(g, 1, b1), 0, b0)

# Mons.cut i n is mon_cut(i, n, 0).
def mon_cut(i: Nat, n: Nat, j: Nat) -> Nat:
    return (mon_cut(i, n, j + 1) if mon_mul(i, j) < n else j) if j < fam_m else j

# Row (u, a) has the number r = hor_off(u) + a. The rows are sorted by their level mon_deg(u).
def hor_na(u: Nat) -> Nat: ...
def hor_off(u: Nat) -> Nat: ...
def hor_first(d: Nat) -> Nat: ...
def hor_rowU(r: Nat) -> Nat: ...
def hor_rowLen(r: Nat) -> Nat: ...
def hor_rowNk(r: Nat) -> Nat: ...
def hor_rowReach(r: Nat) -> Nat: ...
def hor_limbs(k: Nat, r: Nat) -> Real: ...

hor_rows = hor_first(26)

def hor_coef(r: Nat) -> Real:
    return hor_limbs(0, r) + hor_limbs(1, r)

def hor_h(u: Nat, a: Nat) -> Real:
    return hor_coef(hor_off(u) + a)

def hor_len(u: Nat, a: Nat) -> Nat:
    return hor_rowLen(hor_off(u) + a) if u < mon_N and a < hor_na(u) else 0

def hor_nk(u: Nat, a: Nat) -> Nat:
    return hor_rowNk(hor_off(u) + a)

def hor_reach(u: Nat, a: Nat) -> Nat:
    return hor_rowReach(hor_off(u) + a)

@table(hor_rows + 1)
def hor_pos(r: Nat) -> Nat:
    return 0 if r == 0 else hor_pos(r - 1) + hor_rowLen(r - 1)

@table(27)
def hor_base(d: Nat) -> Nat:
    return hor_pos(hor_first(d))

# Where a row starts in the table of its level.
def hor_at(u: Nat, a: Nat) -> Nat:
    return hor_pos(hor_off(u) + a) - hor_base(mon_deg(u))

def hor_search_pos(x: Nat, lo: Nat, n: Nat) -> Nat:
    return lo if n < 2 else hor_search_pos(x, lo if x < hor_pos(lo + n // 2) else lo + n // 2, n - n // 2)

@table(hor_pos(hor_rows) // 128 + 2)
def hor_near(b: Nat) -> Nat:
    return hor_search_pos(128 * b, 0, hor_rows)

def hor_row(d: Nat, p: Nat) -> Nat:
    x = hor_base(d) + p
    lo = hor_near(x // 128)
    return hor_search_pos(x, lo, hor_near(x // 128 + 1) + 1 - lo)

# The child of row r for variable k + 1 has the slot hor_slot(r) + k.
@table(hor_rows + 1)
def hor_slot(r: Nat) -> Nat:
    return 0 if r == 0 else hor_slot(r - 1) + hor_rowNk(r - 1)

def hor_search_slot(x: Nat, lo: Nat, n: Nat) -> Nat:
    return lo if n < 2 else hor_search_slot(x, lo if x < hor_slot(lo + n // 2) else lo + n // 2, n - n // 2)

@table(hor_slot(hor_rows))
def hor_kidLen(e: Nat) -> Nat:
    r = hor_search_slot(e, 0, hor_rows)
    return hor_len(mon_mul(hor_rowU(r), e - hor_slot(r) + 1), r - hor_off(hor_rowU(r)))

@table(hor_slot(hor_rows))
def hor_kidAt(e: Nat) -> Nat:
    r = hor_search_slot(e, 0, hor_rows)
    return 0 if hor_kidLen(e) == 0 else hor_at(mon_mul(hor_rowU(r), e - hor_slot(r) + 1), r - hor_off(hor_rowU(r)))

# How many of the n slots from e on remain, without the trailing children that don't reach monomial q.
def hor_top(e: Nat, q: Nat, n: Nat) -> Nat:
    return n if n == 0 or q < hor_kidLen(e + (n - 1)) else hor_top(e, q, n - 1)

def hor_G26(p: Nat) -> Real:
    return 0

# One table for each level, so that each is filled in parallel. They differ only in the level's number.
def hor_dot25(e: Nat, n: Nat, j: Nat, q: Nat) -> Real:
    return sum(fam_A(k + 1, j) * hor_G26(hor_kidAt(e + k) + q) if q < hor_kidLen(e + k) else 0 for k in range(hor_top(e, q, n)))

@table(hor_base(26) - hor_base(25))
def hor_G25(p: Nat) -> Real:
    r = hor_row(25, p)
    i = p - (hor_pos(r) - hor_base(25))
    return hor_coef(r) if i == 0 else sum(hor_dot25(hor_slot(r), hor_rowNk(r), mon_dv(i, s), mon_dq(i, s)) for s in range(mon_nd(i)))

# Left out here: 225 repetitive lines, which define hor_dot24, hor_G24, hor_dot23, hor_G23, hor_dot22, hor_G22, hor_dot21, hor_G21, hor_dot20, hor_G20, hor_dot19, hor_G19 and more.

def hor_level(d: Nat, p: Nat) -> Real:
    return (
        hor_G0(p) if d == 0 else hor_G1(p) if d == 1 else hor_G2(p) if d == 2 else hor_G3(p) if d == 3 else
        hor_G4(p) if d == 4 else hor_G5(p) if d == 5 else hor_G6(p) if d == 6 else hor_G7(p) if d == 7 else
        hor_G8(p) if d == 8 else hor_G9(p) if d == 9 else hor_G10(p) if d == 10 else hor_G11(p) if d == 11 else
        hor_G12(p) if d == 12 else hor_G13(p) if d == 13 else hor_G14(p) if d == 14 else hor_G15(p) if d == 15 else
        hor_G16(p) if d == 16 else hor_G17(p) if d == 17 else hor_G18(p) if d == 18 else hor_G19(p) if d == 19 else
        hor_G20(p) if d == 20 else hor_G21(p) if d == 21 else hor_G22(p) if d == 22 else hor_G23(p) if d == 23 else
        hor_G24(p) if d == 24 else hor_G25(p) if d == 25 else hor_G26(p))

def hor_G(u: Nat, a: Nat, i: Nat) -> Real:
    return hor_level(mon_deg(u), hor_at(u, a) + i)

# The error of the truncations. hor_wt(0, i) is the Fock weight in the new variables, and hor_wt(1, i) in the old ones.
@table(3 * fam_m)
def hor_inv(k: Nat) -> Real:
    return 1 / fam_thetaA(k) ** 2

@table(2, mon_N)
def hor_wt(b: Nat, i: Nat) -> Real:
    return hor_wt(b, mon_par(i)) * (mon_ex(i, mon_var(i)) * hor_inv(b * fam_m + mon_var(i))) if mon_par(i) < i else 1

@table(mon_N)
def hor_wtOld(i: Nat) -> Real:
    return hor_wt(1, i) * (real(mon_deg(i)) + 1)

@table(fam_m, fam_m)
def hor_sq(k: Nat, j: Nat) -> Real:
    return (fam_A(k, j) / fam_thetaA(fam_m + j)) ** 2

@table(fam_m, fam_m + 1)
def hor_tail(k: Nat, j0: Nat) -> Real:
    return sqrt(sum(hor_sq(k, j) if j0 <= j else 0 for j in range(fam_m)) + hor_inv(2 * fam_m + k))

def hor_lost(d: Nat, e: Nat, n: Nat, j0: Nat, q: Nat) -> Real:
    return sum(abs(hor_level(d, hor_kidAt(e + k) + q)) * hor_tail(k + 1, j0) if q < hor_kidLen(e + k) else 0 for k in range(hor_top(e, q, n)))

@table(hor_rows)
def hor_rowErr(r: Nat) -> Real:
    return sum(
        hor_wtOld(i) * hor_lost(mon_deg(hor_rowU(r)) + 1, hor_slot(r), hor_rowNk(r), mon_cut(i, hor_rowLen(r), 0), i) ** 2
        for i in range(hor_rowReach(r)))

@table(hor_na(0))
def hor_powWt(a: Nat) -> Real:
    return factorial(a) / (fam_thetaA(0) ** 2) ** a

hor_errA = show(sum(hor_wt(0, u) * hor_powWt(a) * hor_rowErr(hor_off(u) + a) for u in range(mon_N) for a in range(hor_na(u))))

# PE.HorFacts
assert (
    (2 <= fam_m and 0 < mon_N and all(mon_ex(0, k) == 0 for k in range(fam_m))
     and all(mon_key(i) < mon_key(i + 1) for i in range(mon_N - 1))
     and all(mon_key(i) == sum(mon_ex(i, k) * mon_weight(k) for k in range(fam_m)) for i in range(mon_N))
     and all(mon_N <= mon_mul(i, j) or all(mon_ex(mon_mul(i, j), k) == mon_ex(i, k) + (1 if k == j else 0) for k in range(fam_m))
             for i in range(mon_N) for j in range(fam_m))
     and all(mon_mul(i, j) <= mon_mul(i, j + 1) for i in range(mon_N) for j in range(fam_m - 1))
     and all(i == 0 or mon_par(i) < i and mon_var(i) < fam_m and mon_mul(mon_par(i), mon_var(i)) == i for i in range(mon_N))
     and all(mon_N <= mon_mul(u, k) or mon_par(mon_mul(u, k)) == u and mon_var(mon_mul(u, k)) == k
             for u in range(mon_N) for k in range(mon_var(u) + 1))
     and all(mon_dq(i, s) < mon_N and mon_dv(i, s) < fam_m and mon_mul(mon_dq(i, s), mon_dv(i, s)) == i
             for i in range(mon_N) for s in range(mon_nd(i)))
     and all(mon_dv(i, s) < mon_dv(i, s + 1) for i in range(mon_N) for s in range(mon_nd(i) - 1))
     and all(mon_nd(i) == sum(min(mon_ex(i, k), 1) for k in range(fam_m)) for i in range(mon_N))
     and all(mon_gam(i) < mon_N and mon_idx(mon_gam(i), mon_ex(i, 0), mon_ex(i, 1)) == i
             and all(mon_ex(mon_gam(i), k) == (0 if k < 2 else mon_ex(i, k)) for k in range(fam_m)) for i in range(mon_N)))
    and all(mon_deg(i) == sum(mon_ex(i, k) for k in range(fam_m)) for i in range(mon_N))
    and all(
        (mon_ex(u, 0) == 0 and 0 < hor_len(u, a) and hor_len(u, a) <= mon_N and hor_reach(u, a) <= mon_N
         and hor_nk(u, a) <= mon_var(u) and hor_nk(u, a) < fam_m)
        and (u == 0 or a < hor_na(mon_par(u)) and mon_var(u) <= hor_nk(mon_par(u), a) and hor_len(u, a) <= hor_reach(mon_par(u), a))
        and mon_deg(u) < 26 and hor_rowU(hor_off(u) + a) == u
        and all(hor_row(mon_deg(u), hor_at(u, a) + i) == hor_off(u) + a for i in range(hor_len(u, a)))
        and all(
            hor_kidLen(hor_slot(hor_off(u) + a) + k) == hor_len(mon_mul(u, k + 1), a)
            and (hor_len(mon_mul(u, k + 1), a) == 0
                 or hor_kidAt(hor_slot(hor_off(u) + a) + k) == hor_at(mon_mul(u, k + 1), a)
                 and mon_deg(u) + 1 == mon_deg(mon_mul(u, k + 1)))
            for k in range(hor_nk(u, a)))
        for u in range(mon_N) for a in range(hor_na(u))))

# ---- The residual and the final bounds (prefix res_). The data is made by tools/pack_res.py, and ResGlue.lean uses the facts.

# tools/make_handin.py replaces these two numbers.
res_lower = 0.359013497310924886182
res_upper = 0.359013497310924886762

def res_size(r: Nat) -> Nat: ...
def res_nt(g: Nat) -> Nat: ...
def res_n0(g: Nat) -> Nat: ...
def res_n1(g: Nat) -> Nat: ...
def res_nc0(g: Nat) -> Nat: ...
def res_extent(i: Nat) -> Nat: ...
def res_limb(k: Nat) -> Real: ...

res_lam = res_limb(0) + res_limb(1)
res_A00 = fam_A(0, 0)
res_A01 = fam_A(0, 1)
res_Nb = res_size(0)

# These are only sizes of tables: bounds on a, b0, c1, nc and the degree.
res_Na = res_size(1)
res_N0 = res_size(2)
res_N1 = res_size(3)
res_Nc = res_size(4)
res_Nd = res_size(5)

# siteMom
res_edge = exp(mdl_kappa * mdl_mu - mdl_q0 * mdl_mu ** 2 / 2)

@table(res_Na + res_Nb)
def res_nu(k: Nat) -> Real:
    return (
        exp(mdl_kappa ** 2 / (2 * mdl_q0)) * sqrt(pi / (2 * mdl_q0)) * (1 + erf((mdl_q0 * mdl_mu - mdl_kappa) / sqrt(2 * mdl_q0)))
        if k == 0 else
        ((k - 1) * res_nu(k - 2) + (-mdl_mu) ** (k - 1) * res_edge - mdl_kappa * res_nu(k - 1)) / mdl_q0)

@table(res_Na, res_Na)
def res_head(a: Nat, i: Nat) -> Real:
    return choose(a, i) * res_A00 ** i * fam_B ** (a - i)

@table(res_Nb)
def res_series(j: Nat) -> Real:
    return fam_c0 ** j / factorial(j)

# siteKer, transposed.
@table(res_Nb, res_Na)
def res_K(b: Nat, a: Nat) -> Real:
    return sum(res_head(a, i) * res_series(b - i) * res_nu(a - i + (b - i)) for i in range(min(a, b) + 1))

@table(res_Na, res_Na)
def res_bin(a: Nat, e: Nat) -> Real:
    return choose(a + e, e) * res_A01 ** e

def res_powWt(k: Nat, a: Nat) -> Real:
    return factorial(a) / (fam_thetaC(k) ** 2) ** a

@table(res_N0 + res_Nb)
def res_w0(a: Nat) -> Real:
    return res_powWt(0, a)

@table(res_N1)
def res_w1(a: Nat) -> Real:
    return res_powWt(1, a)

# Boxes.tail
def res_term(b0: Nat, a: Nat, b: Nat) -> Real:
    return res_K(b, a) ** 2 * res_w0(b0 + b)

@table(res_N0, res_Na, res_Nc)
def res_near(b0: Nat, a: Nat, b: Nat) -> Real:
    return res_term(b0, a, b)

@table(res_N0, res_Na)
def res_far(b0: Nat, a: Nat) -> Real:
    return sum(res_term(b0, a, res_Nc + b) for b in range(res_Nb - res_Nc))

@table(res_Nc + 1, res_N0, res_Na)
def res_tail(n: Nat, b0: Nat, a: Nat) -> Real:
    return sqrt(
        sum(res_near(b0, a, b) if n <= b0 + b else 0 for b in range(res_Nc)) + res_far(b0, a)
        if n <= res_Nc and res_Nc <= res_Nb else
        sum(res_term(b0, a, b) if n <= b0 + b else 0 for b in range(res_Nb)))

def res_nc(g: Nat, c1: Nat) -> Nat:
    return res_nc0(g) - 3 * c1

# These only serve to skip zeros: if root row a has monomial i times z1 ** b1, then a + b1 < ext(i) and b1 < wid(i, a + b1).
def res_ext(i: Nat) -> Nat:
    return res_extent(i) if i < mon_N else 0

@table(mon_N)
def res_up(i: Nat) -> Nat:
    return mon_mul(i, 1)

def res_wid(i: Nat, s: Nat) -> Nat:
    return 0 if res_ext(i) <= s else 1 if s == 0 else res_wid(res_up(i), s - 1) + 1

@table(mon_N)
def res_base(i: Nat) -> Nat:
    return mon_idx(mon_gam(i), mon_ex(i, 0), 0)

def res_at(g: Nat, b0: Nat, b1: Nat) -> Nat:
    i = mon_idx(g, b0, b1)
    return i if i < mon_N and mon_gam(i) == g and mon_ex(i, 0) == b0 and mon_ex(i, 1) == b1 else mon_N

def res_root(a: Nat, i: Nat) -> Real:
    return hor_G(0, a, i) if i < hor_len(0, a) else 0

def res_coef(g: Nat, u: Nat, c1: Nat, c0: Nat) -> Real:
    return hor_h(u, c0) if u < mon_N and c0 < hor_na(u) and mon_gam(u) == g and mon_ex(u, 1) == c1 else 0

# The term of Boxes.errC for one g, without its weight.
def res_box(g: Nat) -> Real:
    @table(res_n0(g))
    def base(b0: Nat) -> Nat:
        return mon_idx(g, b0, 0)

    @table(res_n0(g), res_n1(g) + res_nt(g))
    def wid(b0: Nat, s: Nat) -> Nat:
        return res_wid(base(b0), s)

    @table(res_n0(g), res_n1(g))
    def place(b0: Nat, b1: Nat) -> Nat:
        return res_at(g, b0, b1)

    @table(res_n0(g), res_nt(g), res_n1(g))
    def root(b0: Nat, a: Nat, b1: Nat) -> Real:
        return res_root(a, place(b0, b1))

    def layer(c1: Nat) -> Real:
        top = res_nt(g) - (c1 + 1 - res_n1(g))

        @table(res_n0(g))
        def count(b0: Nat) -> Nat:
            return min(top, res_ext(base(b0)) - c1)

        @table(res_n0(g), top)
        def shifted(b0: Nat, a: Nat) -> Real:
            return sum(
                res_bin(a, c1 - b1) * root(b0, a + (c1 - b1), b1) if a + (c1 - b1) < res_nt(g) else 0
                for b1 in range(min(min(res_n1(g), c1 + 1), wid(b0, a + c1))))

        u = mon_idx(g, 0, c1)
        n = res_nc(g, c1)

        def resid(c0: Nat) -> Real:
            return sum(
                shifted(b0, a) * res_K(c0 - b0, a) for b0 in range(min(res_n0(g), c0 + 1)) for a in range(count(b0))
            ) - res_lam * res_coef(g, u, c1, c0)

        return sum(res_w0(c0) * resid(c0) ** 2 for c0 in range(n)) + sum(
            abs(shifted(b0, a)) * res_tail(n, b0, a) for b0 in range(res_n0(g)) for a in range(count(b0))) ** 2

    return sum(res_w1(c1) * layer(c1) for c1 in range(res_n1(g) + res_nt(g)))

def res_weighted(g: Nat) -> Real:
    return 0 if res_n1(g) + res_nt(g) == 0 else prod(res_powWt(k, mon_ex(g, k)) for k in range(fam_m)) * res_box(g)

# The large boxes come first, so they are dealt out to the cores in turn.
@table(256, mon_N // 256 + 1)
def res_dealt(r: Nat, j: Nat) -> Real:
    return res_weighted(r + 256 * j) if r + 256 * j < mon_N else 0

res_errC = sum(res_dealt(g % 256, g // 256) for g in range(mon_N))

@table(res_Nd)
def res_rem(d: Nat) -> Real:
    return real(3) ** d * (real(10) ** 12 * (4 / 5) ** res_Nb * (2 * real(d) + 2) ** d)

res_errT = sum(abs(hor_G(0, a, i)) * res_rem(a + mon_deg(i)) for a in range(hor_na(0)) for i in range(hor_len(0, a)))

def res_momArg(d: Nat) -> Real:
    return (sqrt(1.15 ** 2 + 4 * real(d)) - 1.15) / 2

@table(res_Nd)
def res_mom(d: Nat) -> Real:
    return 1 if d == 0 else 2 * (d / res_momArg(d)) ** d * exp(res_momArg(d) * 1.15 + res_momArg(d) ** 2 / 2 - d)

@table(mon_N)
def res_scale(u: Nat) -> Real:
    return 0 if hor_na(u) == 0 else prod(fam_rho(k) ** mon_ex(u, k) for k in range(fam_m))

res_low = sum(
    hor_h(u, a) if u == 0 and a == 0 else
    (min(hor_h(u, a), 0) if u == 0 and a % 2 == 0 else -abs(hor_h(u, a))) * (fam_rho(0) ** a * res_scale(u) * res_mom(a + mon_deg(u)))
    for u in range(mon_N) for a in range(hor_na(u)))

# Prints the three errors, meanLow, the centre, the radius, and the two bounds.
res_partA = show(sqrt(fam_GammaA * hor_errA))
res_partC = show(sqrt(fam_GammaC * res_errC) / res_lam)
res_partT = show(res_errT / res_lam)
res_eta = (res_partA + (res_partC + res_partT)) / show(res_low)
res_centre = show(log(sqrt(2 * pi) * mdl_d) + mdl_kappa * mdl_mu / 2 - log(res_lam))
res_radius = show(1 / real(10) ** 20 + 1.01 * res_eta)
res_from = show(res_centre - res_radius)
res_to = show(res_centre + res_radius)

# PE.ResFacts
assert (
    all(
        (a < res_nt(mon_gam(i)) and mon_ex(i, 0) < res_n0(mon_gam(i)) and mon_ex(i, 1) < res_n1(mon_gam(i)))
        and a + mon_ex(i, 1) < res_ext(res_base(i)) and mon_ex(i, 1) < res_wid(res_base(i), a + mon_ex(i, 1))
        for a in range(hor_na(0)) for i in range(hor_len(0, a)))
    and all(mon_ex(u, 1) < res_n1(mon_gam(u)) and a < res_nc(mon_gam(u), mon_ex(u, 1)) for u in range(mon_N) for a in range(hor_na(u)))
    and all(res_nc0(g) <= res_Nb for g in range(mon_N))
    and 0 < res_lam and 0 < res_low and res_eta <= 1 / 1000 and res_lower <= res_from and res_to <= res_upper)
```

The certificate's arrays, by value or by size: mdl_size = 346; mdl_shift = 1.10832872026825; mdl_gap: 346; mdl_limbs: 5 × 347 × 4; fam_size = 180; fam_c0_limbs = [0.6290705586207219, -6.029429432787889e-18, -1.9190593200935546e-34, 1.1376206743211882e-51]; fam_U_limbs: 180 × 346 × 3; fam_A_limbs: 180 × 180 × 2; fam_rho_data: 180; fam_thetaA: 540; fam_thetaC: 180; fam_priceA = [1.5101665037119112, 0.46967115707341583]; fam_priceC = [1.5240555020251503, 0.42660959178084457]; fam_LA: 540 × 540; fam_LC: 180 × 180; mon_size = 407047; mon_width = 8; mon_weight: 180; mon_par: 407047; mon_var: 407047; hor_na: 407047; hor_off: 407047; hor_first: 27; hor_rowU: 426887; hor_rowLen: 426887; hor_rowNk: 426887; hor_rowReach: 426887; hor_limbs: 2 × 426887; res_size = [3317, 101, 22, 123, 105, 101]; res_nt: 407047; res_n0: 407047; res_n1: 407047; res_nc0: 407047; res_extent: 407047; res_limb = [1.8365772324592748, 9.584846002929809e-17].

The calls to `show` printed:

```text
[1.541871515137600940836107e-41 +/- 9.64e-67]
[1.251373369703542460130014e-19 +/- 1.44e-44]
[6.651909177701494304051256e-20 +/- 3.78e-45]
[1.797130202787162544967301e-143 +/- 4.40e-168]
[0.8229525998419803775966458 +/- 2.02e-26]
[0.3590134973109248864718983 +/- 7.52e-27]
[2.452176699751746192139414e-19 +/- 4.91e-44]
[0.3590134973109248862266806 +/- 3.76e-26]
[0.3590134973109248867171160 +/- 2.26e-26]
```

## Proof for the lower bound

Comments that start with `-->` or `/->` are Lean's own output: what is new in the first goal and its hypotheses before the next tactic, apart from very long entries. In them, … is a subterm that hasn't changed since that goal or hypothesis was last shown.

```lean
section -- PE.Defs


/-! Shared definitions. Site `0` of a configuration `y : Fin n → ℝ` is the newest one, so the chain
grows by `Fin.cons`. A linear functional of the chain is a sequence `u : ℕ → ℝ`. -/

namespace PE

open MeasureTheory Finset

noncomputable section

/-- The sequence `a, u 0, u 1, …`. -/
def scons (a : ℝ) (u : ℕ → ℝ) : ℕ → ℝ
  | 0 => a
  | k + 1 => u k

@[simp] theorem scons_zero (a : ℝ) (u : ℕ → ℝ) : scons a u 0 = a := rfl

@[simp] theorem scons_succ (a : ℝ) (u : ℕ → ℝ) (k : ℕ) : scons a u (k + 1) = u k := rfl

/-- The true covariance. -/
def rho (k : ℕ) : ℝ := 1 / (1 + (k : ℝ) ^ 2)

def lin (u : ℕ → ℝ) {n : ℕ} (y : Fin n → ℝ) : ℝ := ∑ i : Fin n, u i * y i

/-- The symmetric Toeplitz quadratic form with kernel `q`. -/
def toep (q : ℕ → ℝ) {n : ℕ} (y : Fin n → ℝ) : ℝ :=
  ∑ i : Fin n, ∑ j : Fin n, y i * q (Nat.dist i j) * y j

/-- `uᵀ Qₙ⁻¹ u ≤ v` for every `n`. -/
def NormSqLE (q u : ℕ → ℝ) (v : ℝ) : Prop := ∀ (n : ℕ) (y : Fin n → ℝ), 2 * lin u y - toep q y ≤ v

/-- The symbol at frequency zero. -/
def qsum (q : ℕ → ℝ) : ℝ := q 0 + 2 * ∑' k, q (k + 1)

/-- The field that `y` exerts on the sites `-1, -2, …` that have not been added yet. -/
def field (q : ℕ → ℝ) {n : ℕ} (y : Fin n → ℝ) (i : ℕ) : ℝ := -∑ j : Fin n, q (i + j + 1) * y j

/-- `Qₙ ≥ c > 0`, uniformly in `n`. -/
def Coercive (q : ℕ → ℝ) : Prop := ∃ c > 0, ∀ (n : ℕ) (y : Fin n → ℝ), c * ∑ i, y i ^ 2 ≤ toep q y

/-- The squared norms of the fields across all the cuts add up to at most `γ²` times the energy. -/
def FieldBound (q : ℕ → ℝ) (γ : ℝ) : Prop :=
  ∀ (L : ℕ) (y : ℕ → ℝ), ∃ v : ℕ → ℝ,
    (∀ p < L, NormSqLE q (field q fun j : Fin (L - p) => y (p + j)) (v p)) ∧
    ∑ p ∈ range L, v p ≤ γ ^ 2 * toep q fun j : Fin L => y j

def orth (μ : ℝ) (n : ℕ) : Set (Fin n → ℝ) := {y | ∀ i, -μ < y i}

def ham (q : ℕ → ℝ) (κ : ℝ) {n : ℕ} (y : Fin n → ℝ) : ℝ := -toep q y / 2 - κ * ∑ i, y i

/-- The partition function, in the centred variable `y = x - μ`. We take `κ = μ * qsum q`. -/
def partFn (q : ℕ → ℝ) (μ κ : ℝ) (n : ℕ) : ℝ := ∫ y in orth μ n, Real.exp (ham q κ y)

/-- The Gibbs probability measure on `n` sites. -/
def chain (q : ℕ → ℝ) (μ κ : ℝ) (n : ℕ) : Measure (Fin n → ℝ) :=
  (volume.restrict (orth μ n)).tilted (ham q κ)

def avgMean (q : ℕ → ℝ) (μ κ : ℝ) (L : ℕ) : ℝ := (∫ y, ∑ i, y i ∂chain q μ κ L) / L

/-- `f` has a mean of size at most `a`, and is sub-Gaussian with deviation `v` around it. -/
def SubG {Ω : Type} [MeasurableSpace Ω] (ν : Measure Ω) (f : Ω → ℝ) (a v : ℝ) : Prop :=
  Measurable f ∧ ∀ t : ℝ, Integrable (fun ω => Real.exp (t * f ω)) ν ∧
    ∫ ω, Real.exp (t * f ω) ∂ν ≤ Real.exp (|t| * a + t ^ 2 * v ^ 2 / 2)

theorem lin_cons (u : ℕ → ℝ) {n : ℕ} (x : ℝ) (y : Fin n → ℝ) :
    lin u (Fin.cons x y : Fin (n + 1) → ℝ) = u 0 * x + lin (fun k => u (k + 1)) y := by
  simp [lin, Fin.sum_univ_succ]

theorem toep_cons (q : ℕ → ℝ) {n : ℕ} (x : ℝ) (y : Fin n → ℝ) :
    toep q (Fin.cons x y : Fin (n + 1) → ℝ) =
      q 0 * x ^ 2 + 2 * x * lin (fun k => q (k + 1)) y + toep q y := by
  simp only [toep, lin, Fin.sum_univ_succ, Fin.cons_zero, Fin.cons_succ, Fin.val_zero, Fin.val_succ,
    Nat.dist_zero_left, Nat.dist_zero_right, Nat.dist_succ_succ, sum_add_distrib]
  --> ⊢ x * q 0 * x + ∑ x_1, y x_1 * q (↑x_1 + 1) * x + (∑ x_1, x * q (↑x_1 + 1) * y x_1 + ∑ x, ∑ x_1, y x * q ((↑x).dist ↑x_1) * y x_1) = q 0 * x ^ 2 + 2 * x * ∑ x, q (↑x + 1) * y x + ∑ x, ∑ x_1, y x * q ((↑x).dist ↑x_1) * y x_1
  have : ∑ i : Fin n, x * q (i + 1) * y i + ∑ i : Fin n, y i * q (i + 1) * x =
      2 * x * ∑ i : Fin n, q (i + 1) * y i := by
    rw [← sum_add_distrib, mul_sum]
    --> ⊢ ∑ x_1, (x * q (↑x_1 + 1) * y x_1 + y x_1 * q (↑x_1 + 1) * x) = ∑ i, 2 * x * (q (↑i + 1) * y i)
    exact sum_congr rfl fun i _ => by ring
  linarith

/-- A rational model: `s' i = t i * s i + ξ` and `x = g ⬝ s + d * ξ`, with `ξ` white noise. Adding a
site `x` to a chain in state `s` adds `q0 * x ^ 2 - 2 * x * (C ⬝ s)` to its energy `toep q`. -/
structure Model where
  M : ℕ
  t : ℕ → ℝ
  g : ℕ → ℝ
  d : ℝ
  C : ℕ → ℝ
  q0 : ℝ

namespace Model

variable (m : Model)

def dot (a b : ℕ → ℝ) : ℝ := ∑ i ∈ range m.M, a i * b i

def form (P : ℕ → ℕ → ℝ) (a b : ℕ → ℝ) : ℝ := ∑ i ∈ range m.M, ∑ j ∈ range m.M, a i * P i j * b j

def innov (s : ℕ → ℝ) (x : ℝ) : ℝ := (x - m.dot m.g s) / m.d

def step (s : ℕ → ℝ) (x : ℝ) (i : ℕ) : ℝ := m.t i * s i + m.innov s x

def supply (s : ℕ → ℝ) (x : ℝ) : ℝ := m.q0 * x ^ 2 - 2 * x * m.dot m.C s

def state : {n : ℕ} → (Fin n → ℝ) → ℕ → ℝ
  | 0, _ => 0
  | _ + 1, y => m.step (state (Fin.tail y)) (y 0)

/-- The coefficient of the new site in the functional `l` of the new state. -/
def lead (l : ℕ → ℝ) : ℝ := (∑ i ∈ range m.M, l i) / m.d

/-- The dependence on the old state of the functional `l` of the new state. -/
def pull (l : ℕ → ℝ) (i : ℕ) : ℝ := m.t i * l i - m.lead l * m.g i

/-- The functional `l` of the state, as a functional of the chain. -/
def seq (l : ℕ → ℝ) (k : ℕ) : ℝ := m.lead (m.pull^[k] l)

/-- The precision kernel. -/
def q : ℕ → ℝ := scons m.q0 fun k => -m.seq m.C k

/-- The steady state for the constant input `x = 1`. -/
def steady (i : ℕ) : ℝ := 1 / ((1 - m.t i) * (m.d + ∑ j ∈ range m.M, m.g j / (1 - m.t j)))

/-- The stationary covariance of the outputs `d₁ * ξ + g₁ ⬝ s` and `d₂ * ξ + g₂ ⬝ s`. -/
def cov0 (d₁ : ℝ) (g₁ : ℕ → ℝ) (d₂ : ℝ) (g₂ : ℕ → ℝ) : ℝ :=
  d₁ * d₂ + ∑ i ∈ range m.M, ∑ j ∈ range m.M, g₁ i * g₂ j / (1 - m.t i * m.t j)

/-- The transfer function of the output `d₁ * ξ + g₁ ⬝ s`, at `1 / t i`. -/
def mirror (d₁ : ℝ) (g₁ : ℕ → ℝ) (i : ℕ) : ℝ :=
  d₁ + ∑ j ∈ range m.M, g₁ j * m.t i / (1 - m.t i * m.t j)

/-- The covariance kernel. -/
def r : ℕ → ℝ :=
  scons (m.cov0 m.d m.g m.d m.g) fun k => ∑ i ∈ range m.M, m.g i * m.mirror m.d m.g i * m.t i ^ k

/-- `supply s x = x * (q0 * d * ξ + g' ⬝ s)`. -/
def g' (i : ℕ) : ℝ := m.q0 * m.g i - 2 * m.C i

/-- A bound on the relative error of `q` as the inverse of `r`. -/
def invErr : ℝ :=
  |m.cov0 m.d m.g (m.q0 * m.d) m.g' - 1| + ∑ i ∈ range m.M,
    |m.g i * m.mirror (m.q0 * m.d) m.g' i + m.g' i * m.mirror m.d m.g i| / (1 - m.t i)

/-- The strict dissipation inequality, with storage function `N`. -/
def Passive (N : ℕ → ℕ → ℝ) : Prop :=
  (∀ s, 0 ≤ m.form N s s) ∧ ∃ e > 0, ∀ s x,
    m.form N (m.step s x) (m.step s x) + e * (m.dot s s + x ^ 2) ≤ m.form N s s + m.supply s x

structure Stable : Prop where
  d_pos : 0 < m.d
  t_nonneg : ∀ i < m.M, 0 ≤ m.t i
  t_lt_one : ∀ i < m.M, m.t i < 1
  passive : ∃ N, m.Passive N

theorem dot_step (l s : ℕ → ℝ) (x : ℝ) :
    m.dot l (m.step s x) = m.lead l * x + m.dot (m.pull l) s := by
  have h1 : m.dot l (m.step s x) =
      ∑ i ∈ range m.M, m.t i * l i * s i + (∑ i ∈ range m.M, l i) * m.innov s x := by
    rw [sum_mul, ← sum_add_distrib]
    --> ⊢ m.dot l (m.step s x) = ∑ x_1 ∈ range m.M, (m.t x_1 * l x_1 * s x_1 + l x_1 * m.innov s x)
    exact sum_congr rfl fun i _ => by simp only [step]; /-> i : ℕ;  x✝ : i ∈ range m.M  ⊢ l i * (m.t i * s i + m.innov s x) = m.t i * l i * s i + l i * m.innov s x -/ ring
  have h2 : m.dot (m.pull l) s = ∑ i ∈ range m.M, m.t i * l i * s i - m.lead l * m.dot m.g s := by
    simp only [dot]
    --> ⊢ ∑ i ∈ range m.M, m.pull l i * s i = ∑ i ∈ range m.M, m.t i * l i * s i - m.lead l * ∑ i ∈ range m.M, m.g i * s i
    rw [mul_sum, ← sum_sub_distrib]
    --> ⊢ ∑ i ∈ range m.M, m.pull l i * s i = ∑ x ∈ range m.M, (m.t x * l x * s x - m.lead l * (m.g x * s x))
    exact sum_congr rfl fun i _ => by simp only [pull]; /-> i : ℕ;  x✝ : i ∈ range m.M  ⊢ (m.t i * l i - m.lead l * m.g i) * s i = m.t i * l i * s i - m.lead l * (m.g i * s i) -/ ring
  rw [h1, h2, innov, lead]
  --> ⊢ ∑ i ∈ range m.M, m.t i * l i * s i + (∑ i ∈ range m.M, l i) * ((x - m.dot m.g s) / m.d) = (∑ i ∈ range m.M, l i) / m.d * x + (∑ i ∈ range m.M, m.t i * l i * s i - (∑ i ∈ range m.M, l i) / m.d * m.dot m.g s)
  ring

@[simp] theorem state_cons {n : ℕ} (x : ℝ) (y : Fin n → ℝ) :
    m.state (Fin.cons x y : Fin (n + 1) → ℝ) = m.step (m.state y) x := by
  simp [state]

@[simp] theorem seq_zero (l : ℕ → ℝ) : m.seq l 0 = m.lead l := rfl

theorem seq_succ (l : ℕ → ℝ) (k : ℕ) : m.seq l (k + 1) = m.seq (m.pull l) k := rfl

theorem lin_seq (l : ℕ → ℝ) {n : ℕ} (y : Fin n → ℝ) : lin (m.seq l) y = m.dot l (m.state y) := by
  induction n generalizing l with
  --> y : Fin 0 → ℝ
  | zero => simp [lin, state, dot]
  | succ n ih =>
    --> ih : ∀ (l : ℕ → ℝ) (y : Fin n → ℝ), lin (m.seq l) y = m.dot l (m.state y);  y : Fin (n + 1) → ℝ
    rw [← Fin.cons_self_tail y, lin_cons, state_cons, dot_step, ← ih]
    --> ⊢ m.seq l 0 * y 0 + lin (fun k => m.seq l (k + 1)) (Fin.tail y) = m.lead l * y 0 + lin (m.seq (m.pull l)) (Fin.tail y)
    rfl

theorem toep_q_cons {n : ℕ} (x : ℝ) (y : Fin n → ℝ) :
    toep m.q (Fin.cons x y : Fin (n + 1) → ℝ) = m.supply (m.state y) x + toep m.q y := by
  have : lin (fun k => m.q (k + 1)) y = -lin (m.seq m.C) y := by simp [lin, q]
  rw [toep_cons, this, lin_seq, supply, q, scons_zero]
  --> ⊢ m.q0 * x ^ 2 + 2 * x * -m.dot m.C (m.state y) + toep (scons m.q0 fun k => -m.seq m.C k) y = m.q0 * x ^ 2 - 2 * x * m.dot m.C (m.state y) + toep (scons m.q0 fun k => -m.seq m.C k) y
  ring

end Model

end

end PE

end

section -- PE.SetupDef



/-! All that the certificate needs to know about the model. -/

namespace PE

open MeasureTheory Filter

structure Setup (m : Model) (V : ℕ → ℕ → ℝ) (μ κ : ℝ) : Prop where
  coercive : Coercive m.q
  reduction : ∀ᶠ n : ℕ in atTop, |Real.log (Problem.allPositive n) - Real.log (partFn m.q μ κ n)
      + n * (Real.log (√(2 * Real.pi) * m.d) + κ * μ / 2)| ≤ n * (1 / 10 ^ 20)
  subG : ∀ (l : ℕ → ℝ) (a v : ℝ), 0 ≤ v → m.form V l l ≤ v ^ 2 →
    0.12 * |m.dot l m.steady| + v < a →
    ∀ᶠ n in atTop, SubG (chain m.q μ κ n) (fun y => m.dot l (m.state y)) a v
  subG_succ : ∀ (b : ℝ) (l : ℕ → ℝ) (a v : ℝ), 0 ≤ v →
    m.form V l l + (b + m.form V l m.C) ^ 2 / (m.q0 - m.form V m.C m.C) ≤ v ^ 2 →
    0.12 * |b + m.dot l m.steady| + v < a →
    ∀ᶠ n in atTop,
      SubG (chain m.q μ κ (n + 1)) (fun y => b * y 0 + m.dot l (m.state (Fin.tail y))) a v

end PE

end

section -- PE.FockDef


/-! An `ℓ²` bound on all the mixed moments of a family of functions. -/

namespace PE

open MeasureTheory Finset

noncomputable section

variable {Ω : Type} [MeasurableSpace Ω]

/-- The same as `Numerics.psd`. -/
def PSD (n : ℕ) (m : ℕ → ℕ → ℝ) : Prop :=
  … (left out)

def JointSubG (ν : Measure Ω) (n : ℕ) (Y : ℕ → Ω → ℝ) (K : ℝ) (S : ℕ → ℕ → ℝ) : Prop :=
  (∀ k < n, Measurable (Y k)) ∧ ∀ l : ℕ → ℝ,
    Integrable (fun ω => Real.exp (∑ k ∈ range n, l k * Y k ω)) ν ∧
    ∫ ω, Real.exp (∑ k ∈ range n, l k * Y k ω) ∂ν ≤
      Real.exp (K + (∑ i ∈ range n, ∑ j ∈ range n, l i * S i j * l j) / 2)

def monom (n : ℕ) (Y : ℕ → Ω → ℝ) (α : ℕ → ℕ) (ω : Ω) : ℝ := ∏ k ∈ range n, Y k ω ^ α k

/-- The squared Fock norm of a monomial. -/
def fockWt (n : ℕ) (θ : ℕ → ℝ) (α : ℕ → ℕ) : ℝ :=
  ∏ k ∈ range n, (α k).factorial / (θ k ^ 2) ^ α k

/-- By Cauchy–Schwarz, this says that `(∫ p(Y))² ≤ Γ * ∑ α, p α ^ 2 * fockWt n θ α`. -/
structure FockBound (ν : Measure Ω) (n : ℕ) (Y : ℕ → Ω → ℝ) (θ : ℕ → ℝ) (Γ : ℝ) : Prop where
  pos : ∀ k < n, 0 < θ k
  integrable : ∀ α, Integrable (monom n Y α) ν
  bound : ∀ {ι : Type} (s : Finset ι) (α : ι → ℕ → ℕ),
    (∀ i ∈ s, ∀ j ∈ s, (∀ k < n, α i k = α j k) → i = j) →
    ∑ i ∈ s, (∫ ω, monom n Y (α i) ω ∂ν) ^ 2 / fockWt n θ (α i) ≤ Γ

end

end PE

end

section -- PE.LMI


/-! Linear matrix inequalities for a `Model`, and what they say about its precision kernel. -/

namespace PE.LMI

open Finset

noncomputable section

/-- The block matrix `[[A, b], [0, c]]`. -/
def border (M : ℕ) (A : ℕ → ℕ → ℝ) (b : ℕ → ℝ) (c : ℝ) (i j : ℕ) : ℝ :=
  if i < M then (if j < M then A i j else b i) else if j < M then 0 else c

/-- The matrix of `X(s) - Y(s') + γ * supply - α * ξ ^ 2 - e * |s| ^ 2`, as a form in `(s, ξ)`. -/
def primal (m : Model) (X Y : ℕ → ℕ → ℝ) (γ α e : ℝ) : ℕ → ℕ → ℝ :=
  border m.M
    (fun i j => X i j - m.t i * m.t j * Y i j + γ * m.g i * m.g' j - if i = j then e else 0)
    (fun i => γ * m.d * (m.q0 * m.g i + m.g' i) - m.t i * ∑ k ∈ range m.M, (Y i k + Y k i))
    (γ * m.q0 * m.d ^ 2 - ∑ k ∈ range m.M, ∑ l ∈ range m.M, Y k l - α)

/-- The matrix of `V(l) - V(pull l + x C) - 2 * x * lead l + q0 * x ^ 2`, as a form in `(l, x)`. -/
def dual (m : Model) (V : ℕ → ℕ → ℝ) : ℕ → ℕ → ℝ :=
  border m.M
    (fun i j => (1 - m.t i * m.t j) * V i j +
      (2 * m.t i * m.dot (V i) m.g - m.form V m.g m.g / m.d) / m.d)
    (fun i => 2 * ((m.form V m.g m.C - 1) / m.d - m.t i * m.dot (V i) m.C))
    (m.q0 - m.form V m.C m.C)

variable {m : Model} {N P V X Y : ℕ → ℕ → ℝ} {γ α e : ℝ}

theorem dot_self_nonneg (s : ℕ → ℝ) : 0 ≤ m.dot s s := sum_nonneg fun _ _ => mul_self_nonneg _

theorem form_eq (a b : ℕ → ℝ) : m.form V a b = ∑ i ∈ range m.M, a i * m.dot (V i) b := by
  simp only [Model.form, Model.dot, mul_sum, mul_assoc]

theorem form_comm (hV : ∀ i j, V i j = V j i) (a b : ℕ → ℝ) : m.form V a b = m.form V b a := by
  rw [Model.form, sum_comm]
  --> ⊢ ∑ y ∈ range m.M, ∑ x ∈ range m.M, a x * V x y * b y = m.form V b a
  exact sum_congr rfl fun i _ => sum_congr rfl fun j _ => by rw [hV i j]; /-> i : ℕ;  x✝¹ : i ∈ range m.M;  j : ℕ;  x✝ : j ∈ range m.M  ⊢ a j * V j i * b i = b i * V j i * a j -/ ring

theorem form_add_left (a b c : ℕ → ℝ) (x : ℝ) :
    m.form V (fun i => a i + x * b i) c = m.form V a c + x * m.form V b c := by
  simp only [Model.form, mul_sum, ← sum_add_distrib]
  --> ⊢ ∑ x_1 ∈ range m.M, ∑ x_2 ∈ range m.M, (a x_1 + x * b x_1) * V x_1 x_2 * c x_2 = ∑ x_1 ∈ range m.M, ∑ x_2 ∈ range m.M, (a x_1 * V x_1 x_2 * c x_2 + x * (b x_1 * V x_1 x_2 * c x_2))
  exact sum_congr rfl fun i _ => sum_congr rfl fun j _ => by ring

theorem form_add_self (hV : ∀ i j, V i j = V j i) (a b : ℕ → ℝ) (x : ℝ) :
    m.form V (fun i => a i + x * b i) (fun i => a i + x * b i) =
      m.form V a a + 2 * x * m.form V a b + x ^ 2 * m.form V b b := by
  rw [form_add_left, form_comm hV a, form_comm hV b, form_add_left, form_add_left, form_comm hV b a]
  --> ⊢ m.form V a a + x * m.form V a b + x * (m.form V a b + x * m.form V b b) = …
  ring

theorem dot_add_left (a b c : ℕ → ℝ) (x : ℝ) :
    m.dot (fun i => a i + x * b i) c = m.dot a c + x * m.dot b c := by
  simp only [Model.dot, mul_sum, ← sum_add_distrib]
  --> ⊢ ∑ x_1 ∈ range m.M, (a x_1 + x * b x_1) * c x_1 = ∑ x_1 ∈ range m.M, (a x_1 * c x_1 + x * (b x_1 * c x_1))
  exact sum_congr rfl fun i _ => by ring

theorem border_nonneg {A : ℕ → ℕ → ℝ} {b : ℕ → ℝ} {c : ℝ} (h : PSD (m.M + 1) (border m.M A b c))
    (s : ℕ → ℝ) (x : ℝ) : 0 ≤ m.form A s s + x * m.dot b s + c * x ^ 2 := by
  refine (h fun i => if i < m.M then s i else x).trans_eq ?_
  --> ⊢ (∑ i ∈ range (m.M + 1), ∑ j ∈ range (m.M + 1), (if i < m.M then s i else x) * border m.M A b c i j * if j < m.M then s j else x) = …
  simp only [sum_range_succ, Model.form, Model.dot]
  simp only [sum_range, border, Fin.is_lt, lt_irrefl, if_true, if_false, mul_zero, zero_mul,
    sum_const_zero, mul_sum, ← sum_add_distrib]
  --> ⊢ ∑ x_1, (∑ x, s ↑x_1 * A ↑x_1 ↑x * s ↑x + s ↑x_1 * b ↑x_1 * x) + (0 + x * c * x) = ∑ x_1, (∑ i, s ↑x_1 * A ↑x_1 ↑i * s ↑i + x * (b ↑x_1 * s ↑x_1)) + c * x ^ 2
  congr 1
  --> ⊢ ∑ x_1, (∑ x, s ↑x_1 * A ↑x_1 ↑x * s ↑x + s ↑x_1 * b ↑x_1 * x) = ∑ x_1, (∑ i, s ↑x_1 * A ↑x_1 ↑i * s ↑i + x * (b ↑x_1 * s ↑x_1))
  · exact sum_congr rfl fun i _ => by ring
  --> ⊢ 0 + x * c * x = c * x ^ 2
  · ring

theorem primal_le (h : PSD (m.M + 1) (primal m X Y γ α e)) (s : ℕ → ℝ) (x : ℝ) :
    m.form Y (m.step s x) (m.step s x) + α * m.innov s x ^ 2 + e * m.dot s s ≤ m.form X s s +
      γ * m.supply s (m.dot m.g s + m.d * m.innov s x) := by
  have h0 := border_nonneg h s (m.innov s x)
  --> h0 : 0 ≤ m.form (fun i j => X i j - m.t i * m.t j * Y i j + γ * m.g i * m.g' j - if i = j then e else 0) s s + m.innov s x * m.dot (fun i => γ * m.d * (m.q0 * m.g i + m.g' i) - m.t i * ∑ k ∈ range m.M, (Y i k + Y k i)) s + (γ * m.q0 * m.d ^ 2 - ∑ k ∈ range m.M, ∑ l ∈ range m.M, Y k l - α) * m.innov s x ^ 2
  have h1 : m.form
      (fun i j => X i j - m.t i * m.t j * Y i j + γ * m.g i * m.g' j - if i = j then e else 0) s s =
      m.form X s s - m.form (fun i j => m.t i * m.t j * Y i j) s s +
        γ * (m.dot m.g s * m.dot m.g' s) - m.form (fun i j => if i = j then e else 0) s s := by
    simp only [Model.form, Model.dot, sum_mul_sum]
    --> ⊢ ∑ x ∈ range m.M, ∑ x_1 ∈ range m.M, s x * (X x x_1 - m.t x * m.t x_1 * Y x x_1 + γ * m.g x * m.g' x_1 - if x = x_1 then e else 0) * s x_1 = ∑ i ∈ range m.M, ∑ j ∈ range m.M, s i * X i j * s j - ∑ x ∈ range m.M, ∑ x_1 ∈ range m.M, s x * (m.t x * m.t x_1 * Y x x_1) * s x_1 + γ * ∑ i ∈ range m.M, ∑ j ∈ range m.M, m.g i * s i * (m.g' j * s j) - ∑ x ∈ range m.M, ∑ x_1 ∈ range m.M, (s x * if x = x_1 then e else 0) * s x_1
    simp only [mul_sum, ← sum_add_distrib, ← sum_sub_distrib]
    --> ⊢ … = ∑ x ∈ range m.M, ∑ x_1 ∈ range m.M, (s x * X x x_1 * s x_1 - … + γ * (m.g x * s x * (m.g' x_1 * s x_1)) - …)
    exact sum_congr rfl fun i _ => sum_congr rfl fun j _ => by ring
  have h2 : m.form (fun i j => if i = j then e else 0) s s = e * m.dot s s := by
    simp only [Model.form, Model.dot, mul_sum, mul_ite, ite_mul, mul_zero, zero_mul, sum_ite_eq]
    --> ⊢ (∑ x ∈ range m.M, if x ∈ range m.M then s x * e * s x else 0) = ∑ i ∈ range m.M, e * (s i * s i)
    exact sum_congr rfl fun i hi => by rw [if_pos hi]; /-> i : ℕ;  hi : i ∈ range m.M  ⊢ s i * e * s i = e * (s i * s i) -/ ring
  have h3 : m.dot
      (fun i => γ * m.d * (m.q0 * m.g i + m.g' i) - m.t i * ∑ k ∈ range m.M, (Y i k + Y k i)) s =
      γ * m.d * (m.q0 * m.dot m.g s + m.dot m.g' s) -
        ∑ i ∈ range m.M, m.t i * s i * ∑ k ∈ range m.M, (Y i k + Y k i) := by
    simp only [Model.dot]
    --> ⊢ ∑ x ∈ range m.M, (γ * m.d * (m.q0 * m.g x + m.g' x) - m.t x * ∑ k ∈ range m.M, (Y x k + Y k x)) * s x = γ * m.d * (m.q0 * ∑ i ∈ range m.M, m.g i * s i + ∑ i ∈ range m.M, m.g' i * s i) - …
    rw [mul_sum, ← sum_add_distrib, mul_sum, ← sum_sub_distrib]
    --> ⊢ … = ∑ x ∈ range m.M, (γ * m.d * (m.q0 * (m.g x * s x) + m.g' x * s x) - m.t x * s x * ∑ k ∈ range m.M, (Y x k + Y k x))
    exact sum_congr rfl fun i _ => by ring
  have h4 : ∑ i ∈ range m.M, m.t i * s i * ∑ k ∈ range m.M, (Y i k + Y k i) =
      ∑ i ∈ range m.M, ∑ k ∈ range m.M, (m.t i * s i * Y i k + m.t k * s k * Y i k) := by
    simp only [sum_add_distrib, mul_add, mul_sum]
    --> ⊢ ∑ x ∈ range m.M, ∑ i ∈ range m.M, m.t x * s x * Y x i + ∑ x ∈ range m.M, ∑ i ∈ range m.M, m.t x * s x * Y i x = ∑ x ∈ range m.M, ∑ x_1 ∈ range m.M, m.t x * s x * Y x x_1 + ∑ x ∈ range m.M, ∑ x_1 ∈ range m.M, m.t x_1 * s x_1 * Y x x_1
    congr 1
    --> ⊢ ∑ x ∈ range m.M, ∑ i ∈ range m.M, m.t x * s x * Y i x = ∑ x ∈ range m.M, ∑ x_1 ∈ range m.M, m.t x_1 * s x_1 * Y x x_1
    exact sum_comm
  have h5 : m.form Y (m.step s x) (m.step s x) = m.form (fun i j => m.t i * m.t j * Y i j) s s +
      m.innov s x * ∑ i ∈ range m.M, ∑ k ∈ range m.M, (m.t i * s i * Y i k + m.t k * s k * Y i k) +
      m.innov s x ^ 2 * ∑ k ∈ range m.M, ∑ l ∈ range m.M, Y k l := by
    simp only [Model.form, Model.step, mul_sum, ← sum_add_distrib]
    --> ⊢ ∑ i ∈ range m.M, ∑ j ∈ range m.M, (m.t i * s i + m.innov s x) * Y i j * (m.t j * s j + m.innov s x) = ∑ x_1 ∈ range m.M, ∑ x_2 ∈ range m.M, (s x_1 * (m.t x_1 * m.t x_2 * Y x_1 x_2) * s x_2 + m.innov s x * (m.t x_1 * s x_1 * Y x_1 x_2 + m.t x_2 * s x_2 * Y x_1 x_2) + m.innov s x ^ 2 * Y x_1 x_2)
    exact sum_congr rfl fun i _ => sum_congr rfl fun j _ => by ring
  have h6 : m.dot m.g' s = m.q0 * m.dot m.g s - 2 * m.dot m.C s := by
    simp only [Model.dot, Model.g', mul_sum, ← sum_sub_distrib]
    --> ⊢ ∑ i ∈ range m.M, (m.q0 * m.g i - 2 * m.C i) * s i = ∑ x ∈ range m.M, (m.q0 * (m.g x * s x) - 2 * (m.C x * s x))
    exact sum_congr rfl fun i _ => by ring
  rw [h1, h2, h3, h4, h6] at h0
  --> h0 : 0 ≤ m.form X s s - m.form (fun i j => m.t i * m.t j * Y i j) s s + γ * (m.dot m.g s * (m.q0 * m.dot m.g s - 2 * m.dot m.C s)) - e * m.dot s s + m.innov s x * (γ * m.d * (m.q0 * m.dot m.g s + (m.q0 * m.dot m.g s - 2 * m.dot m.C s)) - ∑ i ∈ range m.M, ∑ k ∈ range m.M, (m.t i * s i * Y i k + m.t k * s k * Y i k)) + …
  rw [h5, Model.supply]
  --> ⊢ m.form (fun i j => m.t i * m.t j * Y i j) s s + m.innov s x * ∑ i ∈ range m.M, ∑ k ∈ range m.M, (m.t i * s i * Y i k + m.t k * s k * Y i k) + m.innov s x ^ 2 * ∑ k ∈ range m.M, ∑ l ∈ range m.M, Y k l + α * m.innov s x ^ 2 + e * m.dot s s ≤ m.form X s s + γ * (m.q0 * (m.dot m.g s + m.d * m.innov s x) ^ 2 - 2 * (m.dot m.g s + m.d * m.innov s x) * m.dot m.C s)
  linarith

theorem dot_add_innov (hd : 0 < m.d) (s : ℕ → ℝ) (x : ℝ) : m.dot m.g s + m.d * m.innov s x = x := by
  rw [Model.innov, mul_div_cancel₀ _ hd.ne', add_sub_cancel]

theorem dual_le (hV : ∀ i j, V i j = V j i) (h : PSD (m.M + 1) (dual m V)) (l : ℕ → ℝ) (x : ℝ) :
    2 * x * m.lead l - m.q0 * x ^ 2 +
      m.form V (fun i => m.pull l i + x * m.C i) (fun i => m.pull l i + x * m.C i) ≤
      m.form V l l := by
  have h0 := border_nonneg h l x
  --> h0 : 0 ≤ m.form (fun i j => (1 - m.t i * m.t j) * V i j + (2 * m.t i * m.dot (V i) m.g - m.form V m.g m.g / m.d) / m.d) l l + x * m.dot (fun i => 2 * ((m.form V m.g m.C - 1) / m.d - m.t i * m.dot (V i) m.C)) l + (m.q0 - m.form V m.C m.C) * x ^ 2
  have h1 : m.form (fun i j => (1 - m.t i * m.t j) * V i j +
      (2 * m.t i * m.dot (V i) m.g - m.form V m.g m.g / m.d) / m.d) l l =
      m.form V l l - m.form V (fun i => m.t i * l i) (fun i => m.t i * l i) +
        (2 * m.form V (fun i => m.t i * l i) m.g - m.form V m.g m.g * m.lead l) * m.lead l := by
    generalize m.form V m.g m.g = w
    --> w : ℝ
    --> ⊢ m.form (fun i j => (1 - m.t i * m.t j) * V i j + (2 * m.t i * m.dot (V i) m.g - w / m.d) / m.d) l l = … + (… - w * m.lead l) * m.lead l
    rw [form_eq _ m.g, Model.lead, sum_div, mul_sum _ _ w, mul_sum _ _ 2, ← sum_sub_distrib,
      sum_mul_sum]
    --> ⊢ … = … + ∑ i ∈ range m.M, ∑ j ∈ range m.M, (2 * (m.t i * l i * m.dot (V i) m.g) - w * (l i / m.d)) * (l j / m.d)
    simp only [Model.form, ← sum_add_distrib, ← sum_sub_distrib]
    --> ⊢ ∑ x ∈ range m.M, ∑ x_1 ∈ range m.M, l x * ((1 - m.t x * m.t x_1) * V x x_1 + (2 * m.t x * m.dot (V x) m.g - w / m.d) / m.d) * l x_1 = ∑ x ∈ range m.M, ∑ x_1 ∈ range m.M, (l x * V x x_1 * l x_1 - m.t x * l x * V x x_1 * (m.t x_1 * l x_1) + (2 * (m.t x * l x * m.dot (V x) m.g) - w * (l x / m.d)) * (l x_1 / m.d))
    exact sum_congr rfl fun i _ => sum_congr rfl fun j _ => by ring
  have h2 : m.dot (fun i => 2 * ((m.form V m.g m.C - 1) / m.d - m.t i * m.dot (V i) m.C)) l =
      2 * (m.form V m.g m.C - 1) * m.lead l - 2 * m.form V (fun i => m.t i * l i) m.C := by
    generalize m.form V m.g m.C = w
    --> w : ℝ
    --> ⊢ m.dot (fun i => 2 * ((w - 1) / m.d - m.t i * m.dot (V i) m.C)) l = 2 * (w - 1) * m.lead l - …
    rw [form_eq, Model.lead, sum_div, mul_sum, mul_sum, ← sum_sub_distrib]
    --> ⊢ … = ∑ x ∈ range m.M, (2 * (w - 1) * (l x / m.d) - 2 * (m.t x * l x * m.dot (V x) m.C))
    exact sum_congr rfl fun i _ => by ring
  have h3 : m.pull l = fun i => m.t i * l i + -m.lead l * m.g i := by
    ext i
    --> i : ℕ  ⊢ m.pull l i = m.t i * l i + -m.lead l * m.g i
    rw [Model.pull]
    --> ⊢ m.t i * l i - m.lead l * m.g i = m.t i * l i + -m.lead l * m.g i
    ring
  rw [h1, h2] at h0
  --> h0 : 0 ≤ (m.form V l l - m.form V (fun i => m.t i * l i) fun i => m.t i * l i) + (2 * m.form V (fun i => m.t i * l i) m.g - m.form V m.g m.g * m.lead l) * m.lead l + x * (2 * (m.form V m.g m.C - 1) * m.lead l - 2 * m.form V (fun i => m.t i * l i) m.C) + (m.q0 - m.form V m.C m.C) * x ^ 2
  rw [form_add_self hV, h3, form_add_self hV, form_add_left]
  --> ⊢ 2 * x * m.lead l - m.q0 * x ^ 2 + ((m.form V (fun i => m.t i * l i) fun i => m.t i * l i) + 2 * -m.lead l * m.form V (fun i => m.t i * l i) m.g + (-m.lead l) ^ 2 * m.form V m.g m.g + 2 * x * (m.form V (fun i => m.t i * l i) m.C + -m.lead l * m.form V m.g m.C) + x ^ 2 * m.form V m.C m.C) ≤ m.form V l l
  linarith

/-! ### The primal inequalities -/

theorem passive (hd : 0 < m.d) (hα : 0 < α) (he : 0 < e) (hN : PSD m.M N)
    (h : PSD (m.M + 1) (primal m N N 1 α e)) : m.Passive N := by
  have hg : 0 ≤ m.dot m.g m.g := dot_self_nonneg _
  obtain ⟨w, hw, hw1, hw2⟩ : ∃ w > 0, w * (1 + 2 * m.dot m.g m.g) ≤ e ∧ w * (2 * m.d ^ 2) ≤ α :=
    ⟨min (e / (1 + 2 * m.dot m.g m.g)) (α / (2 * m.d ^ 2)), by positivity,
      (le_div_iff₀ (by positivity)).1 (min_le_left _ _),
      (le_div_iff₀ (by positivity)).1 (min_le_right _ _)⟩
  refine ⟨hN, w, hw, fun s x => ?_⟩
  --> s : ℕ → ℝ;  x : ℝ
  --> ⊢ m.form N (m.step s x) (m.step s x) + w * (m.dot s s + x ^ 2) ≤ m.form N s s + m.supply s x
  have h1 := primal_le h s x
  --> h1 : m.form N (m.step s x) (m.step s x) + α * m.innov s x ^ 2 + e * m.dot s s ≤ m.form N s s + 1 * m.supply s (m.dot m.g s + m.d * m.innov s x)
  have h2 : m.dot m.g s ^ 2 ≤ m.dot m.g m.g * m.dot s s := by
    simpa only [Model.dot, sq] using sum_mul_sq_le_sq_mul_sq (range m.M) m.g s
  have h3 : (m.dot m.g s + m.d * m.innov s x) ^ 2 ≤
      2 * m.dot m.g m.g * m.dot s s + 2 * m.d ^ 2 * m.innov s x ^ 2 := by
    linarith [sq_nonneg (m.dot m.g s - m.d * m.innov s x)]
  rw [dot_add_innov hd] at h1 h3
  --> h1 : m.form N (m.step s x) (m.step s x) + α * m.innov s x ^ 2 + e * m.dot s s ≤ m.form N s s + 1 * m.supply s x
  --> h3 : x ^ 2 ≤ 2 * m.dot m.g m.g * m.dot s s + 2 * m.d ^ 2 * m.innov s x ^ 2
  linarith [mul_le_mul_of_nonneg_left h3 hw.le,
    mul_le_mul_of_nonneg_right hw1 (dot_self_nonneg (m := m) s),
    mul_le_mul_of_nonneg_right hw2 (sq_nonneg (m.innov s x))]

theorem dissipate (hd : 0 < m.d) (he : 0 ≤ e) (h : PSD (m.M + 1) (primal m X Y γ α e))
    (s : ℕ → ℝ) (x : ℝ) :
    m.form Y (m.step s x) (m.step s x) + α * m.innov s x ^ 2 ≤ m.form X s s + γ * m.supply s x := by
  have h1 := primal_le h s x
  --> h1 : m.form Y (m.step s x) (m.step s x) + α * m.innov s x ^ 2 + e * m.dot s s ≤ m.form X s s + γ * m.supply s (m.dot m.g s + m.d * m.innov s x)
  rw [dot_add_innov hd] at h1
  --> h1 : m.form Y (m.step s x) (m.step s x) + α * m.innov s x ^ 2 + e * m.dot s s ≤ m.form X s s + γ * m.supply s x
  linarith [mul_nonneg he (dot_self_nonneg (m := m) s)]

theorem lin_field_cons (q : ℕ → ℝ) {n k : ℕ} (x : ℝ) (y : Fin n → ℝ) (z : Fin k → ℝ) :
    lin (field q (Fin.cons x y : Fin (n + 1) → ℝ)) z =
      lin (fun i => field q y (i + 1)) z - x * lin (fun i => q (i + 1)) z := by
  simp only [lin]
  --> ⊢ ∑ i, field q (Fin.cons x y) ↑i * z i = ∑ x, field q y (↑x + 1) * z x - x * ∑ x, q (↑x + 1) * z x
  rw [mul_sum, ← sum_sub_distrib]
  --> ⊢ ∑ i, field q (Fin.cons x y) ↑i * z i = ∑ x_1, (field q y (↑x_1 + 1) * z x_1 - x * (q (↑x_1 + 1) * z x_1))
  refine sum_congr rfl fun i _ => ?_
  --> i : Fin k;  x✝ : i ∈ univ
  --> ⊢ field q (Fin.cons x y) ↑i * z i = field q y (↑i + 1) * z i - x * (q (↑i + 1) * z i)
  simp only [field, Fin.sum_univ_succ, Fin.cons_zero, Fin.cons_succ, Fin.val_zero, Fin.val_succ,
    show ∀ j : ℕ, i + (j + 1) + 1 = i + 1 + j + 1 by omega, add_zero]
  --> ⊢ -(q (↑i + 1) * x + ∑ x, q (↑i + 1 + ↑x + 1) * y x) * z i = (-∑ x, q (↑i + 1 + ↑x + 1) * y x) * z i - x * (q (↑i + 1) * z i)
  ring

theorem normSqLE_field (hd : 0 < m.d) (hα : 0 ≤ α) (he : 0 ≤ e) (hN : PSD m.M N)
    (h : PSD (m.M + 1) (primal m N N 1 α e)) {n : ℕ} (y : Fin n → ℝ) :
    NormSqLE m.q (field m.q y) (m.form N (m.state y) (m.state y)) := by
  intro k z
  --> k : ℕ;  z : Fin k → ℝ  ⊢ 2 * lin (field m.q y) z - toep m.q z ≤ m.form N (m.state y) (m.state y)
  induction z using Fin.consInduction generalizing n with
  --> ⊢ 2 * lin (field m.q y) Fin.elim0 - toep m.q Fin.elim0 ≤ m.form N (m.state y) (m.state y)
  | elim0 => exact le_trans (by simp [lin, toep]) (hN _)
  | cons x z ih =>
    --> x : ℝ;  z : Fin n✝ → ℝ
    --> ih : ∀ {n : ℕ} (y : Fin n → ℝ), 2 * lin (field m.q y) z - toep m.q z ≤ m.form N (m.state y) (m.state y)
    --> ⊢ 2 * lin (field m.q y) (Fin.cons x z) - toep m.q (Fin.cons x z) ≤ m.form N (m.state y) (m.state y)
    have h1 := ih (Fin.cons x y)
    --> h1 : 2 * lin (field m.q (Fin.cons x y)) z - toep m.q z ≤ m.form N (m.state (Fin.cons x y)) (m.state (Fin.cons x y))
    have h2 := dissipate hd he h (m.state y) x
    --> h2 : m.form N (m.step (m.state y) x) (m.step (m.state y) x) + α * m.innov (m.state y) x ^ 2 ≤ m.form N (m.state y) (m.state y) + 1 * m.supply (m.state y) x
    have h3 : field m.q y 0 = m.dot m.C (m.state y) := by
      simp [← Model.lin_seq, field, lin, Model.q]
    rw [lin_field_cons, Model.state_cons] at h1
    --> h1 : 2 * (lin (fun i => field m.q y (i + 1)) z - x * lin (fun i => m.q (i + 1)) z) - toep m.q z ≤ m.form N (m.step (m.state y) x) (m.step (m.state y) x)
    rw [Model.supply] at h2
    --> h2 : … ≤ m.form N (m.state y) (m.state y) + 1 * (m.q0 * x ^ 2 - 2 * x * m.dot m.C (m.state y))
    rw [lin_cons, toep_cons, h3, show m.q 0 = m.q0 from rfl]
    --> ⊢ 2 * (m.dot m.C (m.state y) * x + lin (fun k => field m.q y (k + 1)) z) - (m.q0 * x ^ 2 + 2 * x * lin (fun k => m.q (k + 1)) z + toep m.q z) ≤ m.form N (m.state y) (m.state y)
    linarith [mul_nonneg hα (sq_nonneg (m.innov (m.state y) x))]

theorem fieldBound {γ₁ : ℝ} (hd : 0 < m.d) (hα : 0 ≤ α) (he : 0 ≤ e) (hγ : γ₁ ^ 2 = γ)
    (hN : PSD m.M N) (h : PSD (m.M + 1) (primal m N N 1 α e)) (hP : PSD m.M P)
    (h' : PSD (m.M + 1) (primal m P (fun i j => N i j + P i j) γ 0 e)) : FieldBound m.q γ₁ := by
  let E (X : ℕ → ℕ → ℝ) (n : ℕ) (y : ℕ → ℝ) : ℝ :=
    m.form X (m.state fun j : Fin n => y j) (m.state fun j : Fin n => y j)
  have key (L : ℕ) (y : ℕ → ℝ) : ∑ p ∈ range L, E N (L - p) (fun j => y (p + j)) + E P L y ≤
      γ * toep m.q fun j : Fin L => y j := by
    induction L generalizing y with
    --> ⊢ (∑ p ∈ range 0, E N (0 - p) fun j => y (p + j)) + E P 0 y ≤ γ * toep m.q fun j => y ↑j
    | zero => simp [E, toep, Model.form, Model.state]
    | succ L ih =>
      --> ih : ∀ (y : ℕ → ℝ), (∑ p ∈ range L, E N (L - p) fun j => y (p + j)) + E P L y ≤ γ * toep m.q fun j => y ↑j
      --> ⊢ (∑ p ∈ range (L + 1), E N (L + 1 - p) fun j => y (p + j)) + E P (L + 1) y ≤ γ * toep m.q fun j => y ↑j
      have h1 : (fun j : Fin (L + 1) => y j) = Fin.cons (y 0) fun j : Fin L => y (j + 1) :=
        (Fin.cons_self_tail _).symm
      have h2 (s : ℕ → ℝ) : m.form (fun i j => N i j + P i j) s s = m.form N s s + m.form P s s := by
        simp only [Model.form, mul_add, add_mul, sum_add_distrib]
      have h3 := dissipate hd he h' (m.state fun j : Fin L => y (j + 1)) (y 0)
      --> h3 : m.form (fun i j => N i j + P i j) (m.step (m.state fun j => y (↑j + 1)) (y 0)) (m.step (m.state fun j => y (↑j + 1)) (y 0)) + 0 * m.innov (m.state fun j => y (↑j + 1)) (y 0) ^ 2 ≤ m.form P (m.state fun j => y (↑j + 1)) (m.state fun j => y (↑j + 1)) + γ * m.supply (m.state fun j => y (↑j + 1)) (y 0)
      rw [h2, ← Model.state_cons, ← h1] at h3
      --> h3 : m.form N (m.state fun j => y ↑j) (m.state fun j => y ↑j) + m.form P (m.state fun j => y ↑j) (m.state fun j => y ↑j) + … ≤ …
      change E N (L + 1) y + E P (L + 1) y + _ ≤ E P L (fun j => y (j + 1)) + _ at h3
      --> h3 : E N (L + 1) y + E P (L + 1) y + … ≤ (E P L fun j => y (j + 1)) + …
      rw [sum_range_succ', h1, Model.toep_q_cons]
      --> ⊢ ((∑ k ∈ range L, E N (L + 1 - (k + 1)) fun j => y (k + 1 + j)) + E N (L + 1 - 0) fun j => y (0 + j)) + E P (L + 1) y ≤ γ * (m.supply (m.state fun j => y (↑j + 1)) (y 0) + toep m.q fun j => y (↑j + 1))
      simp only [Nat.add_sub_add_right, Nat.add_right_comm _ 1, zero_add, Nat.sub_zero]
      --> ⊢ ((∑ x ∈ range L, E N (L - x) fun j => y (x + j + 1)) + E N (L + 1) fun j => y j) + E P (L + 1) y ≤ …
      linarith [ih fun j => y (j + 1)]
  refine fun L y => ⟨fun p => E N (L - p) fun j => y (p + j),
    fun p _ => normSqLE_field hd hα he hN h _, ?_⟩
  --> L : ℕ;  y : ℕ → ℝ
  --> ⊢ ∑ p ∈ range L, (fun p => E N (L - p) fun j => y (p + j)) p ≤ γ₁ ^ 2 * toep m.q fun j => y ↑j
  rw [hγ]
  --> ⊢ ∑ p ∈ range L, (fun p => E N (L - p) fun j => y (p + j)) p ≤ γ * toep m.q fun j => y ↑j
  exact le_trans (le_add_of_nonneg_right (hP _)) (key L y)

/-- The stationary variance of the functional `l` of the state. -/
def cauchy (m : Model) (l : ℕ → ℝ) : ℝ :=
  ∑ i ∈ range m.M, ∑ j ∈ range m.M, l i * l j / (1 - m.t i * m.t j)

theorem cauchy_eq (hm : m.Stable) (l : ℕ → ℝ) :
    cauchy m l = cauchy m (fun i => m.t i * l i) + (∑ i ∈ range m.M, l i) ^ 2 := by
  simp only [cauchy, sq, sum_mul_sum, ← sum_add_distrib]
  --> ⊢ ∑ i ∈ range m.M, ∑ j ∈ range m.M, l i * l j / (1 - m.t i * m.t j) = ∑ x ∈ range m.M, ∑ x_1 ∈ range m.M, (m.t x * l x * (m.t x_1 * l x_1) / (1 - m.t x * m.t x_1) + l x * l x_1)
  refine sum_congr rfl fun i hi => sum_congr rfl fun j hj => ?_
  --> i : ℕ;  hi : i ∈ range m.M;  j : ℕ;  hj : j ∈ range m.M
  --> ⊢ l i * l j / (1 - m.t i * m.t j) = m.t i * l i * (m.t j * l j) / (1 - m.t i * m.t j) + l i * l j
  rw [mem_range] at hi hj
  --> hi : i < m.M;  hj : j < m.M
  have := sub_pos.2
    (mul_lt_one_of_nonneg_of_lt_one_left (hm.t_nonneg i hi) (hm.t_lt_one i hi) (hm.t_lt_one j hj).le)
  --> this : 0 < 1 - m.t i * m.t j
  field_simp
  --> ⊢ l i * l j = l i * l j * (m.t i * m.t j + (1 - m.t i * m.t j))
  ring

theorem cauchy_nonneg (hm : m.Stable) (l : ℕ → ℝ) : 0 ≤ cauchy m l := by
  refine HasSum.nonneg (fun k => sq_nonneg (∑ i ∈ range m.M, l i * m.t i ^ k)) (L := .unconditional ℕ) ?_
  --> ⊢ HasSum (fun k => (∑ i ∈ range m.M, l i * m.t i ^ k) ^ 2) (cauchy m l)
  simp only [sq, sum_mul_sum]
  --> ⊢ HasSum (fun k => ∑ i ∈ range m.M, ∑ j ∈ range m.M, l i * m.t i ^ k * (l j * m.t j ^ k)) (cauchy m l)
  refine hasSum_sum fun i hi => hasSum_sum fun j hj => ?_
  --> i : ℕ;  hi : i ∈ range m.M;  j : ℕ;  hj : j ∈ range m.M
  --> ⊢ HasSum (fun k => l i * m.t i ^ k * (l j * m.t j ^ k)) (l i * l j / (1 - m.t i * m.t j))
  rw [mem_range] at hi hj
  --> hi : i < m.M;  hj : j < m.M
  refine ((hasSum_geometric_of_lt_one (mul_nonneg (hm.t_nonneg i hi) (hm.t_nonneg j hj))
    (mul_lt_one_of_nonneg_of_lt_one_left (hm.t_nonneg i hi) (hm.t_lt_one i hi)
      (hm.t_lt_one j hj).le)).mul_left (l i * l j)).congr_fun fun k => ?_
  --> k : ℕ  ⊢ l i * m.t i ^ k * (l j * m.t j ^ k) = l i * l j * (m.t i * m.t j) ^ k
  ring

/-- Because the energy is at least `α` times the sum of the squared innovations. -/
theorem state_le (hm : m.Stable) (hα : 0 ≤ α) (he : 0 ≤ e) (h : PSD (m.M + 1) (primal m N N 1 α e))
    {n : ℕ} (y : Fin n → ℝ) (w : ℝ) (l : ℕ → ℝ) :
    α * (2 * w * m.dot l (m.state y) - w ^ 2 * cauchy m l) ≤
      toep m.q y - m.form N (m.state y) (m.state y) := by
  induction y using Fin.consInduction generalizing l with
  | elim0 =>
    --> ⊢ α * (2 * w * m.dot l (m.state Fin.elim0) - w ^ 2 * cauchy m l) ≤ toep m.q Fin.elim0 - m.form N (m.state Fin.elim0) (m.state Fin.elim0)
    simpa [Model.state, Model.dot, Model.form, toep] using
      mul_nonneg hα (mul_nonneg (sq_nonneg w) (cauchy_nonneg hm l))
  | cons x y ih =>
    --> x : ℝ;  y : Fin n✝ → ℝ
    --> ih : ∀ (l : ℕ → ℝ), α * (2 * w * m.dot l (m.state y) - w ^ 2 * cauchy m l) ≤ toep m.q y - m.form N (m.state y) (m.state y)
    --> ⊢ α * (2 * w * m.dot l (m.state (Fin.cons x y)) - w ^ 2 * cauchy m l) ≤ toep m.q (Fin.cons x y) - m.form N (m.state (Fin.cons x y)) (m.state (Fin.cons x y))
    have h1 (s : ℕ → ℝ) : m.dot l (m.step s x) =
        m.dot (fun i => m.t i * l i) s + (∑ i ∈ range m.M, l i) * m.innov s x := by
      simp only [Model.dot, Model.step, sum_mul, ← sum_add_distrib]
      --> ⊢ ∑ i ∈ range m.M, l i * (m.t i * s i + m.innov s x) = ∑ x_1 ∈ range m.M, (m.t x_1 * l x_1 * s x_1 + l x_1 * m.innov s x)
      exact sum_congr rfl fun i _ => by ring
    rw [Model.state_cons, Model.toep_q_cons, h1, cauchy_eq hm]
    --> ⊢ α * (2 * w * (m.dot (fun i => m.t i * l i) (m.state y) + (∑ i ∈ range m.M, l i) * m.innov (m.state y) x) - w ^ 2 * ((cauchy m fun i => m.t i * l i) + (∑ i ∈ range m.M, l i) ^ 2)) ≤ m.supply (m.state y) x + toep m.q y - m.form N (m.step (m.state y) x) (m.step (m.state y) x)
    linarith [ih fun i => m.t i * l i, dissipate hm.d_pos he h (m.state y) x,
      mul_nonneg hα (sq_nonneg (m.innov (m.state y) x - w * ∑ i ∈ range m.M, l i))]

theorem site_le (hm : m.Stable) (hα : 0 ≤ α) (he : 0 ≤ e) (hN : PSD m.M N)
    (h : PSD (m.M + 1) (primal m N N 1 α e)) {n : ℕ} (y : Fin n → ℝ) (j : Fin n) :
    α * (2 - m.cov0 m.d m.g m.d m.g) * y j ^ 2 ≤ toep m.q y := by
  refine le_trans ?_ (sub_le_self _ (show 0 ≤ m.form N (m.state y) (m.state y) from hN _))
  --> ⊢ α * (2 - m.cov0 m.d m.g m.d m.g) * y j ^ 2 ≤ toep m.q y - m.form N (m.state y) (m.state y)
  induction y using Fin.consInduction with
  --> j : Fin 0
  --> ⊢ α * (2 - m.cov0 m.d m.g m.d m.g) * j.elim0 ^ 2 ≤ toep m.q Fin.elim0 - m.form N (m.state Fin.elim0) (m.state Fin.elim0)
  | elim0 => exact j.elim0
  | cons x y ih =>
    --> x : ℝ;  y : Fin n✝ → ℝ
    --> ih : ∀ (j : Fin n✝), α * (2 - m.cov0 m.d m.g m.d m.g) * y j ^ 2 ≤ toep m.q y - m.form N (m.state y) (m.state y)
    --> j : Fin (n✝ + 1)
    --> ⊢ α * (2 - m.cov0 m.d m.g m.d m.g) * Fin.cons x y j ^ 2 ≤ toep m.q (Fin.cons x y) - m.form N (m.state (Fin.cons x y)) (m.state (Fin.cons x y))
    have h1 := dissipate hm.d_pos he h (m.state y) x
    --> h1 : m.form N (m.step (m.state y) x) (m.step (m.state y) x) + α * m.innov (m.state y) x ^ 2 ≤ m.form N (m.state y) (m.state y) + 1 * m.supply (m.state y) x
    rw [Model.state_cons, Model.toep_q_cons]
    --> ⊢ … ≤ m.supply (m.state y) x + toep m.q y - m.form N (m.step (m.state y) x) (m.step (m.state y) x)
    induction j using Fin.cases with
    | zero =>
      --> ⊢ α * (2 - m.cov0 m.d m.g m.d m.g) * Fin.cons x y 0 ^ 2 ≤ …
      have h2 := state_le hm hα he h y x m.g
      --> h2 : α * (2 * x * m.dot m.g (m.state y) - x ^ 2 * cauchy m m.g) ≤ toep m.q y - m.form N (m.state y) (m.state y)
      rw [eq_sub_of_add_eq (dot_add_innov hm.d_pos (m.state y) x), cauchy] at h2
      --> h2 : α * (2 * x * (x - m.d * m.innov (m.state y) x) - x ^ 2 * ∑ i ∈ range m.M, ∑ j ∈ range m.M, m.g i * m.g j / (1 - m.t i * m.t j)) ≤ …
      rw [Fin.cons_zero, Model.cov0]
      --> ⊢ α * (2 - (m.d * m.d + ∑ i ∈ range m.M, ∑ j ∈ range m.M, m.g i * m.g j / (1 - m.t i * m.t j))) * x ^ 2 ≤ …
      linarith [mul_nonneg hα (sq_nonneg (m.innov (m.state y) x - x * m.d))]
    | succ j =>
      --> j : Fin n✝  ⊢ α * (2 - m.cov0 m.d m.g m.d m.g) * Fin.cons x y j.succ ^ 2 ≤ …
      rw [Fin.cons_succ]
      --> ⊢ α * (2 - m.cov0 m.d m.g m.d m.g) * y j ^ 2 ≤ …
      linarith [ih j, mul_nonneg hα (sq_nonneg (m.innov (m.state y) x))]

/-! ### The dual inequality -/

theorem normSqLE_seq (hV : ∀ i j, V i j = V j i) (h0 : PSD m.M V) (h : PSD (m.M + 1) (dual m V))
    (l : ℕ → ℝ) : NormSqLE m.q (m.seq l) (m.form V l l) := by
  intro n y
  --> n : ℕ;  y : Fin n → ℝ  ⊢ 2 * lin (m.seq l) y - toep m.q y ≤ m.form V l l
  induction y using Fin.consInduction generalizing l with
  --> ⊢ 2 * lin (m.seq l) Fin.elim0 - toep m.q Fin.elim0 ≤ m.form V l l
  | elim0 => exact le_trans (by simp [lin, toep]) (h0 l)
  | cons x y ih =>
    --> x : ℝ;  y : Fin n✝ → ℝ;  ih : ∀ (l : ℕ → ℝ), 2 * lin (m.seq l) y - toep m.q y ≤ m.form V l l
    --> ⊢ 2 * lin (m.seq l) (Fin.cons x y) - toep m.q (Fin.cons x y) ≤ m.form V l l
    have h1 := ih fun i => m.pull l i + x * m.C i
    --> h1 : 2 * lin (m.seq fun i => m.pull l i + x * m.C i) y - toep m.q y ≤ m.form V (fun i => m.pull l i + x * m.C i) fun i => m.pull l i + x * m.C i
    rw [Model.lin_seq, dot_add_left] at h1
    --> h1 : 2 * (m.dot (m.pull l) (m.state y) + x * m.dot m.C (m.state y)) - toep m.q y ≤ …
    rw [Model.lin_seq, Model.state_cons, Model.dot_step, Model.toep_q_cons, Model.supply]
    --> ⊢ 2 * (m.lead l * x + m.dot (m.pull l) (m.state y)) - (m.q0 * x ^ 2 - 2 * x * m.dot m.C (m.state y) + toep m.q y) ≤ m.form V l l
    linarith [dual_le hV h l x]

theorem lin_scons_seq (m : Model) (b : ℝ) (l : ℕ → ℝ) {n : ℕ} (y : Fin (n + 1) → ℝ) :
    lin (scons b (m.seq l)) y = b * y 0 + m.dot l (m.state (Fin.tail y)) := by
  rw [← Model.lin_seq]
  --> ⊢ lin (scons b (m.seq l)) y = b * y 0 + lin (m.seq l) (Fin.tail y)
  exact Fin.sum_univ_succ _

theorem normSqLE_scons (hV : ∀ i j, V i j = V j i) (h0 : PSD m.M V) (h : PSD (m.M + 1) (dual m V))
    (hC : m.form V m.C m.C < m.q0) (b : ℝ) (l : ℕ → ℝ) :
    NormSqLE m.q (scons b (m.seq l))
      (m.form V l l + (b + m.form V l m.C) ^ 2 / (m.q0 - m.form V m.C m.C)) := by
  have hC' := sub_pos.2 hC
  --> hC' : 0 < m.q0 - m.form V m.C m.C
  intro n y
  --> n : ℕ;  y : Fin n → ℝ  ⊢ 2 * lin (scons b (m.seq l)) y - toep m.q y ≤ m.form V l l + …
  induction y using Fin.consInduction with
  --> ⊢ 2 * lin (scons b (m.seq l)) Fin.elim0 - toep m.q Fin.elim0 ≤ …
  | elim0 => exact le_trans (by simp [lin, toep]) (add_nonneg (h0 l) (by positivity))
  | cons x y _ =>
    --> x : ℝ;  y : Fin n✝ → ℝ
    --> a✝ : 2 * lin (scons b (m.seq l)) y - toep m.q y ≤ m.form V l l + (b + m.form V l m.C) ^ 2 / (m.q0 - m.form V m.C m.C)
    --> ⊢ 2 * lin (scons b (m.seq l)) (Fin.cons x y) - toep m.q (Fin.cons x y) ≤ …
    have h1 := normSqLE_seq hV h0 h (fun i => l i + x * m.C i) _ y
    --> h1 : 2 * lin (m.seq fun i => l i + x * m.C i) y - toep m.q y ≤ m.form V (fun i => l i + x * m.C i) fun i => l i + x * m.C i
    rw [Model.lin_seq, dot_add_left, form_add_self hV] at h1
    --> h1 : 2 * (m.dot l (m.state y) + x * m.dot m.C (m.state y)) - toep m.q y ≤ m.form V l l + 2 * x * m.form V l m.C + x ^ 2 * m.form V m.C m.C
    have h2 : 2 * x * (b + m.form V l m.C) - x ^ 2 * (m.q0 - m.form V m.C m.C) ≤
        (b + m.form V l m.C) ^ 2 / (m.q0 - m.form V m.C m.C) := by
      rw [le_div_iff₀ hC']
      --> ⊢ (2 * x * (b + m.form V l m.C) - x ^ 2 * (m.q0 - m.form V m.C m.C)) * (m.q0 - m.form V m.C m.C) ≤ (b + m.form V l m.C) ^ 2
      linarith [sq_nonneg (b + m.form V l m.C - x * (m.q0 - m.form V m.C m.C))]
    rw [lin_scons_seq, Fin.cons_zero, Fin.tail_cons, Model.toep_q_cons, Model.supply]
    --> ⊢ 2 * (b * x + m.dot l (m.state y)) - (m.q0 * x ^ 2 - 2 * x * m.dot m.C (m.state y) + toep m.q y) ≤ …
    linarith

end

end PE.LMI

end

section -- PE.ModelBasic


/-! Qualitative consequences of the strict dissipation inequality. -/

namespace PE.BasicAux

open Finset Filter Topology Model

variable {m : Model}

theorem dot_self_nonneg (m : Model) (s : ℕ → ℝ) : 0 ≤ m.dot s s :=
  sum_nonneg fun i _ => mul_self_nonneg _

theorem sq_le_dot (s : ℕ → ℝ) {i : ℕ} (hi : i ∈ range m.M) : s i ^ 2 ≤ m.dot s s := by
  rw [sq]
  --> ⊢ s i * s i ≤ m.dot s s
  exact single_le_sum (f := fun i => s i * s i) (fun i _ => mul_self_nonneg _) hi

theorem form_le (m : Model) (P : ℕ → ℕ → ℝ) : ∃ B ≥ 0, ∀ s, m.form P s s ≤ B * m.dot s s := by
  refine ⟨∑ i ∈ range m.M, ∑ j ∈ range m.M, |P i j|, by positivity, fun s => ?_⟩
  --> s : ℕ → ℝ  ⊢ m.form P s s ≤ (∑ i ∈ range m.M, ∑ j ∈ range m.M, |P i j|) * m.dot s s
  simp only [form, sum_mul]
  --> ⊢ ∑ i ∈ range m.M, ∑ j ∈ range m.M, s i * P i j * s j ≤ ∑ x ∈ range m.M, ∑ i ∈ range m.M, |P x i| * m.dot s s
  refine sum_le_sum fun i hi => sum_le_sum fun j hj => ?_
  --> i : ℕ;  hi : i ∈ range m.M;  j : ℕ;  hj : j ∈ range m.M  ⊢ s i * P i j * s j ≤ |P i j| * m.dot s s
  have h1 := sq_le_dot s hi
  --> h1 : s i ^ 2 ≤ m.dot s s
  have h2 := sq_le_dot s hj
  --> h2 : s j ^ 2 ≤ m.dot s s
  have h3 : |s i * s j| ≤ m.dot s s :=
    abs_le.2 ⟨by nlinarith [sq_nonneg (s i + s j)], by nlinarith [sq_nonneg (s i - s j)]⟩
  calc s i * P i j * s j = P i j * (s i * s j) := by ring
    _ ≤ |P i j| * |s i * s j| := by rw [← abs_mul]; /-> ⊢ P i j * (s i * s j) ≤ |P i j * (s i * s j)| -/ exact le_abs_self _
    _ ≤ _ := by gcongr

/-- The state after `k` sites with value zero. -/
noncomputable def relax (m : Model) (s : ℕ → ℝ) (k : ℕ) : ℕ → ℝ := (m.step · 0)^[k] s

theorem relax_succ (s : ℕ → ℝ) (k : ℕ) : relax m s (k + 1) = relax m (m.step s 0) k := rfl

theorem relax_succ' (s : ℕ → ℝ) (k : ℕ) : relax m s (k + 1) = m.step (relax m s k) 0 :=
  Function.iterate_succ_apply' _ _ _

theorem relax_decay (h : m.Stable) (s : ℕ → ℝ) :
    ∃ A θ : ℝ, 0 ≤ θ ∧ θ < 1 ∧ ∀ i ∈ range m.M, ∀ k, |relax m s k i| ≤ A * θ ^ k := by
  obtain ⟨N, hN, e, he, hp⟩ := h.passive
  --> N : ℕ → ℕ → ℝ;  hN : ∀ (s : ℕ → ℝ), 0 ≤ m.form N s s;  e : ℝ;  he : e > 0
  --> hp : ∀ (s : ℕ → ℝ) (x : ℝ), m.form N (m.step s x) (m.step s x) + e * (m.dot s s + x ^ 2) ≤ m.form N s s + m.supply s x
  obtain ⟨B, hB, hB'⟩ := form_le m N
  --> B : ℝ;  hB : B ≥ 0;  hB' : ∀ (s : ℕ → ℝ), m.form N s s ≤ B * m.dot s s
  have h1 (s) : m.form N (m.step s 0) (m.step s 0) + e * m.dot s s ≤ m.form N s s := by
    simpa [supply] using hp s 0
  have h2 (s) : m.form N (m.step s 0) (m.step s 0) ≤ m.form N s s * (B / (B + e)) := by
    rw [← mul_div_assoc, le_div_iff₀ (by positivity)]
    --> ⊢ m.form N (m.step s 0) (m.step s 0) * (B + e) ≤ m.form N s s * B
    nlinarith [h1 s, hB' s, mul_nonneg he.le (dot_self_nonneg m s)]
  have h3 (k) : m.form N (relax m s k) (relax m s k) ≤ m.form N s s * (B / (B + e)) ^ k := by
    induction k with
    --> ⊢ m.form N (relax m s 0) (relax m s 0) ≤ m.form N s s * (B / (B + e)) ^ 0
    | zero => simp [relax]
    | succ k ih =>
      --> ih : m.form N (relax m s k) (relax m s k) ≤ m.form N s s * (B / (B + e)) ^ k
      --> ⊢ m.form N (relax m s (k + 1)) (relax m s (k + 1)) ≤ m.form N s s * (B / (B + e)) ^ (k + 1)
      rw [relax_succ', pow_succ, ← mul_assoc]
      --> ⊢ m.form N (m.step (relax m s k) 0) (m.step (relax m s k) 0) ≤ m.form N s s * (B / (B + e)) ^ k * (B / (B + e))
      exact (h2 _).trans (by gcongr)
  have h0 := hN s
  --> h0 : 0 ≤ m.form N s s
  refine ⟨√(m.form N s s / e), √(B / (B + e)), by positivity, ?_, fun i hi k => ?_⟩
  --> ⊢ √(B / (B + e)) < 1
  · rw [Real.sqrt_lt' one_pos, one_pow, div_lt_one (by positivity)]
    --> ⊢ B < B + e
    linarith
  --> i : ℕ;  hi : i ∈ range m.M;  k : ℕ  ⊢ |relax m s k i| ≤ √(m.form N s s / e) * √(B / (B + e)) ^ k
  · refine abs_le_of_sq_le_sq ?_ (by positivity)
    --> ⊢ relax m s k i ^ 2 ≤ (√(m.form N s s / e) * √(B / (B + e)) ^ k) ^ 2
    rw [mul_pow, pow_right_comm, Real.sq_sqrt (by positivity), Real.sq_sqrt (by positivity),
      div_mul_eq_mul_div, le_div_iff₀ he]
    --> ⊢ relax m s k i ^ 2 * e ≤ m.form N s s * (B / (B + e)) ^ k
    nlinarith [h3 k, h1 (relax m s k), hN (m.step (relax m s k) 0), sq_le_dot (relax m s k) hi]

theorem summable_relax (h : m.Stable) (s : ℕ → ℝ) {i : ℕ} (hi : i ∈ range m.M) :
    Summable fun k => relax m s k i := by
  obtain ⟨A, θ, h0, h1, h2⟩ := relax_decay h s
  --> A θ : ℝ;  h0 : 0 ≤ θ;  h1 : θ < 1;  h2 : ∀ i ∈ range m.M, ∀ (k : ℕ), |relax m s k i| ≤ A * θ ^ k
  exact ((summable_geometric_of_lt_one h0 h1).mul_left A).of_norm_bounded (h2 i hi)

theorem dot_pull_iterate (l s : ℕ → ℝ) (k : ℕ) :
    m.dot (m.pull^[k] l) s = m.dot l (relax m s k) := by
  induction k generalizing l with
  --> ⊢ m.dot (m.pull^[0] l) s = m.dot l (relax m s 0)
  | zero => rfl
  --> ih : ∀ (l : ℕ → ℝ), m.dot (m.pull^[k] l) s = m.dot l (relax m s k)
  --> ⊢ m.dot (m.pull^[k + 1] l) s = m.dot l (relax m s (k + 1))
  | succ k ih => simp [relax_succ', dot_step, ih]

theorem summable_dot_pull (h : m.Stable) (l s : ℕ → ℝ) :
    Summable fun k => m.dot (m.pull^[k] l) s := by
  simp only [dot_pull_iterate]
  --> ⊢ Summable fun k => m.dot l (relax m s k)
  exact summable_sum fun i hi => (summable_relax h s hi).mul_left _

theorem summable_seq (h : m.Stable) (l : ℕ → ℝ) : Summable (m.seq l) :=
  ((summable_dot_pull h l 1).div_const m.d).congr fun k => by simp [dot, Model.seq, lead]

/-- `Stable.coercive`, with the storage function kept. -/
theorem form_state_le {N : ℕ → ℕ → ℝ} (h : m.Passive N) : ∃ e > 0, ∀ (n : ℕ) (y : Fin n → ℝ),
    m.form N (m.state y) (m.state y) + e * ∑ i, y i ^ 2 ≤ toep m.q y := by
  obtain ⟨hN, e, he, hp⟩ := h
  --> hN : ∀ (s : ℕ → ℝ), 0 ≤ m.form N s s;  e : ℝ;  he : e > 0
  --> hp : ∀ (s : ℕ → ℝ) (x : ℝ), m.form N (m.step s x) (m.step s x) + e * (m.dot s s + x ^ 2) ≤ m.form N s s + m.supply s x
  refine ⟨e, he, fun n y => ?_⟩
  --> n : ℕ;  y : Fin n → ℝ
  induction y using Fin.consInduction with
  --> ⊢ m.form N (m.state Fin.elim0) (m.state Fin.elim0) + e * ∑ i, i.elim0 ^ 2 ≤ toep m.q Fin.elim0
  | elim0 => simp [toep, state, form]
  | cons x y ih =>
    --> x : ℝ;  y : Fin n✝ → ℝ;  ih : m.form N (m.state y) (m.state y) + e * ∑ i, y i ^ 2 ≤ toep m.q y
    --> ⊢ m.form N (m.state (Fin.cons x y)) (m.state (Fin.cons x y)) + e * ∑ i, Fin.cons x y i ^ 2 ≤ toep m.q (Fin.cons x y)
    simp only [state_cons, toep_q_cons, Fin.sum_univ_succ, Fin.cons_zero, Fin.cons_succ]
    --> ⊢ m.form N (m.step (m.state y) x) (m.step (m.state y) x) + e * (x ^ 2 + ∑ x, y x ^ 2) ≤ m.supply (m.state y) x + toep m.q y
    linarith [hp (m.state y) x, mul_nonneg he.le (dot_self_nonneg m (m.state y))]

end PE.BasicAux

namespace PE.Model

open Finset BasicAux

variable {m : Model}

theorem Stable.coercive (h : m.Stable) : Coercive m.q := by
  obtain ⟨N, hN⟩ := h.passive
  --> N : ℕ → ℕ → ℝ;  hN : m.Passive N
  obtain ⟨e, he, hp⟩ := form_state_le hN
  --> e : ℝ;  he : e > 0
  --> hp : ∀ (n : ℕ) (y : Fin n → ℝ), m.form N (m.state y) (m.state y) + e * ∑ i, y i ^ 2 ≤ toep m.q y
  exact ⟨e, he, fun n y => by linarith [hp n y, hN.1 (m.state y)]⟩

theorem Stable.hasSum_seq (h : m.Stable) (l : ℕ → ℝ) : HasSum (m.seq l) (m.dot l m.steady) := by
  set D := m.d + ∑ j ∈ range m.M, m.g j / (1 - m.t j) with hD
  set s : ℕ → ℝ := fun i => (1 - m.t i)⁻¹ with hs
  have h1 : m.innov s D = 1 := by
    simp [innov, dot, hD, hs, ← div_eq_mul_inv, h.d_pos.ne']
  have h2 (l) : m.dot l s = m.lead l * D + m.dot (m.pull l) s := by
    rw [← dot_step]
    --> ⊢ m.dot l s = m.dot l (m.step s D)
    refine sum_congr rfl fun i hi => ?_
    --> i : ℕ;  hi : i ∈ range m.M  ⊢ l i * s i = l i * m.step s D i
    have := (sub_pos.2 (h.t_lt_one i (mem_range.1 hi))).ne'
    --> this : 1 - m.t i ≠ 0
    rw [step, h1, hs]
    --> ⊢ l i * (fun i => (1 - m.t i)⁻¹) i = l i * (m.t i * (fun i => (1 - m.t i)⁻¹) i + 1)
    field_simp
    --> ⊢ l i = l i * (m.t i + (1 - m.t i))
    ring
  have h3 (l) : (∑' k, m.seq l k) * D = m.dot l s := by
    have h4 := (summable_dot_pull h l s).tsum_eq_zero_add
    --> h4 : ∑' (b : ℕ), m.dot (m.pull^[b] l) s = m.dot (m.pull^[0] l) s + ∑' (b : ℕ), m.dot (m.pull^[b + 1] l) s
    have h5 := ((summable_seq h l).mul_right D).tsum_add
      ((summable_nat_add_iff 1).2 (summable_dot_pull h l s))
    --> h5 : ∑' (b : ℕ), (m.seq l b * D + m.dot (m.pull^[b + 1] l) s) = ∑' (b : ℕ), m.seq l b * D + ∑' (b : ℕ), m.dot (m.pull^[b + 1] l) s
    simp only [Function.iterate_succ_apply', Model.seq, ← h2, tsum_mul_right,
      Function.iterate_zero, id] at h4 h5 ⊢
    --> h4 : ∑' (b : ℕ), m.dot (m.pull^[b] l) s = m.dot l s + ∑' (b : ℕ), m.dot (m.pull (m.pull^[b] l)) s
    --> h5 : ∑' (b : ℕ), m.dot (m.pull^[b] l) s = (∑' (x : ℕ), m.lead (m.pull^[x] l)) * D + ∑' (b : ℕ), m.dot (m.pull (m.pull^[b] l)) s
    --> ⊢ (∑' (k : ℕ), m.lead (m.pull^[k] l)) * D = m.dot l s
    linarith
  have h4 : D ≠ 0 := fun h0 => by simp [innov, ← h3, h0] at h1
  refine (summable_seq h l).hasSum_iff.2 (mul_right_cancel₀ h4 ?_)
  --> ⊢ (∑' (b : ℕ), m.seq l b) * D = m.dot l m.steady * D
  rw [h3, dot, dot, sum_mul]
  --> ⊢ ∑ i ∈ range m.M, l i * s i = ∑ i ∈ range m.M, l i * m.steady i * D
  refine sum_congr rfl fun i _ => ?_
  --> i : ℕ;  x✝ : i ∈ range m.M  ⊢ l i * s i = l i * m.steady i * D
  rw [steady, ← hD, hs]
  --> ⊢ l i * (fun i => (1 - m.t i)⁻¹) i = l i * (1 / ((1 - m.t i) * D)) * D
  field_simp

theorem Stable.summable (h : m.Stable) : Summable m.q :=
  (summable_nat_add_iff 1).1 (summable_seq h m.C).neg

theorem Stable.qsum_eq (h : m.Stable) : qsum m.q = m.q0 - 2 * m.dot m.C m.steady := by
  simp only [qsum, q, scons_zero, scons_succ, tsum_neg, (h.hasSum_seq m.C).tsum_eq]
  --> ⊢ m.q0 + 2 * -m.dot m.C m.steady = m.q0 - 2 * m.dot m.C m.steady
  ring

end PE.Model

end

section -- PE.Approx


/-! The true covariance, and its distance from a sum of exponentials. -/

namespace PE

open Finset

namespace ApproxAux

/-- The Fourier coefficients of the spectral density less its minimum. -/
theorem integral_cosh_cos (k : ℕ) :
    ∫ θ in (0 : ℝ)..Real.pi, (Real.cosh (Real.pi - θ) - 1) * Real.cos (k * θ) =
      Real.sinh Real.pi * rho k - if k = 0 then Real.pi else 0 := by
  have hk : (1 + (k : ℝ) ^ 2) ≠ 0 := by positivity
  have h1 : ∫ θ in (0 : ℝ)..Real.pi, Real.cosh (Real.pi - θ) * Real.cos (k * θ) =
      Real.sinh Real.pi * rho k := by
    rw [intervalIntegral.integral_eq_sub_of_hasDerivAt (f := fun θ =>
      (k * (Real.cosh (Real.pi - θ) * Real.sin (k * θ)) -
        Real.sinh (Real.pi - θ) * Real.cos (k * θ)) / (1 + (k : ℝ) ^ 2))]
    --> ⊢ (↑k * (Real.cosh (Real.pi - Real.pi) * Real.sin (↑k * Real.pi)) - Real.sinh (Real.pi - Real.pi) * Real.cos (↑k * Real.pi)) / (1 + ↑k ^ 2) - (↑k * (Real.cosh (Real.pi - 0) * Real.sin (↑k * 0)) - Real.sinh (Real.pi - 0) * Real.cos (↑k * 0)) / (1 + ↑k ^ 2) = Real.sinh Real.pi * rho k
    · simp [rho]
      --> ⊢ -(-Real.sinh Real.pi / (1 + ↑k ^ 2)) = Real.sinh Real.pi * (1 + ↑k ^ 2)⁻¹
      ring
    --> ⊢ ∀ x ∈ Set.uIcc 0 Real.pi, HasDerivAt (fun θ => (↑k * (Real.cosh (Real.pi - θ) * Real.sin (↑k * θ)) - Real.sinh (Real.pi - θ) * Real.cos (↑k * θ)) / (1 + ↑k ^ 2)) (Real.cosh (Real.pi - x) * Real.cos (↑k * x)) x
    · intro θ _
      --> θ : ℝ;  a✝ : θ ∈ Set.uIcc 0 Real.pi  ⊢ HasDerivAt … (Real.cosh (Real.pi - θ) * Real.cos (↑k * θ)) θ
      have a := (hasDerivAt_id' θ).const_sub Real.pi
      --> a : HasDerivAt (fun x => Real.pi - x) (-1) θ
      have b := (hasDerivAt_id' θ).const_mul (k : ℝ)
      --> b : HasDerivAt (fun y => ↑k * y) (↑k * 1) θ
      refine ((((a.cosh.mul b.sin).const_mul (k : ℝ)).sub (a.sinh.mul b.cos)).div_const
        (1 + (k : ℝ) ^ 2)).congr_deriv ?_
      --> ⊢ (↑k * (Real.sinh (Real.pi - θ) * -1 * Real.sin (↑k * θ) + Real.cosh (Real.pi - θ) * (Real.cos (↑k * θ) * (↑k * 1))) - (Real.cosh (Real.pi - θ) * -1 * Real.cos (↑k * θ) + Real.sinh (Real.pi - θ) * (-Real.sin (↑k * θ) * (↑k * 1)))) / (1 + ↑k ^ 2) = Real.cosh (Real.pi - θ) * Real.cos (↑k * θ)
      field_simp
      --> ⊢ ↑k * (-(Real.sinh (Real.pi - θ) * Real.sin (↑k * θ)) + ↑k * Real.cosh (Real.pi - θ) * Real.cos (↑k * θ)) - (-(Real.cosh (Real.pi - θ) * Real.cos (↑k * θ)) + -(↑k * Real.sinh (Real.pi - θ) * Real.sin (↑k * θ))) = … * (1 + ↑k ^ 2)
      ring
    --> ⊢ IntervalIntegrable (fun θ => Real.cosh (Real.pi - θ) * Real.cos (↑k * θ)) MeasureTheory.volume 0 Real.pi
    · exact Continuous.intervalIntegrable (by fun_prop) _ _
  have h2 : ∫ θ in (0 : ℝ)..Real.pi, Real.cos (k * θ) = if k = 0 then Real.pi else 0 := by
    split_ifs with h
    --> h : k = 0  ⊢ ∫ (θ : ℝ) in 0..Real.pi, Real.cos (↑k * θ) = Real.pi
    · simp [h]
    --> h : ¬k = 0  ⊢ ∫ (θ : ℝ) in 0..Real.pi, Real.cos (↑k * θ) = 0
    · rw [intervalIntegral.integral_comp_mul_left Real.cos (by exact_mod_cast h)]
      --> ⊢ (↑k)⁻¹ • ∫ (x : ℝ) in ↑k * 0..↑k * Real.pi, Real.cos x = 0
      simp
  simp only [sub_mul, one_mul]
  --> ⊢ ∫ (θ : ℝ) in 0..Real.pi, Real.cosh (Real.pi - θ) * Real.cos (↑k * θ) - Real.cos (↑k * θ) = …
  rw [intervalIntegral.integral_sub (Continuous.intervalIntegrable (by fun_prop) _ _)
    (Continuous.intervalIntegrable (by fun_prop) _ _), h1, h2]

theorem toep_cos_nonneg {n : ℕ} (y : Fin n → ℝ) (θ : ℝ) :
    0 ≤ toep (fun k => Real.cos (k * θ)) y := by
  have h (i j : ℕ) : Real.cos (Nat.dist i j * θ) = Real.cos (i * θ - j * θ) := by
    rcases le_total i j with h | h
    --> h : i ≤ j
    · rw [Nat.dist_eq_sub_of_le h, Nat.cast_sub h, ← Real.cos_neg]
      --> ⊢ Real.cos (-((↑j - ↑i) * θ)) = Real.cos (↑i * θ - ↑j * θ)
      ring_nf
    --> h : j ≤ i
    · rw [Nat.dist_eq_sub_of_le_right h, Nat.cast_sub h, sub_mul]
  have : toep (fun k => Real.cos (k * θ)) y =
      (∑ i : Fin n, y i * Real.cos (i * θ)) ^ 2 + (∑ i : Fin n, y i * Real.sin (i * θ)) ^ 2 := by
    simp only [toep, sq, sum_mul_sum, ← sum_add_distrib, h, Real.cos_sub]
    --> ⊢ ∑ x, ∑ x_1, y x * (Real.cos (↑↑x * θ) * Real.cos (↑↑x_1 * θ) + Real.sin (↑↑x * θ) * Real.sin (↑↑x_1 * θ)) * y x_1 = ∑ x, ∑ x_1, (y x * Real.cos (↑↑x * θ) * (y x_1 * Real.cos (↑↑x_1 * θ)) + y x * Real.sin (↑↑x * θ) * (y x_1 * Real.sin (↑↑x_1 * θ)))
    exact sum_congr rfl fun i _ => sum_congr rfl fun j _ => by ring
  rw [this]
  --> ⊢ 0 ≤ (∑ i, y i * Real.cos (↑↑i * θ)) ^ 2 + (∑ i, y i * Real.sin (↑↑i * θ)) ^ 2
  positivity

theorem toep_rho_ge_sharp {n : ℕ} (y : Fin n → ℝ) :
    Real.pi * ∑ i, y i ^ 2 ≤ Real.sinh Real.pi * toep rho y := by
  have h : 0 ≤ ∫ θ in (0 : ℝ)..Real.pi, ∑ p : Fin n × Fin n,
      y p.1 * y p.2 * ((Real.cosh (Real.pi - θ) - 1) * Real.cos (Nat.dist p.1 p.2 * θ)) := by
    refine intervalIntegral.integral_nonneg Real.pi_pos.le fun θ _ => ?_
    --> θ : ℝ;  x✝ : θ ∈ Set.Icc 0 Real.pi
    --> ⊢ 0 ≤ ∑ p, y p.1 * y p.2 * ((Real.cosh (Real.pi - θ) - 1) * Real.cos (↑((↑p.1).dist ↑p.2) * θ))
    refine (mul_nonneg (sub_nonneg.2 (Real.one_le_cosh (Real.pi - θ)))
      (toep_cos_nonneg y θ)).trans_eq ?_
    --> ⊢ (Real.cosh (Real.pi - θ) - 1) * toep (fun k => Real.cos (↑k * θ)) y = …
    simp only [toep, mul_sum, Fintype.sum_prod_type]
    --> ⊢ ∑ x, ∑ i, (Real.cosh (Real.pi - θ) - 1) * (y x * Real.cos (↑((↑x).dist ↑i) * θ) * y i) = ∑ x, ∑ x_1, y x * y x_1 * ((Real.cosh (Real.pi - θ) - 1) * Real.cos (↑((↑x).dist ↑x_1) * θ))
    exact sum_congr rfl fun i _ => sum_congr rfl fun j _ => by ring
  rw [intervalIntegral.integral_finsetSum
    fun p _ => Continuous.intervalIntegrable (by fun_prop) _ _] at h
  --> h : 0 ≤ ∑ i, ∫ (x : ℝ) in 0..Real.pi, y i.1 * y i.2 * ((Real.cosh (Real.pi - x) - 1) * Real.cos (↑((↑i.1).dist ↑i.2) * x))
  have e (i j : Fin n) : Nat.dist i j = 0 ↔ i = j :=
    ⟨fun h => Fin.ext (Nat.eq_of_dist_eq_zero h), fun h => by simp [h]⟩
  simp only [intervalIntegral.integral_const_mul, integral_cosh_cos] at h
  --> h : 0 ≤ ∑ x, y x.1 * y x.2 * (Real.sinh Real.pi * rho ((↑x.1).dist ↑x.2) - if (↑x.1).dist ↑x.2 = 0 then Real.pi else 0)
  simp only [Fintype.sum_prod_type, e, mul_sub, sum_sub_distrib, mul_ite, mul_zero, sum_ite_eq,
    mem_univ, if_true, sub_nonneg] at h
  --> h : ∑ x, y x * y x * Real.pi ≤ ∑ x, ∑ x_1, y x * y x_1 * (Real.sinh Real.pi * rho ((↑x).dist ↑x_1))
  simp only [toep, mul_sum]
  --> ⊢ ∑ i, Real.pi * y i ^ 2 ≤ ∑ x, ∑ i, Real.sinh Real.pi * (y x * rho ((↑x).dist ↑i) * y i)
  refine le_trans (sum_le_sum fun i _ => le_of_eq (by ring)) (h.trans_eq ?_)
  --> ⊢ ∑ x, ∑ x_1, y x * y x_1 * (Real.sinh Real.pi * rho ((↑x).dist ↑x_1)) = …
  exact sum_congr rfl fun i _ => sum_congr rfl fun j _ => by ring

theorem sinh_pi_le : Real.sinh Real.pi ≤ 4 * Real.pi := by
  have h1 : Real.exp 1 ^ 3 ≤ 2.72 ^ 3 := by gcongr; /-> ⊢ Real.exp 1 ≤ 2.72 -/ linarith [Real.exp_one_lt_d9]
  have h2 : Real.exp 0.15 ≤ 1 / (1 - 0.15) :=
    Real.exp_bound_div_one_sub_of_interval (by norm_num) (by norm_num)
  have h3 : Real.exp Real.pi ≤ Real.exp 1 ^ 3 * Real.exp 0.15 := by
    rw [← Real.exp_nat_mul, ← Real.exp_add]
    --> ⊢ Real.exp Real.pi ≤ Real.exp (↑3 * 1 + 0.15)
    exact Real.exp_le_exp.2 (by push_cast; /-> ⊢ Real.pi ≤ 3 * 1 + 0.15 -/ linarith [Real.pi_lt_d2])
  have h4 := h3.trans (mul_le_mul h1 h2 (by positivity) (by positivity))
  --> h4 : Real.exp Real.pi ≤ 2.72 ^ 3 * (1 / (1 - 0.15))
  norm_num at h4
  --> h4 : Real.exp Real.pi ≤ 73984 / 3125
  rw [Real.sinh_eq]
  --> ⊢ (Real.exp Real.pi - Real.exp (-Real.pi)) / 2 ≤ 4 * Real.pi
  linarith [Real.exp_pos (-Real.pi), Real.pi_gt_three]

theorem hasSum_rho_succ : HasSum (fun k => rho (k + 1))
    ((Real.pi * (Real.exp (2 * Real.pi) + 1) / (Real.exp (2 * Real.pi) - 1) - 1) / 2) := by
  have hI : Complex.I ∈ Complex.integerComplement := by
    rintro ⟨n, hn⟩
    --> n : ℤ;  hn : ↑n = Complex.I  ⊢ False
    simpa using congrArg Complex.im hn
  have h := (summable_cotTerm hI).hasSum
  --> h : HasSum (fun n => cotTerm Complex.I n) (∑' (b : ℕ), cotTerm Complex.I b)
  rw [← cot_series_rep' hI, Complex.cot_pi_eq_exp_ratio] at h
  --> h : HasSum (fun n => cotTerm Complex.I n) (↑Real.pi * ((Complex.exp (2 * ↑Real.pi * Complex.I * Complex.I) + 1) / (Complex.I * (1 - Complex.exp (2 * ↑Real.pi * Complex.I * Complex.I)))) - 1 / Complex.I)
  have e1 : 2 * (Real.pi : ℂ) * Complex.I * Complex.I = -(2 * Real.pi) := by simp [mul_assoc]
  have e2 : Complex.exp (2 * Real.pi) - 1 ≠ 0 := by
    exact_mod_cast (sub_pos.2 (Real.one_lt_exp_iff.2 Real.two_pi_pos)).ne'
  rw [e1, Complex.exp_neg] at h
  --> h : HasSum (fun n => cotTerm Complex.I n) (↑Real.pi * (((Complex.exp (2 * ↑Real.pi))⁻¹ + 1) / (Complex.I * (1 - (Complex.exp (2 * ↑Real.pi))⁻¹))) - 1 / Complex.I)
  rw [← Complex.hasSum_ofReal]
  --> ⊢ HasSum (fun x => ↑(rho (x + 1))) ↑…
  convert! h.mul_left (Complex.I / 2) using 1
  --> ⊢ (fun x => ↑(rho (x + 1))) = fun i => Complex.I / 2 * cotTerm Complex.I i
  · ext k
    --> k : ℕ  ⊢ ↑(rho (k + 1)) = Complex.I / 2 * cotTerm Complex.I k
    have e3 : (Complex.I + (k + 1)) * (Complex.I - (k + 1)) = -(1 + (k + 1) ^ 2) := by
      linear_combination Complex.I_sq
    rw [cotTerm_identity hI, e3, rho, div_neg]
    --> ⊢ ↑(1 / (1 + ↑(k + 1) ^ 2)) = Complex.I / 2 * (2 * Complex.I * -(1 / (1 + (↑k + 1) ^ 2)))
    push_cast
    --> ⊢ 1 / (1 + (↑k + 1) ^ 2) = Complex.I / 2 * (2 * Complex.I * -(1 / (1 + (↑k + 1) ^ 2)))
    linear_combination (1 / (1 + (k + 1) ^ 2 : ℂ)) * Complex.I_sq
  --> ⊢ … = Complex.I / 2 * (↑Real.pi * (((Complex.exp (2 * ↑Real.pi))⁻¹ + 1) / (Complex.I * (1 - (Complex.exp (2 * ↑Real.pi))⁻¹))) - 1 / Complex.I)
  · push_cast
    --> ⊢ (↑Real.pi * (Complex.exp (2 * ↑Real.pi) + 1) / (Complex.exp (2 * ↑Real.pi) - 1) - 1) / 2 = …
    have e4 := Complex.exp_ne_zero (2 * Real.pi)
    --> e4 : Complex.exp (2 * ↑Real.pi) ≠ 0
    generalize Complex.exp (2 * Real.pi) = E at *
    --> E : ℂ
    --> h : HasSum (fun n => cotTerm Complex.I n) (↑Real.pi * ((E⁻¹ + 1) / (Complex.I * (1 - E⁻¹))) - 1 / Complex.I)
    --> e2 : E - 1 ≠ 0;  e4 : E ≠ 0
    --> ⊢ (↑Real.pi * (E + 1) / (E - 1) - 1) / 2 = Complex.I / 2 * (↑Real.pi * ((E⁻¹ + 1) / (Complex.I * (1 - E⁻¹))) - 1 / Complex.I)
    field_simp
    --> ⊢ ↑Real.pi * (E + 1) - (E - 1) = ↑Real.pi * (1 + E) - (E - 1)
    ring

theorem sum_rho_le (K : ℕ) : ∑ k ∈ range K, rho k ≤ 4 - 4 / (K + 1) := by
  induction K with
  --> ⊢ ∑ k ∈ range 0, rho k ≤ 4 - 4 / (↑0 + 1)
  | zero => simp
  | succ K ih =>
    --> ih : ∑ k ∈ range K, rho k ≤ 4 - 4 / (↑K + 1)  ⊢ ∑ k ∈ range (K + 1), rho k ≤ 4 - 4 / (↑(K + 1) + 1)
    have : rho K ≤ 4 / (K + 1) - 4 / (K + 1 + 1) := by
      rw [rho, div_sub_div _ _ (by positivity) (by positivity),
        div_le_div_iff₀ (by positivity) (by positivity)]
      --> ⊢ 1 * ((↑K + 1) * (↑K + 1 + 1)) ≤ (4 * (↑K + 1 + 1) - (↑K + 1) * 4) * (1 + ↑K ^ 2)
      nlinarith [sq_nonneg ((K : ℝ) - 1 / 2)]
    rw [sum_range_succ]
    --> ⊢ ∑ x ∈ range K, rho x + rho K ≤ 4 - 4 / (↑(K + 1) + 1)
    push_cast
    --> ⊢ ∑ x ∈ range K, rho x + rho K ≤ 4 - 4 / (↑K + 1 + 1)
    linarith

end ApproxAux

theorem toep_rho_ge (n : ℕ) (y : Fin n → ℝ) : (1 / 4) * ∑ i, y i ^ 2 ≤ toep rho y := by
  have h : 0 ≤ ∑ i, y i ^ 2 := by positivity
  refine le_of_mul_le_mul_left ?_ (Real.sinh_pos_iff.2 Real.pi_pos)
  --> ⊢ Real.sinh Real.pi * (1 / 4 * ∑ i, y i ^ 2) ≤ Real.sinh Real.pi * toep rho y
  linarith [ApproxAux.toep_rho_ge_sharp y, mul_le_mul_of_nonneg_right ApproxAux.sinh_pi_le h]

/-- The sum over `k ≥ 0` of `(1 + (k + 1) ^ 2) * x ^ k`. -/
noncomputable def geomWeight (x : ℝ) : ℝ := 1 / (1 - x) + (1 + x) / (1 - x) ^ 3

theorem ApproxAux.hasSum_geomWeight {x : ℝ} (h0 : 0 ≤ x) (h1 : x < 1) :
    HasSum (fun k : ℕ => (1 + ((k : ℝ) + 1) ^ 2) * x ^ k) (geomWeight x) := by
  have H (k : ℕ) := hasSum_choose_mul_geometric_of_norm_lt_one k
    (show ‖x‖ < 1 by rwa [Real.norm_of_nonneg h0])
  --> H : ∀ (k : ℕ), HasSum (fun n => ↑((n + k).choose k) * x ^ n) (1 / (1 - x) ^ (k + 1))
  convert! ((H 0).add ((H 2).mul_left 2)).sub (H 1) using 1
  --> ⊢ … = fun b => ↑((b + 0).choose 0) * x ^ b + 2 * (↑((b + 2).choose 2) * x ^ b) - ↑((b + 1).choose 1) * x ^ b
  · ext k
    --> k : ℕ
    --> ⊢ (1 + (↑k + 1) ^ 2) * x ^ k = ↑((k + 0).choose 0) * x ^ k + 2 * (↑((k + 2).choose 2) * x ^ k) - ↑((k + 1).choose 1) * x ^ k
    simp only [Nat.choose_zero_right, Nat.choose_one_right, Nat.cast_choose_two]
    --> ⊢ (1 + (↑k + 1) ^ 2) * x ^ k = ↑1 * x ^ k + 2 * (↑(k + 2) * (↑(k + 2) - 1) / 2 * x ^ k) - ↑(k + 1) * x ^ k
    push_cast
    --> ⊢ (1 + (↑k + 1) ^ 2) * x ^ k = 1 * x ^ k + 2 * ((↑k + 2) * (↑k + 2 - 1) / 2 * x ^ k) - (↑k + 1) * x ^ k
    ring
  --> ⊢ geomWeight x = 1 / (1 - x) ^ (0 + 1) + 2 * (1 / (1 - x) ^ (2 + 1)) - 1 / (1 - x) ^ (1 + 1)
  · have := (sub_pos.2 h1).ne'
    --> this : 1 - x ≠ 0
    rw [geomWeight]
    --> ⊢ 1 / (1 - x) + (1 + x) / (1 - x) ^ 3 = …
    field_simp
    --> ⊢ ((1 - x) ^ 2 + (1 + x)) * (1 - x) ^ (0 + 1) * (1 - x) ^ (2 + 1) * (1 - x) ^ (1 + 1) = (1 - x) ^ 3 * (((1 - x) ^ (2 + 1) + (1 - x) ^ (0 + 1) * 2) * (1 - x) ^ (1 + 1) - (1 - x) ^ (0 + 1) * (1 - x) ^ (2 + 1))
    ring

/-- By Cauchy–Schwarz with weight `1 + k ^ 2`. The hypothesis `h` is the closed form of the sum over
`k ≥ 0` of `(1 + k ^ 2) * error k ^ 2`. -/
theorem approx_l1 (M : ℕ) (t c : ℕ → ℝ) (r0 ε : ℝ) (hε : 0 ≤ ε) (h0 : ∀ i < M, 0 ≤ t i)
    (h1 : ∀ i < M, t i < 1)
    (h : (r0 - 1) ^ 2 + (Real.pi * (Real.exp (2 * Real.pi) + 1) / (Real.exp (2 * Real.pi) - 1) - 1) / 2
      - 2 * ∑ i ∈ range M, c i / (1 - t i)
      + ∑ i ∈ range M, ∑ j ∈ range M, c i * c j * geomWeight (t i * t j) ≤ ε ^ 2 / 4) (K : ℕ) :
    ∑ k ∈ range K, |rho k - scons r0 (fun k => ∑ i ∈ range M, c i * t i ^ k) k| ≤ ε := by
  simp only [← mem_range] at h0 h1
  --> h0 : ∀ i ∈ range M, 0 ≤ t i;  h1 : ∀ i ∈ range M, t i < 1
  set e : ℕ → ℝ := fun k => rho k - scons r0 (fun k => ∑ i ∈ range M, c i * t i ^ k) k with he
  have s1 : HasSum (fun k => ∑ i ∈ range M, c i * t i ^ k) (∑ i ∈ range M, c i / (1 - t i)) :=
    hasSum_sum fun i hi => (hasSum_geometric_of_lt_one (h0 i hi) (h1 i hi)).mul_left (c i)
  have s2 : HasSum (fun k : ℕ => (1 + ((k : ℝ) + 1) ^ 2) * (∑ i ∈ range M, c i * t i ^ k) ^ 2)
      (∑ i ∈ range M, ∑ j ∈ range M, c i * c j * geomWeight (t i * t j)) := by
    refine (hasSum_sum fun i hi => hasSum_sum fun j hj => (ApproxAux.hasSum_geomWeight
      (mul_nonneg (h0 i hi) (h0 j hj)) (mul_lt_one_of_nonneg_of_lt_one_left (h0 i hi) (h1 i hi)
        (h1 j hj).le)).mul_left (c i * c j)).congr_fun fun k => ?_
    --> k : ℕ  ⊢ … = ∑ i ∈ range M, ∑ i_1 ∈ range M, c i * c i_1 * ((1 + (↑k + 1) ^ 2) * (t i * t i_1) ^ k)
    rw [sq (∑ i ∈ range M, _), sum_mul_sum]
    --> ⊢ (1 + (↑k + 1) ^ 2) * ∑ i ∈ range M, ∑ j ∈ range M, c i * t i ^ k * (c j * t j ^ k) = …
    simp only [mul_sum]
    --> ⊢ ∑ x ∈ range M, ∑ i ∈ range M, (1 + (↑k + 1) ^ 2) * (c x * t x ^ k * (c i * t i ^ k)) = …
    exact sum_congr rfl fun i _ => sum_congr rfl fun j _ => by ring
  have s3 := HasSum.zero_add (f := fun k : ℕ => (1 + (k : ℝ) ^ 2) * e k ^ 2)
    (((ApproxAux.hasSum_rho_succ.sub (s1.mul_left 2)).add s2).congr_fun fun k => by
      --> k : ℕ
      --> ⊢ (1 + ↑(k + 1) ^ 2) * e (k + 1) ^ 2 = rho (k + 1) - 2 * ∑ i ∈ range M, c i * t i ^ k + (1 + (↑k + 1) ^ 2) * (∑ i ∈ range M, c i * t i ^ k) ^ 2
      simp only [he, scons_succ, rho]
      --> ⊢ (1 + ↑(k + 1) ^ 2) * (1 / (1 + ↑(k + 1) ^ 2) - ∑ i ∈ range M, c i * t i ^ k) ^ 2 = 1 / (1 + ↑(k + 1) ^ 2) - 2 * ∑ i ∈ range M, c i * t i ^ k + …
      push_cast
      --> ⊢ (1 + (↑k + 1) ^ 2) * (1 / (1 + (↑k + 1) ^ 2) - ∑ i ∈ range M, c i * t i ^ k) ^ 2 = 1 / (1 + (↑k + 1) ^ 2) - 2 * ∑ i ∈ range M, c i * t i ^ k + …
      field_simp
      --> ⊢ (1 - (1 + (↑k + 1) ^ 2) * ∑ x ∈ range M, c x * t x ^ k) ^ 2 = 1 - ((1 + (↑k + 1) ^ 2) * ∑ x ∈ range M, c x * t x ^ k) * 2 + (1 + (↑k + 1) ^ 2) ^ 2 * (∑ x ∈ range M, c x * t x ^ k) ^ 2
      ring)
  --> s3 : HasSum (fun k => (1 + ↑k ^ 2) * e k ^ 2) ((1 + ↑0 ^ 2) * e 0 ^ 2 + ((Real.pi * (Real.exp (2 * Real.pi) + 1) / (Real.exp (2 * Real.pi) - 1) - 1) / 2 - 2 * ∑ i ∈ range M, c i / (1 - t i) + ∑ i ∈ range M, ∑ j ∈ range M, c i * c j * geomWeight (t i * t j)))
  have b1 : ∑ k ∈ range K, (1 + (k : ℝ) ^ 2) * e k ^ 2 ≤ ε ^ 2 / 4 := by
    refine (sum_le_hasSum _ (fun k _ => by positivity) s3).trans (le_trans (le_of_eq ?_) h)
    --> ⊢ (1 + ↑0 ^ 2) * e 0 ^ 2 + ((Real.pi * (Real.exp (2 * Real.pi) + 1) / (Real.exp (2 * Real.pi) - 1) - 1) / 2 - 2 * ∑ i ∈ range M, c i / (1 - t i) + ∑ i ∈ range M, ∑ j ∈ range M, c i * c j * geomWeight (t i * t j)) = (r0 - 1) ^ 2 + (Real.pi * (Real.exp (2 * Real.pi) + 1) / (Real.exp (2 * Real.pi) - 1) - 1) / 2 - 2 * ∑ i ∈ range M, c i / (1 - t i) + ∑ i ∈ range M, ∑ j ∈ range M, c i * c j * geomWeight (t i * t j)
    simp only [he, scons_zero, rho]
    --> ⊢ (1 + ↑0 ^ 2) * (1 / (1 + ↑0 ^ 2) - r0) ^ 2 + … = …
    push_cast
    --> ⊢ (1 + 0 ^ 2) * (1 / (1 + 0 ^ 2) - r0) ^ 2 + … = …
    ring
  have b2 : ∑ k ∈ range K, rho k ≤ 4 :=
    (ApproxAux.sum_rho_le K).trans (sub_le_self _ (by positivity))
  have cs : (∑ k ∈ range K, |e k|) ^ 2 ≤
      (∑ k ∈ range K, rho k) * ∑ k ∈ range K, (1 + (k : ℝ) ^ 2) * e k ^ 2 := by
    refine sum_sq_le_sum_mul_sum_of_sq_le_mul _ (fun k _ => by unfold rho; /-> k : ℕ;  x✝ : k ∈ range K  ⊢ 0 ≤ 1 / (1 + ↑k ^ 2) -/ positivity)
      (fun k _ => by positivity) fun k _ => le_of_eq ?_
    --> k : ℕ;  x✝ : k ∈ range K  ⊢ |e k| ^ 2 = rho k * ((1 + ↑k ^ 2) * e k ^ 2)
    rw [sq_abs, rho]
    --> ⊢ e k ^ 2 = 1 / (1 + ↑k ^ 2) * ((1 + ↑k ^ 2) * e k ^ 2)
    field_simp
  refine le_of_sq_le_sq (cs.trans ?_) hε
  --> ⊢ (∑ k ∈ range K, rho k) * ∑ k ∈ range K, (1 + ↑k ^ 2) * e k ^ 2 ≤ ε ^ 2
  linarith [mul_le_mul b2 b1 (by positivity) (by norm_num)]

end PE

end

section -- PE.RedDom


/-! Comparison of integrals over a cone, up to a positive diagonal change of variables. -/

namespace PE.RedAux

open MeasureTheory Finset Filter Topology Matrix

noncomputable section

variable {n : ℕ}

abbrev Energy := (n : ℕ) → (Fin n → ℝ) → ℝ

def nsq (x : Fin n → ℝ) : ℝ := ∑ i, x i ^ 2

theorem nsq_nonneg (x : Fin n → ℝ) : 0 ≤ nsq x := sum_nonneg fun _ _ => sq_nonneg _

theorem nsq_cons (a : ℝ) (x : Fin n → ℝ) :
    nsq (Fin.cons a x : Fin (n + 1) → ℝ) = a ^ 2 + nsq x := by
  simp [nsq, Fin.sum_univ_succ]

theorem nsq_smul (a : ℝ) (x : Fin n → ℝ) : nsq (a • x) = a ^ 2 * nsq x := by
  simp [nsq, mul_pow, mul_sum]

def shrink (u x : Fin n → ℝ) : Fin n → ℝ := fun i => Real.exp (-u i) * x i

theorem shrink_shrink (u v x : Fin n → ℝ) : shrink u (shrink v x) = shrink (u + v) x := by
  ext i
  --> i : Fin n  ⊢ shrink u (shrink v x) i = shrink (u + v) x i
  simp only [shrink, Pi.add_apply, neg_add, Real.exp_add, mul_assoc]

theorem shrink_zero (x : Fin n → ℝ) : shrink 0 x = x := by
  ext i
  --> i : Fin n  ⊢ shrink 0 x i = x i
  simp [shrink]

/-- `E ≤ F`, up to changes that cost at most `δ` per site. -/
def Dom (δ : ℝ) (E F : Energy) : Prop :=
  ∀ᶠ n : ℕ in atTop, ∃ (u : Fin n → ℝ) (c : ℝ),
    ∑ i, u i + c ≤ n * δ ∧ ∀ x, E n (shrink u x) ≤ F n x + 2 * c

theorem Dom.trans {δ δ' : ℝ} {E F G : Energy} (h : Dom δ E F) (h' : Dom δ' F G) :
    Dom (δ + δ') E G := by
  filter_upwards [h, h'] with n ⟨u, c, h1, h2⟩ ⟨u', c', h3, h4⟩
  --> n : ℕ;  u : Fin n → ℝ;  c : ℝ;  h1 : ∑ i, u i + c ≤ ↑n * δ
  --> h2 : ∀ (x : Fin n → ℝ), E n (shrink u x) ≤ F n x + 2 * c;  u' : Fin n → ℝ;  c' : ℝ
  --> h3 : ∑ i, u' i + c' ≤ ↑n * δ';  h4 : ∀ (x : Fin n → ℝ), F n (shrink u' x) ≤ G n x + 2 * c'
  --> ⊢ ∃ u c, ∑ i, u i + c ≤ ↑n * (δ + δ') ∧ ∀ (x : Fin n → ℝ), E n (shrink u x) ≤ G n x + 2 * c
  refine ⟨u + u', c + c', ?_, fun x => ?_⟩
  --> ⊢ ∑ i, (u + u') i + (c + c') ≤ ↑n * (δ + δ')
  · simp only [Pi.add_apply, sum_add_distrib]
    --> ⊢ ∑ x, u x + ∑ x, u' x + (c + c') ≤ ↑n * (δ + δ')
    linarith
  --> x : Fin n → ℝ  ⊢ E n (shrink (u + u') x) ≤ G n x + 2 * (c + c')
  · rw [← shrink_shrink]
    --> ⊢ E n (shrink u (shrink u' x)) ≤ G n x + 2 * (c + c')
    linarith [h2 (shrink u' x), h4 x]

theorem Dom.mono {δ δ' : ℝ} {E F : Energy} (h : Dom δ E F) (h' : δ ≤ δ') : Dom δ' E F := by
  filter_upwards [h] with n ⟨u, c, h1, h2⟩
  --> n : ℕ;  u : Fin n → ℝ;  c : ℝ;  h1 : ∑ i, u i + c ≤ ↑n * δ
  --> h2 : ∀ (x : Fin n → ℝ), E n (shrink u x) ≤ F n x + 2 * c
  --> ⊢ ∃ u c, ∑ i, u i + c ≤ ↑n * δ' ∧ ∀ (x : Fin n → ℝ), E n (shrink u x) ≤ F n x + 2 * c
  exact ⟨u, c, h1.trans (by gcongr), h2⟩

structure Quad (F : Energy) : Prop where
  nonneg : ∀ n x, 0 ≤ F n x
  smul : ∀ n (a : ℝ) x, F n (a • x) = a ^ 2 * F n x

theorem Quad.dom {F : Energy} (h : Quad F) (δ : ℝ) :
    Dom δ (fun n x => (1 + 2 * δ) * F n x) F := by
  refine .of_forall fun n => ⟨fun _ => δ, 0, by simp, fun x => ?_⟩
  --> n : ℕ;  x : Fin n → ℝ  ⊢ (fun n x => (1 + 2 * δ) * F n x) n (shrink (fun x => δ) x) ≤ F n x + 2 * 0
  have h1 : (1 + 2 * δ) * Real.exp (-δ) ^ 2 ≤ 1 := by
    rw [← Real.exp_nat_mul, mul_neg, Real.exp_neg, mul_inv_le_iff₀ (Real.exp_pos _)]
    --> ⊢ 1 + 2 * δ ≤ 1 * Real.exp (↑2 * δ)
    push_cast
    --> ⊢ 1 + 2 * δ ≤ 1 * Real.exp (2 * δ)
    linarith [Real.add_one_le_exp (2 * δ)]
  change (1 + 2 * δ) * F n (Real.exp (-δ) • x) ≤ _
  --> ⊢ (1 + 2 * δ) * F n (Real.exp (-δ) • x) ≤ F n x + 2 * 0
  rw [h.smul]
  --> ⊢ (1 + 2 * δ) * (Real.exp (-δ) ^ 2 * F n x) ≤ F n x + 2 * 0
  nlinarith [h.nonneg n x]

theorem Quad.dom_of_le {E F : Energy} (h : Quad F) (δ η : ℝ)
    (h1 : ∀ᶠ n : ℕ in atTop, ∀ x, E n x ≤ (1 + 2 * δ) * F n x + 2 * (n * η)) :
    Dom (η + δ) E F := by
  refine Dom.trans ?_ (h.dom δ)
  --> ⊢ Dom η E fun n x => (1 + 2 * δ) * F n x
  filter_upwards [h1] with n hn
  --> n : ℕ;  hn : ∀ (x : Fin n → ℝ), E n x ≤ (1 + 2 * δ) * F n x + 2 * (↑n * η)
  --> ⊢ ∃ u c, ∑ i, u i + c ≤ ↑n * η ∧ ∀ (x : Fin n → ℝ), E n (shrink u x) ≤ (1 + 2 * δ) * F n x + 2 * c
  exact ⟨0, n * η, by simp, by simpa only [shrink_zero] using hn⟩

theorem Quad.dom_of_shrink {E F : Energy} (h : Quad F) (δ : ℝ) {η : ℝ} (hη : 0 < η) (C : ℝ)
    (h1 : ∀ n, ∃ u : Fin n → ℝ, ∑ i, u i ≤ C ∧ ∀ x, E n (shrink u x) ≤ (1 + 2 * δ) * F n x) :
    Dom (η + δ) E F := by
  refine Dom.trans ?_ (h.dom δ)
  --> ⊢ Dom η E fun n x => (1 + 2 * δ) * F n x
  filter_upwards [(tendsto_natCast_atTop_atTop.atTop_mul_const hη).eventually_ge_atTop C] with n hn
  --> n : ℕ;  hn : C ≤ ↑n * η
  --> ⊢ ∃ u c, ∑ i, u i + c ≤ ↑n * η ∧ ∀ (x : Fin n → ℝ), E n (shrink u x) ≤ (1 + 2 * δ) * F n x + 2 * c
  obtain ⟨u, h2, h3⟩ := h1 n
  --> u : Fin n → ℝ;  h2 : ∑ i, u i ≤ C;  h3 : ∀ (x : Fin n → ℝ), E n (shrink u x) ≤ (1 + 2 * δ) * F n x
  exact ⟨u, 0, by linarith, by simpa using h3⟩

theorem integral_comp_mulVec {A : Matrix (Fin n) (Fin n) ℝ} (hA : 0 < A.det)
    {f : (Fin n → ℝ) → ℝ} (hf : Measurable f) : ∫ x, f (A *ᵥ x) = A.det⁻¹ * ∫ x, f x := by
  have := integral_map (μ := volume) (φ := toLin' A) (f := f)
    (LinearMap.continuous_on_pi _).measurable.aemeasurable hf.aestronglyMeasurable
  --> this : ∫ (y : Fin n → ℝ), f y ∂Measure.map (⇑(toLin' A)) volume = ∫ (x : Fin n → ℝ), f ((toLin' A) x)
  rw [Real.map_matrix_volume_pi_eq_smul_volume_pi hA.ne', integral_smul_measure,
    ENNReal.toReal_ofReal (abs_nonneg _), abs_of_pos (inv_pos.2 hA)] at this
  --> this : A.det⁻¹ • ∫ (x : Fin n → ℝ), f x ∂volume = ∫ (x : Fin n → ℝ), f ((toLin' A) x)
  exact this.symm

def mass (S : Set (Fin n → ℝ)) (E : (Fin n → ℝ) → ℝ) : ℝ := ∫ x in S, Real.exp (-E x / 2)

structure IsCone (S : Set (Fin n → ℝ)) : Prop where
  isOpen : IsOpen S
  nonempty : S.Nonempty
  shrink : ∀ u x, shrink u x ∈ S ↔ x ∈ S

theorem isCone_univ : IsCone (Set.univ : Set (Fin n → ℝ)) := ⟨by simp, by simp, by simp⟩

theorem isCone_pos : IsCone {x : Fin n → ℝ | ∀ i, 0 < x i} := by
  refine ⟨?_, ⟨1, by simp⟩, fun u x => by simp [shrink, Real.exp_pos]⟩
  --> ⊢ IsOpen {x | ∀ (i : Fin n), 0 < x i}
  convert isOpen_set_pi (s := fun _ : Fin n => Set.Ioi (0 : ℝ)) Set.finite_univ
    fun _ _ => isOpen_Ioi
  --> ⊢ {x | ∀ (i : Fin n), 0 < x i} = Set.univ.pi fun x => Set.Ioi 0
  ext
  --> x✝ : Fin n → ℝ  ⊢ x✝ ∈ {x | ∀ (i : Fin n), 0 < x i} ↔ x✝ ∈ Set.univ.pi fun x => Set.Ioi 0
  simp

theorem mass_shrink {S : Set (Fin n → ℝ)} (hS : IsCone S) {E : (Fin n → ℝ) → ℝ}
    (hE : Continuous E) (u : Fin n → ℝ) (c : ℝ) :
    mass S (fun x => E (shrink u x) - 2 * c) = Real.exp (∑ i, u i + c) * mass S E := by
  have h0 : (diagonal fun i => Real.exp (-u i)).det = Real.exp (-∑ i, u i) := by
    rw [det_diagonal, ← Real.exp_sum, sum_neg_distrib]
  have hm := hS.isOpen.measurableSet
  --> hm : MeasurableSet S
  have h1 := integral_comp_mulVec (A := diagonal fun i => Real.exp (-u i))
    (f := S.indicator fun x => Real.exp (-E x / 2)) (h0 ▸ Real.exp_pos _)
    (Measurable.indicator (by fun_prop) hm)
  --> h1 : ∫ (x : Fin n → ℝ), S.indicator (fun x => Real.exp (-E x / 2)) ((diagonal fun i => Real.exp (-u i)) *ᵥ x) = (diagonal fun i => Real.exp (-u i)).det⁻¹ * ∫ (x : Fin n → ℝ), S.indicator (fun x => Real.exp (-E x / 2)) x
  rw [h0, Real.exp_neg, inv_inv, integral_indicator hm] at h1
  --> h1 : … = Real.exp (∑ i, u i) * ∫ (x : Fin n → ℝ) in S, Real.exp (-E x / 2) ∂volume
  rw [Real.exp_add, mul_right_comm, mass, mass, ← h1, ← integral_mul_const, ← integral_indicator hm]
  --> ⊢ ∫ (x : Fin n → ℝ), S.indicator (fun x => Real.exp (-(E (shrink u x) - 2 * c) / 2)) x ∂volume = ∫ (a : Fin n → ℝ), S.indicator (fun x => Real.exp (-E x / 2)) ((diagonal fun i => Real.exp (-u i)) *ᵥ a) * Real.exp c
  congr 1
  --> ⊢ (fun x => …) = fun a => …
  ext x
  --> x : Fin n → ℝ
  --> ⊢ … = S.indicator (fun x => Real.exp (-E x / 2)) ((diagonal fun i => Real.exp (-u i)) *ᵥ x) * Real.exp c
  have h2 : (diagonal fun i => Real.exp (-u i)) *ᵥ x = shrink u x := funext (mulVec_diagonal _ _)
  by_cases hx : x ∈ S
  --> hx : x ∈ S
  · simp only [h2, hx, hS.shrink, Set.indicator_of_mem, ← Real.exp_add]
    --> ⊢ Real.exp (-(E (shrink u x) - 2 * c) / 2) = Real.exp (-E (shrink u x) / 2 + c)
    congr 1
    --> ⊢ -(E (shrink u x) - 2 * c) / 2 = -E (shrink u x) / 2 + c
    ring
  --> hx : x ∉ S
  · simp [h2, hx, hS.shrink]

theorem mass_pos {S : Set (Fin n → ℝ)} (hS : IsCone S) {E : (Fin n → ℝ) → ℝ}
    (h : 0 < mass Set.univ E) : 0 < mass S E := by
  have : NeZero (volume S) := ⟨hS.isOpen.measure_ne_zero _ hS.nonempty⟩
  exact integral_exp_pos (IntegrableOn.mono_set (Integrable.of_integral_ne_zero h.ne') (by simp))

theorem mass_sandwich {S : Set (Fin n → ℝ)} {E F G : (Fin n → ℝ) → ℝ} (hF : Continuous F)
    (h : 0 < mass S E) (h1 : ∀ x, E x ≤ F x) (h2 : ∀ x, F x ≤ G x) :
    mass S G ≤ mass S F ∧ mass S F ≤ mass S E := by
  have h3 := Integrable.of_integral_ne_zero h.ne'
  --> h3 : Integrable (fun a => Real.exp (-E a / 2)) (volume.restrict S)
  have h4 (x) : Real.exp (-F x / 2) ≤ Real.exp (-E x / 2) := by gcongr; /-> ⊢ E x ≤ F x -/ exact h1 x
  have h5 : IntegrableOn (fun x => Real.exp (-F x / 2)) S :=
    h3.mono' (by fun_prop) (.of_forall fun x => by simpa using h4 x)
  refine ⟨integral_mono_of_nonneg (.of_forall fun x => (Real.exp_pos _).le) h5
    (.of_forall fun x => ?_), integral_mono h5 h3 h4⟩
  --> x : Fin n → ℝ  ⊢ (fun x => Real.exp (-G x / 2)) x ≤ (fun x => Real.exp (-F x / 2)) x
  exact Real.exp_le_exp.2 (by linarith [h2 x])

theorem abs_log_mass_le {δ : ℝ} {E W : Energy} (hE : ∀ n, Continuous (E n))
    (hW : ∀ n, Continuous (W n)) (h0 : ∀ n, 0 < mass Set.univ (W n)) (h1 : Dom δ E W)
    (h2 : Dom δ W E) : ∀ᶠ n : ℕ in atTop, ∀ S, IsCone S →
      0 < mass S (E n) ∧ |Real.log (mass S (E n)) - Real.log (mass S (W n))| ≤ n * δ := by
  filter_upwards [h1, h2] with n ⟨u, c, h3, h4⟩ ⟨u', c', h5, h6⟩ S hS
  --> n : ℕ;  u : Fin n → ℝ;  c : ℝ;  h3 : ∑ i, u i + c ≤ ↑n * δ
  --> h4 : ∀ (x : Fin n → ℝ), E n (shrink u x) ≤ W n x + 2 * c;  u' : Fin n → ℝ;  c' : ℝ
  --> h5 : ∑ i, u' i + c' ≤ ↑n * δ;  h6 : ∀ (x : Fin n → ℝ), W n (shrink u' x) ≤ E n x + 2 * c'
  --> S : Set (Fin n → ℝ);  hS : IsCone S
  have hp := mass_pos hS (h0 n)
  --> hp : 0 < mass S (W n)
  obtain ⟨h7, h8⟩ := mass_sandwich (S := S) (E := fun x => W n (shrink u' x) - 2 * c')
    (G := fun x => W n (shrink (-u) x) - 2 * -c) (hE n)
    (by rw [mass_shrink hS (hW n)]; positivity) (fun x => by linarith [h6 x])
    (fun x => by simpa [shrink_shrink, shrink_zero] using h4 (shrink (-u) x))
  --> h7 : (mass S fun x => W n (shrink (-u) x) - 2 * -c) ≤ mass S (E n)
  --> h8 : mass S (E n) ≤ mass S fun x => W n (shrink u' x) - 2 * c'
  rw [mass_shrink hS (hW n)] at h7 h8
  --> h7 : Real.exp (∑ i, (-u) i + -c) * mass S (W n) ≤ mass S (E n)
  --> h8 : mass S (E n) ≤ Real.exp (∑ i, u' i + c') * mass S (W n)
  have h9 : 0 < mass S (E n) := lt_of_lt_of_le (by positivity) h7
  replace h7 := Real.log_le_log (by positivity) h7
  --> h7 : Real.log (Real.exp (∑ i, (-u) i + -c) * mass S (W n)) ≤ Real.log (mass S (E n))
  replace h8 := Real.log_le_log h9 h8
  --> h8 : Real.log (mass S (E n)) ≤ Real.log (Real.exp (∑ i, u' i + c') * mass S (W n))
  rw [Real.log_mul (Real.exp_ne_zero _) hp.ne', Real.log_exp] at h7 h8
  --> h7 : ∑ i, (-u) i + -c + Real.log (mass S (W n)) ≤ Real.log (mass S (E n))
  --> h8 : Real.log (mass S (E n)) ≤ ∑ i, u' i + c' + Real.log (mass S (W n))
  simp only [Pi.neg_apply, sum_neg_distrib] at h7
  --> h7 : -∑ x, u x + -c + Real.log (mass S (W n)) ≤ Real.log (mass S (E n))
  exact ⟨h9, abs_le.2 ⟨by linarith, by linarith⟩⟩

theorem integral_nsq (n : ℕ) : ∫ x : Fin n → ℝ, Real.exp (-nsq x / 2) = √(2 * Real.pi) ^ n := by
  have h1 (x : Fin n → ℝ) : Real.exp (-nsq x / 2) = ∏ i, Real.exp (-(1 / 2) * x i ^ 2) := by
    rw [← Real.exp_sum, ← mul_sum, nsq]
    --> ⊢ Real.exp ((-∑ i, x i ^ 2) / 2) = Real.exp (-(1 / 2) * ∑ i, x i ^ 2)
    congr 1
    --> ⊢ (-∑ i, x i ^ 2) / 2 = -(1 / 2) * ∑ i, x i ^ 2
    ring
  simp only [h1]
  --> ⊢ ∫ (x : Fin n → ℝ), ∏ i, Real.exp (-(1 / 2) * x i ^ 2) = √(2 * Real.pi) ^ n
  rw [integral_fintype_prod_volume_eq_pow fun x : ℝ => Real.exp (-(1 / 2) * x ^ 2),
    integral_gaussian, Fintype.card_fin]
  --> ⊢ √(Real.pi / (1 / 2)) ^ n = √(2 * Real.pi) ^ n
  congr 2
  --> ⊢ Real.pi / (1 / 2) = 2 * Real.pi
  ring

end

end PE.RedAux

end

section -- PE.RedToep


/-! Toeplitz forms: Schur's test, cutting off the boundary, and shifting by a constant. -/

namespace PE.RedAux

open MeasureTheory Finset Filter Topology Matrix

noncomputable section

variable {n : ℕ} {q : ℕ → ℝ}

def toepMat (q : ℕ → ℝ) (n : ℕ) : Matrix (Fin n) (Fin n) ℝ := of fun i j => q (Nat.dist i j)

theorem toep_eq_dot (q : ℕ → ℝ) (x : Fin n → ℝ) : toep q x = x ⬝ᵥ toepMat q n *ᵥ x := by
  simp [toep, toepMat, dotProduct, mulVec, mul_sum, mul_assoc]

theorem toepMat_symm (q : ℕ → ℝ) (x y : Fin n → ℝ) :
    x ⬝ᵥ toepMat q n *ᵥ y = y ⬝ᵥ toepMat q n *ᵥ x := by
  rw [dotProduct_mulVec, dotProduct_comm, ← mulVec_transpose]
  --> ⊢ y ⬝ᵥ (toepMat q n)ᵀ *ᵥ x = y ⬝ᵥ toepMat q n *ᵥ x
  congr 2
  --> ⊢ (toepMat q n)ᵀ = toepMat q n
  ext i j
  --> i j : Fin n  ⊢ (toepMat q n)ᵀ i j = toepMat q n i j
  simp [toepMat, Nat.dist_comm]

theorem toep_smul (q : ℕ → ℝ) (a : ℝ) (x : Fin n → ℝ) : toep q (a • x) = a ^ 2 * toep q x := by
  simp [toep_eq_dot, mulVec_smul, sq, mul_assoc]

theorem toep_sub_smul (q : ℕ → ℝ) (a : ℝ) (x y : Fin n → ℝ) :
    toep q (x - a • y) = toep q x - 2 * a * (x ⬝ᵥ toepMat q n *ᵥ y) + a ^ 2 * toep q y := by
  simp only [toep_eq_dot, mulVec_sub, mulVec_smul, dotProduct_sub, sub_dotProduct, dotProduct_smul,
    smul_dotProduct, smul_eq_mul, toepMat_symm q y x]
  --> ⊢ x ⬝ᵥ toepMat q n *ᵥ x - a * x ⬝ᵥ toepMat q n *ᵥ y - a * (x ⬝ᵥ toepMat q n *ᵥ y - a * y ⬝ᵥ toepMat q n *ᵥ y) = x ⬝ᵥ toepMat q n *ᵥ x - 2 * a * x ⬝ᵥ toepMat q n *ᵥ y + a ^ 2 * y ⬝ᵥ toepMat q n *ᵥ y
  ring

@[fun_prop] theorem continuous_toep (q : ℕ → ℝ) (n : ℕ) : Continuous (toep q (n := n)) := by
  unfold toep
  --> ⊢ Continuous fun y => ∑ i, ∑ j, y i * q ((↑i).dist ↑j) * y j
  fun_prop

theorem toep_sub_kernel (p q : ℕ → ℝ) (x : Fin n → ℝ) :
    toep (fun k => p k - q k) x = toep p x - toep q x := by
  simp [toep, mul_sub, sub_mul]

theorem toep_delta (x : Fin n → ℝ) : toep (scons 1 0) x = nsq x := by
  induction x using Fin.consInduction with
  --> ⊢ toep (scons 1 0) Fin.elim0 = nsq Fin.elim0
  | elim0 => simp [toep, nsq]
  --> a : ℝ;  x : Fin n✝ → ℝ;  ih : toep (scons 1 0) x = nsq x
  --> ⊢ toep (scons 1 0) (Fin.cons a x) = nsq (Fin.cons a x)
  | cons a x ih => simp [toep_cons, nsq_cons, ih, lin]

theorem sum_rev (f : Fin n → ℝ) : ∑ i : Fin n, f i.rev = ∑ i, f i :=
  Equiv.sum_comp Fin.revPerm f

theorem toep_rev (q : ℕ → ℝ) (x : Fin n → ℝ) : toep q (x ∘ Fin.rev) = toep q x := by
  rw [toep, ← sum_rev]
  --> ⊢ ∑ i, ∑ j, (x ∘ Fin.rev) i.rev * q ((↑i.rev).dist ↑j) * (x ∘ Fin.rev) j = toep q x
  refine sum_congr rfl fun i _ => ?_
  --> i : Fin n;  x✝ : i ∈ univ
  --> ⊢ ∑ j, (x ∘ Fin.rev) i.rev * q ((↑i.rev).dist ↑j) * (x ∘ Fin.rev) j = ∑ j, x i * q ((↑i).dist ↑j) * x j
  rw [← sum_rev]
  --> ⊢ ∑ i_1, (x ∘ Fin.rev) i.rev * q ((↑i.rev).dist ↑i_1.rev) * (x ∘ Fin.rev) i_1.rev = ∑ j, x i * q ((↑i).dist ↑j) * x j
  refine sum_congr rfl fun j _ => ?_
  --> j : Fin n;  x✝ : j ∈ univ
  --> ⊢ (x ∘ Fin.rev) i.rev * q ((↑i.rev).dist ↑j.rev) * (x ∘ Fin.rev) j.rev = x i * q ((↑i).dist ↑j) * x j
  have : Nat.dist i.rev j.rev = Nat.dist i j := by
    simp only [Nat.dist, Fin.val_rev]
    --> ⊢ n - (↑i + 1) - (n - (↑j + 1)) + (n - (↑j + 1) - (n - (↑i + 1))) = ↑i - ↑j + (↑j - ↑i)
    omega
  simp only [this, Function.comp, Fin.rev_rev]

theorem row_sum (q : ℕ → ℝ) (i : Fin n) :
    ∑ j : Fin n, q (Nat.dist i j) = q 0 + ∑ k ∈ range i, q (k + 1) + ∑ k ∈ range i.rev, q (k + 1) := by
  have h (a b : ℕ) : ∑ j ∈ range (a + 1 + b), q (Nat.dist a j) =
      q 0 + ∑ k ∈ range a, q (k + 1) + ∑ k ∈ range b, q (k + 1) := by
    rw [sum_range_add, sum_range_succ_comm, Nat.dist_self, ← sum_range_reflect]
    --> ⊢ q 0 + ∑ j ∈ range a, q (a.dist (a - 1 - j)) + ∑ x ∈ range b, q (a.dist (a + 1 + x)) = …
    congr 1
    --> ⊢ q 0 + ∑ j ∈ range a, q (a.dist (a - 1 - j)) = q 0 + ∑ k ∈ range a, q (k + 1)
    congr 1
    --> ⊢ ∑ j ∈ range a, q (a.dist (a - 1 - j)) = ∑ k ∈ range a, q (k + 1)
    all_goals
      refine sum_congr rfl fun k hk => congrArg q ?_
      simp only [Nat.dist, mem_range] at hk ⊢
      omega
  rw [← h, Fin.sum_univ_eq_sum_range fun j => q (Nat.dist i j)]
  --> ⊢ ∑ i_1 ∈ range n, q ((↑i).dist i_1) = ∑ j ∈ range (↑i + 1 + ↑i.rev), q ((↑i).dist j)
  congr 2
  --> ⊢ n = ↑i + 1 + ↑i.rev
  simp only [Fin.val_rev]
  --> ⊢ n = ↑i + 1 + (n - (↑i + 1))
  omega

/-- Schur's test. -/
theorem abs_toep_le {ε : ℝ} (h : ∀ K, ∑ k ∈ range (K + 1), |q k| ≤ ε) (x : Fin n → ℝ) :
    |toep q x| ≤ 2 * ε * nsq x := by
  have h1 : ∑ i : Fin n, ∑ j : Fin n, |q (Nat.dist i j)| * x i ^ 2 ≤ 2 * ε * nsq x := by
    rw [nsq, mul_sum]
    --> ⊢ ∑ i, ∑ j, |q ((↑i).dist ↑j)| * x i ^ 2 ≤ ∑ i, 2 * ε * x i ^ 2
    refine sum_le_sum fun i _ => ?_
    --> i : Fin n;  x✝ : i ∈ univ  ⊢ ∑ j, |q ((↑i).dist ↑j)| * x i ^ 2 ≤ 2 * ε * x i ^ 2
    rw [← sum_mul, row_sum fun k => |q k|]
    --> ⊢ (|q 0| + ∑ k ∈ range ↑i, |q (k + 1)| + ∑ k ∈ range ↑i.rev, |q (k + 1)|) * x i ^ 2 ≤ 2 * ε * x i ^ 2
    gcongr
    --> ⊢ |q 0| + ∑ k ∈ range ↑i, |q (k + 1)| + ∑ k ∈ range ↑i.rev, |q (k + 1)| ≤ 2 * ε
    simp only [sum_range_succ'] at h
    --> h : ∀ (K : ℕ), ∑ k ∈ range K, |q (k + 1)| + |q 0| ≤ ε
    linarith [h i, h i.rev, abs_nonneg (q 0)]
  have h2 := h1
  --> h2 : ∑ i, ∑ j, |q ((↑i).dist ↑j)| * x i ^ 2 ≤ 2 * ε * nsq x
  rw [sum_comm] at h2
  --> h2 : ∑ y, ∑ x_1, |q ((↑x_1).dist ↑y)| * x x_1 ^ 2 ≤ 2 * ε * nsq x
  have h3 : |toep q x| ≤ ∑ i : Fin n, ∑ j : Fin n,
      (|q (Nat.dist i j)| * x i ^ 2 + |q (Nat.dist j i)| * x j ^ 2) / 2 := by
    refine (abs_sum_le_sum_abs _ _).trans (sum_le_sum fun i _ => ?_)
    --> i : Fin n;  x✝ : i ∈ univ
    --> ⊢ |∑ j, x i * q ((↑i).dist ↑j) * x j| ≤ ∑ j, (|q ((↑i).dist ↑j)| * x i ^ 2 + |q ((↑j).dist ↑i)| * x j ^ 2) / 2
    refine (abs_sum_le_sum_abs _ _).trans (sum_le_sum fun j _ => ?_)
    --> j : Fin n;  x✝ : j ∈ univ
    --> ⊢ |x i * q ((↑i).dist ↑j) * x j| ≤ (|q ((↑i).dist ↑j)| * x i ^ 2 + |q ((↑j).dist ↑i)| * x j ^ 2) / 2
    rw [abs_mul, abs_mul, Nat.dist_comm j i, ← sq_abs (x i), ← sq_abs (x j)]
    --> ⊢ |x i| * |q ((↑i).dist ↑j)| * |x j| ≤ (|q ((↑i).dist ↑j)| * |x i| ^ 2 + |q ((↑i).dist ↑j)| * |x j| ^ 2) / 2
    nlinarith [mul_nonneg (abs_nonneg (q (Nat.dist i j))) (sq_nonneg (|x i| - |x j|))]
  simp only [← sum_div, sum_add_distrib] at h3
  --> h3 : |toep q x| ≤ (∑ x_1, ∑ x_2, |q ((↑x_1).dist ↑x_2)| * x x_1 ^ 2 + ∑ x_1, ∑ x_2, |q ((↑x_2).dist ↑x_1)| * x x_2 ^ 2) / 2
  linarith

theorem toep_sum_le (hq : ∀ x : Fin n → ℝ, 0 ≤ toep q x) {k : ℕ} (hk : 0 < k)
    (v : ℕ → Fin n → ℝ) : toep q (∑ p ∈ range k, v p) ≤ k * ∑ p ∈ range k, toep q (v p) := by
  have h : 0 ≤ ∑ p ∈ range k, toep q (∑ p ∈ range k, v p - (k : ℝ) • v p) :=
    sum_nonneg fun _ _ => hq _
  simp only [toep_sub_smul, sum_add_distrib, sum_sub_distrib, ← mul_sum, ← dotProduct_sum,
    ← mulVec_sum, ← toep_eq_dot, sum_const, card_range, nsmul_eq_mul] at h
  --> h : 0 ≤ ↑k * toep q (∑ p ∈ range k, v p) - 2 * ↑k * toep q (∑ p ∈ range k, v p) + ↑k ^ 2 * ∑ i ∈ range k, toep q (v i)
  have : (0 : ℝ) < k := by positivity
  exact le_of_mul_le_mul_left (by linarith) this

/-- Erases the `p` newest sites. -/
def cut (p : ℕ) (x : Fin n → ℝ) : Fin n → ℝ := fun i => if p ≤ i then x i else 0

theorem cut_zero (x : Fin n → ℝ) : cut 0 x = x := by
  ext i
  --> i : Fin n  ⊢ cut 0 x i = x i
  simp [cut]

theorem toep_cut_succ (q : ℕ → ℝ) (p : ℕ) (a : ℝ) (x : Fin n → ℝ) :
    toep q (cut (p + 1) (Fin.cons a x : Fin (n + 1) → ℝ)) = toep q (cut p x) := by
  have : cut (p + 1) (Fin.cons a x : Fin (n + 1) → ℝ) = Fin.cons 0 (cut p x) := by
    ext i
    --> i : Fin (n + 1)  ⊢ cut (p + 1) (Fin.cons a x) i = Fin.cons 0 (cut p x) i
    cases i using Fin.cases <;> simp [cut]
  simp [this, toep_cons]

theorem exists_shrink_cut (hq : ∀ (n : ℕ) (x : Fin n → ℝ), 0 ≤ toep q x) {k : ℕ} (hk : 0 < k) :
    ∃ C, ∀ n, ∃ u : Fin n → ℝ, ∑ i, u i ≤ C ∧
      ∀ x, k * toep q (shrink u x) ≤ ∑ p ∈ range k, toep q (cut p x) := by
  have hk' : (0 : ℝ) < k := by positivity
  set D : ℕ → ℝ := fun i => (∑ p ∈ range k, if p ≤ i then 1 else 0) / k with hD
  have h1 (i) : 0 < D i :=
    div_pos (sum_pos' (fun _ _ => by positivity) ⟨0, mem_range.2 hk, by simp⟩) hk'
  have h2 : Summable fun i => -Real.log (D i) := by
    refine summable_of_ne_finset_zero (s := range k) fun i hi => ?_
    --> i : ℕ;  hi : i ∉ range k  ⊢ -Real.log (D i) = 0
    have : D i = 1 := by
      simp only [hD]
      --> ⊢ (∑ p ∈ range k, if p ≤ i then 1 else 0) / ↑k = 1
      rw [sum_ite_of_true fun p hp => by simp only [mem_range] at hp hi; /-> p : ℕ;  hp : p < k;  hi : ¬i < k  ⊢ p ≤ i -/ omega]
      --> ⊢ (∑ x ∈ range k, 1) / ↑k = 1
      simp [hk.ne']
    simp [this]
  obtain ⟨C, hC⟩ := h2.hasSum.tendsto_sum_nat.bddAbove_range
  --> C : ℝ;  hC : C ∈ upperBounds (Set.range fun n => ∑ i ∈ range n, -Real.log (D i))
  refine ⟨C, fun n => ⟨fun i => -Real.log (D i), hC ⟨n, sum_range _⟩, fun x => ?_⟩⟩
  --> n : ℕ;  x : Fin n → ℝ
  --> ⊢ ↑k * toep q (shrink (fun i => -Real.log (D ↑i)) x) ≤ ∑ p ∈ range k, toep q (cut p x)
  have h3 : ∑ p ∈ range k, cut p x = (k : ℝ) • shrink (fun i => -Real.log (D i)) x := by
    ext i
    --> i : Fin n  ⊢ (∑ p ∈ range k, cut p x) i = (↑k • shrink (fun i => -Real.log (D ↑i)) x) i
    simp only [Finset.sum_apply, Pi.smul_apply, shrink, neg_neg, Real.exp_log (h1 _), smul_eq_mul]
    --> ⊢ ∑ c ∈ range k, cut c x i = ↑k * (D ↑i * x i)
    simp only [hD, ← mul_assoc, mul_div_cancel₀ _ hk'.ne', sum_mul, ite_mul, one_mul, zero_mul, cut]
  have h4 := toep_sum_le (hq n) hk (cut · x)
  --> h4 : toep q (∑ p ∈ range k, cut p x) ≤ ↑k * ∑ p ∈ range k, toep q (cut p x)
  rw [h3, toep_smul] at h4
  --> h4 : ↑k ^ 2 * toep q (shrink (fun i => -Real.log (D ↑i)) x) ≤ ↑k * ∑ p ∈ range k, toep q (cut p x)
  exact le_of_mul_le_mul_left (by linarith) hk'

/-- `-2 * ham`, in the variable `x = y + μ`, without its constant term. -/
def shifted (q : ℕ → ℝ) (μ κ : ℝ) : Energy := fun n x => -2 * ham q κ (x - μ • 1) + n * (κ * μ)

theorem continuous_shifted (q : ℕ → ℝ) (μ κ : ℝ) (n : ℕ) : Continuous (shifted q μ κ n) := by
  unfold shifted ham
  --> ⊢ Continuous fun x => -2 * (-toep q (x - μ • 1) / 2 - κ * ∑ i, (x - μ • 1) i) + ↑n * (κ * μ)
  fun_prop

theorem partFn_eq (q : ℕ → ℝ) (μ κ : ℝ) (n : ℕ) :
    partFn q μ κ n = Real.exp (n * (κ * μ / 2)) * mass {x | ∀ i, 0 < x i} (shifted q μ κ n) := by
  rw [partFn, mass, ← integral_const_mul,
    ← (measurePreserving_sub_right volume (μ • 1 : Fin n → ℝ)).setIntegral_preimage_emb
      (measurableEmbedding_subRight _)]
  --> ⊢ ∫ (x : Fin n → ℝ) in (fun x => x - μ • 1) ⁻¹' orth μ n, Real.exp (ham q κ (x - μ • 1)) = ∫ (a : Fin n → ℝ) in {x | ∀ (i : Fin n), 0 < x i}, Real.exp (↑n * (κ * μ / 2)) * Real.exp (-shifted q μ κ n a / 2)
  congr 1
  --> ⊢ volume.restrict ((fun x => x - μ • 1) ⁻¹' orth μ n) = volume.restrict {x | ∀ (i : Fin n), 0 < x i}
  · congr 1
    --> ⊢ (fun x => x - μ • 1) ⁻¹' orth μ n = {x | ∀ (i : Fin n), 0 < x i}
    ext x
    --> x : Fin n → ℝ  ⊢ x ∈ (fun x => x - μ • 1) ⁻¹' orth μ n ↔ x ∈ {x | ∀ (i : Fin n), 0 < x i}
    simp [orth]
  --> ⊢ (fun x => Real.exp (ham q κ (x - μ • 1))) = fun a => …
  · ext x
    --> x : Fin n → ℝ
    --> ⊢ Real.exp (ham q κ (x - μ • 1)) = Real.exp (↑n * (κ * μ / 2)) * Real.exp (-shifted q μ κ n x / 2)
    rw [← Real.exp_add, shifted]
    --> ⊢ Real.exp (ham q κ (x - μ • 1)) = Real.exp (↑n * (κ * μ / 2) + -(-2 * ham q κ (x - μ • 1) + ↑n * (κ * μ)) / 2)
    congr 1
    --> ⊢ ham q κ (x - μ • 1) = ↑n * (κ * μ / 2) + -(-2 * ham q κ (x - μ • 1) + ↑n * (κ * μ)) / 2
    ring

theorem row_defect (hq : Summable q) (μ : ℝ) {η : ℝ} (hη : 0 < η) :
    ∀ᶠ n : ℕ in atTop, ∑ i : Fin n, (μ * (∑ j : Fin n, q (Nat.dist i j) - qsum q)) ^ 2 ≤ n * η := by
  set τ : ℕ → ℝ := fun i => μ * (∑ k ∈ range i, q (k + 1) - ∑' k, q (k + 1)) with hτ
  have h1 : Tendsto (fun i => τ i ^ 2) atTop (𝓝 0) := by
    simpa using ((((summable_nat_add_iff 1).2 hq).hasSum.tendsto_sum_nat.sub_const
      (∑' k, q (k + 1))).const_mul μ).pow 2
  filter_upwards [h1.cesaro.eventually_le_const (by positivity : 0 < η / 4),
    eventually_gt_atTop 0] with n h2 hn
  --> n : ℕ;  h2 : (↑n)⁻¹ * ∑ i ∈ range n, τ i ^ 2 ≤ η / 4;  hn : 0 < n
  rw [inv_mul_le_iff₀ (by positivity), sum_range] at h2
  --> h2 : ∑ i, τ ↑i ^ 2 ≤ ↑n * (η / 4)
  calc _ ≤ ∑ i : Fin n, 2 * (τ i ^ 2 + τ i.rev ^ 2) := by
        refine sum_le_sum fun i _ => le_trans (le_of_eq ?_) add_sq_le
        --> i : Fin n;  x✝ : i ∈ univ  ⊢ (μ * (∑ j, q ((↑i).dist ↑j) - qsum q)) ^ 2 = (τ ↑i + τ ↑i.rev) ^ 2
        rw [row_sum, qsum, hτ]
        --> ⊢ (μ * (q 0 + ∑ k ∈ range ↑i, q (k + 1) + ∑ k ∈ range ↑i.rev, q (k + 1) - (q 0 + 2 * ∑' (k : ℕ), q (k + 1)))) ^ 2 = ((fun i => μ * (∑ k ∈ range i, q (k + 1) - ∑' (k : ℕ), q (k + 1))) ↑i + (fun i => μ * (∑ k ∈ range i, q (k + 1) - ∑' (k : ℕ), q (k + 1))) ↑i.rev) ^ 2
        ring
    _ ≤ _ := by
      rw [← mul_sum, sum_add_distrib, sum_rev fun i => τ i ^ 2]
      --> ⊢ 2 * (∑ x, τ ↑x ^ 2 + ∑ i, τ ↑i ^ 2) ≤ ↑n * η
      linarith

theorem shifted_close (hq : Summable q) (hc : Coercive q) (μ : ℝ) {ε : ℝ} (hε : 0 < ε) :
    ∀ᶠ n : ℕ in atTop, ∀ x, |shifted q μ (μ * qsum q) n x - toep q x| ≤ ε * toep q x + n * ε := by
  obtain ⟨c, hc, hc'⟩ := hc
  --> c : ℝ;  hc : c > 0;  hc' : ∀ (n : ℕ) (y : Fin n → ℝ), c * ∑ i, y i ^ 2 ≤ toep q y
  obtain ⟨a, ha, h1, h2⟩ : ∃ a > 0, a ≤ ε * c / 4 ∧ a ≤ ε / (μ ^ 2 + 1) :=
    ⟨_, by positivity, min_le_left _ _, min_le_right _ _⟩
  rw [le_div_iff₀ (by positivity)] at h2
  --> h2 : a * (μ ^ 2 + 1) ≤ ε
  filter_upwards [row_defect hq μ (pow_pos ha 2)] with n hn x
  --> n : ℕ;  hn : ∑ i, (μ * (∑ j, q ((↑i).dist ↑j) - qsum q)) ^ 2 ≤ ↑n * a ^ 2;  x : Fin n → ℝ
  set b : Fin n → ℝ := fun i => μ * (∑ j : Fin n, q (Nat.dist i j) - qsum q) with hb
  have h3 : shifted q μ (μ * qsum q) n x - toep q x = ∑ i, b i * (μ - 2 * x i) := by
    have : shifted q μ (μ * qsum q) n x - toep q x = -2 * μ * (x ⬝ᵥ toepMat q n *ᵥ 1) +
        μ ^ 2 * toep q (1 : Fin n → ℝ) + 2 * μ * qsum q * ∑ i, (x i - μ) +
        ∑ i : Fin n, μ * qsum q * μ := by
      simp [shifted, ham, toep_sub_smul]
      --> ⊢ -(2 * ((-(μ ^ 2 * toep q 1) + (2 * μ * x ⬝ᵥ toepMat q n *ᵥ 1 - toep q x)) / 2 - μ * qsum q * (∑ x_1, x x_1 - ↑n * μ))) + ↑n * (μ * qsum q * μ) - toep q x = -(2 * μ * x ⬝ᵥ toepMat q n *ᵥ 1) + μ ^ 2 * toep q 1 + 2 * μ * qsum q * (∑ x_1, x x_1 - ↑n * μ) + ↑n * (μ * qsum q * μ)
      ring
    rw [this, dotProduct, toep, mul_sum, mul_sum, mul_sum]
    --> ⊢ ∑ i, -2 * μ * (x i * (toepMat q n *ᵥ 1) i) + ∑ i, μ ^ 2 * ∑ j, 1 i * q ((↑i).dist ↑j) * 1 j + ∑ i, 2 * μ * qsum q * (x i - μ) + ∑ i, μ * qsum q * μ = ∑ i, b i * (μ - 2 * x i)
    simp only [← sum_add_distrib]
    --> ⊢ ∑ x_1, (-2 * μ * (x x_1 * (toepMat q n *ᵥ 1) x_1) + μ ^ 2 * ∑ j, 1 x_1 * q ((↑x_1).dist ↑j) * 1 j + 2 * μ * qsum q * (x x_1 - μ) + μ * qsum q * μ) = ∑ i, b i * (μ - 2 * x i)
    refine sum_congr rfl fun i _ => ?_
    --> i : Fin n;  x✝ : i ∈ univ
    --> ⊢ -2 * μ * (x i * (toepMat q n *ᵥ 1) i) + μ ^ 2 * ∑ j, 1 i * q ((↑i).dist ↑j) * 1 j + 2 * μ * qsum q * (x i - μ) + μ * qsum q * μ = b i * (μ - 2 * x i)
    simp [hb, mulVec, dotProduct, toepMat]
    --> ⊢ -(2 * μ * (x i * ∑ i_1, q ((↑i).dist ↑i_1))) + μ ^ 2 * ∑ i_1, q ((↑i).dist ↑i_1) + 2 * μ * qsum q * (x i - μ) + μ * qsum q * μ = μ * (∑ i_1, q ((↑i).dist ↑i_1) - qsum q) * (μ - 2 * x i)
    ring
  have h4 : a * |∑ i, b i * (μ - 2 * x i)| ≤ ∑ i, (b i ^ 2 + 4 * a ^ 2 * x i ^ 2 + (a * μ) ^ 2) := by
    grw [abs_sum_le_sum_abs, mul_sum]
    --> ⊢ ∑ i, a * |b i * (μ - 2 * x i)| ≤ ∑ i, (b i ^ 2 + 4 * a ^ 2 * x i ^ 2 + (a * μ) ^ 2)
    refine sum_le_sum fun i _ => ?_
    --> i : Fin n;  x✝ : i ∈ univ  ⊢ a * |b i * (μ - 2 * x i)| ≤ b i ^ 2 + 4 * a ^ 2 * x i ^ 2 + (a * μ) ^ 2
    rcases abs_choice (b i * (μ - 2 * x i)) with h | h <;> rw [h] <;>
      linarith [sq_nonneg (b i + a * (μ - 2 * x i)), sq_nonneg (b i - a * (μ - 2 * x i)),
        sq_nonneg (a * (μ + 2 * x i)), sq_nonneg (b i)]
  simp only [sum_add_distrib, ← mul_sum, sum_const, card_univ, Fintype.card_fin, nsmul_eq_mul] at h4
  --> h4 : a * |∑ i, b i * (μ - 2 * x i)| ≤ ∑ x, b x ^ 2 + 4 * a ^ 2 * ∑ i, x i ^ 2 + ↑n * (a * μ) ^ 2
  change ∑ i, b i ^ 2 ≤ _ at hn
  --> hn : ∑ i, b i ^ 2 ≤ ↑n * a ^ 2
  calc _ ≤ 4 * a * ∑ i, x i ^ 2 + n * (a * (μ ^ 2 + 1)) :=
        le_of_mul_le_mul_left (by rw [h3]; linarith) ha
    _ ≤ 4 * (ε * c / 4) * ∑ i, x i ^ 2 + n * ε := by gcongr
    _ ≤ _ := by nlinarith [hc' n x]

theorem quad_toep (hc : Coercive q) : Quad (@toep q) := by
  obtain ⟨c, hc, hc'⟩ := hc
  --> c : ℝ;  hc : c > 0;  hc' : ∀ (n : ℕ) (y : Fin n → ℝ), c * ∑ i, y i ^ 2 ≤ toep q y
  exact ⟨fun n x => le_trans (by positivity) (hc' n x), fun n => toep_smul q⟩

theorem dom_shifted (hq : Summable q) (hc : Coercive q) (μ : ℝ) {ε : ℝ} (hε : 0 < ε)
    (hε' : ε ≤ 1 / 2) : Dom (ε + ε) (shifted q μ (μ * qsum q)) (@toep q) ∧
      Dom (ε + ε) (@toep q) (shifted q μ (μ * qsum q)) := by
  have h := quad_toep hc
  --> h : Quad (@toep q)
  constructor
  --> ⊢ Dom (ε + ε) (shifted q μ (μ * qsum q)) (@toep q)
  · refine h.dom_of_le _ _ ?_
    --> ⊢ ∀ᶠ (n : ℕ) in atTop, ∀ (x : Fin n → ℝ), shifted q μ (μ * qsum q) n x ≤ (1 + 2 * ε) * toep q x + 2 * (↑n * ε)
    filter_upwards [shifted_close hq hc μ hε] with n hn x
    --> n : ℕ;  hn : ∀ (x : Fin n → ℝ), |shifted q μ (μ * qsum q) n x - toep q x| ≤ ε * toep q x + ↑n * ε
    --> x : Fin n → ℝ
    have : 0 ≤ n * ε := by positivity
    linarith [(abs_le.1 (hn x)).2, mul_nonneg hε.le (h.nonneg n x)]
  --> ⊢ Dom (ε + ε) (@toep q) (shifted q μ (μ * qsum q))
  · filter_upwards [shifted_close hq hc μ hε] with n hn
    --> n : ℕ;  hn : ∀ (x : Fin n → ℝ), |shifted q μ (μ * qsum q) n x - toep q x| ≤ ε * toep q x + ↑n * ε
    --> ⊢ ∃ u c, ∑ i, u i + c ≤ ↑n * (ε + ε) ∧ ∀ (x : Fin n → ℝ), toep q (shrink u x) ≤ shifted q μ (μ * qsum q) n x + 2 * c
    refine ⟨fun _ => ε, n * ε, by simp [mul_add], fun x => ?_⟩
    --> x : Fin n → ℝ  ⊢ toep q (shrink (fun x => ε) x) ≤ shifted q μ (μ * qsum q) n x + 2 * (↑n * ε)
    have h1 : Real.exp (-ε) ^ 2 ≤ 1 - ε := by
      rw [← Real.exp_nat_mul, mul_neg, Real.exp_neg, inv_le_iff_one_le_mul₀ (Real.exp_pos _)]
      --> ⊢ 1 ≤ (1 - ε) * Real.exp (↑2 * ε)
      push_cast
      --> ⊢ 1 ≤ (1 - ε) * Real.exp (2 * ε)
      nlinarith [Real.add_one_le_exp (2 * ε)]
    change toep q (Real.exp (-ε) • x) ≤ _
    --> ⊢ toep q (Real.exp (-ε) • x) ≤ shifted q μ (μ * qsum q) n x + 2 * (↑n * ε)
    rw [toep_smul]
    --> ⊢ Real.exp (-ε) ^ 2 * toep q x ≤ shifted q μ (μ * qsum q) n x + 2 * (↑n * ε)
    have : 0 ≤ n * ε := by positivity
    linarith [(abs_le.1 (hn x)).1, mul_le_mul_of_nonneg_right h1 (h.nonneg n x)]

end

end PE.RedAux

end

section -- PE.RedModel



/-! The forms `toep m.r` and `toep m.q`, in terms of the innovations. -/

namespace PE.RedAux

open MeasureTheory Finset Filter Topology Matrix Model BasicAux

noncomputable section

variable {n : ℕ} {m : Model}

/-- The state that the innovations `ξ` lead to. -/
def drive (m : Model) (ξ : Fin n → ℝ) (i : ℕ) : ℝ := lin (m.t i ^ ·) ξ

theorem drive_cons (a : ℝ) (ξ : Fin n → ℝ) :
    drive m (Fin.cons a ξ : Fin (n + 1) → ℝ) = fun i => m.t i * drive m ξ i + a := by
  ext i
  --> i : ℕ  ⊢ drive m (Fin.cons a ξ) i = m.t i * drive m ξ i + a
  rw [drive, lin_cons]
  --> ⊢ m.t i ^ 0 * a + lin (fun k => m.t i ^ (k + 1)) ξ = m.t i * drive m ξ i + a
  simp [drive, lin, pow_succ', mul_sum, mul_assoc, add_comm]

theorem lin_geom (c : ℕ → ℝ) (ξ : Fin n → ℝ) :
    lin (fun k => ∑ i ∈ range m.M, c i * m.t i ^ k) ξ = m.dot c (drive m ξ) := by
  simp only [lin, dot, drive, sum_mul, mul_sum, mul_assoc]
  --> ⊢ ∑ x, ∑ x_1 ∈ range m.M, c x_1 * (m.t x_1 ^ ↑x * ξ x) = ∑ x ∈ range m.M, ∑ i, c x * (m.t x ^ ↑i * ξ i)
  exact sum_comm

/-- The triangular matrix that takes the innovations to the sites. -/
def filt (m : Model) (n : ℕ) : Matrix (Fin n) (Fin n) ℝ := of fun i j =>
  if i ≤ j then scons m.d (fun k => ∑ l ∈ range m.M, m.g l * m.t l ^ k) (j.val - i.val) else 0

theorem filt_cons (a : ℝ) (ξ : Fin n → ℝ) : filt m (n + 1) *ᵥ Fin.cons a ξ =
    Fin.cons (m.d * a + m.dot m.g (drive m ξ)) (filt m n *ᵥ ξ) := by
  ext i
  --> i : Fin (n + 1)
  --> ⊢ (filt m (n + 1) *ᵥ Fin.cons a ξ) i = Fin.cons (m.d * a + m.dot m.g (drive m ξ)) (filt m n *ᵥ ξ) i
  cases i using Fin.cases <;> simp [mulVec, dotProduct, Fin.sum_univ_succ, filt, ← lin_geom, lin]

theorem det_filt (m : Model) (n : ℕ) : (filt m n).det = m.d ^ n := by
  rw [det_of_isUpperTriangular (M := filt m n) fun i j h => if_neg (not_le.2 h)]
  --> ⊢ ∏ i, filt m n i i = m.d ^ n
  simp [filt]

theorem det_filt_pos (h : m.Stable) (n : ℕ) : 0 < (filt m n).det :=
  det_filt m n ▸ pow_pos h.d_pos n

theorem state_filt (h : m.Stable) (ξ : Fin n → ℝ) : m.state (filt m n *ᵥ ξ) = drive m ξ := by
  induction ξ using Fin.consInduction with
  --> ⊢ m.state (filt m 0 *ᵥ Fin.elim0) = drive m Fin.elim0
  | elim0 => ext; /-> ⊢ m.state (filt m 0 *ᵥ Fin.elim0) x✝ = drive m Fin.elim0 x✝ -/ simp [state, drive, lin]
  --> a : ℝ;  ξ : Fin n✝ → ℝ;  ih : m.state (filt m n✝ *ᵥ ξ) = drive m ξ
  --> ⊢ m.state (filt m (n✝ + 1) *ᵥ Fin.cons a ξ) = drive m (Fin.cons a ξ)
  | cons a ξ ih => ext; /-> ⊢ m.state (filt m (n✝ + 1) *ᵥ Fin.cons a ξ) x✝ = drive m (Fin.cons a ξ) x✝ -/ simp [filt_cons, drive_cons, ih, step, innov, h.d_pos.ne']

def gram (m : Model) (g₁ g₂ : ℕ → ℝ) (i j : ℕ) : ℝ := g₁ i * g₂ j / (1 - m.t i * m.t j)

theorem one_step (h : m.Stable) (d₁ d₂ a : ℝ) (g₁ g₂ s : ℕ → ℝ) :
    (d₁ * a + m.dot g₁ s) * (d₂ * a + m.dot g₂ s) +
      m.form (gram m g₁ g₂) (fun i => m.t i * s i + a) (fun i => m.t i * s i + a) =
    m.form (gram m g₁ g₂) s s + m.cov0 d₁ g₁ d₂ g₂ * a ^ 2 +
      2 * a * m.dot (fun i => (g₁ i * m.mirror d₂ g₂ i + g₂ i * m.mirror d₁ g₁ i) / 2) s := by
  have h1 (d : ℝ) (g g' : ℕ → ℝ) : ∑ i ∈ range m.M, g i * m.mirror d g' i * s i =
      d * m.dot g s + ∑ i ∈ range m.M, ∑ j ∈ range m.M, gram m g g' i j * (m.t i * s i) := by
    simp only [mirror, dot, gram, mul_add, add_mul, sum_add_distrib, mul_sum, sum_mul]
    --> ⊢ ∑ x ∈ range m.M, g x * d * s x + ∑ x ∈ range m.M, ∑ i ∈ range m.M, g x * (g' i * m.t x / (1 - m.t x * m.t i)) * s x = ∑ i ∈ range m.M, d * (g i * s i) + ∑ i ∈ range m.M, ∑ j ∈ range m.M, g i * g' j / (1 - m.t i * m.t j) * (m.t i * s i)
    congr 1
    --> ⊢ ∑ x ∈ range m.M, g x * d * s x = ∑ i ∈ range m.M, d * (g i * s i)
    · exact sum_congr rfl fun i _ => by ring
    --> ⊢ ∑ x ∈ range m.M, ∑ i ∈ range m.M, g x * (g' i * m.t x / (1 - m.t x * m.t i)) * s x = ∑ i ∈ range m.M, ∑ j ∈ range m.M, g i * g' j / (1 - m.t i * m.t j) * (m.t i * s i)
    · exact sum_congr rfl fun i _ => sum_congr rfl fun j _ => by ring
  have h2 : m.form (gram m g₁ g₂) (fun i => m.t i * s i + a) (fun i => m.t i * s i + a) +
      m.dot g₁ s * m.dot g₂ s = m.form (gram m g₁ g₂) s s +
      a ^ 2 * ∑ i ∈ range m.M, ∑ j ∈ range m.M, g₁ i * g₂ j / (1 - m.t i * m.t j) +
      a * ∑ i ∈ range m.M, ∑ j ∈ range m.M, gram m g₁ g₂ i j * (m.t i * s i) +
      a * ∑ i ∈ range m.M, ∑ j ∈ range m.M, gram m g₂ g₁ i j * (m.t i * s i) := by
    rw [sum_comm (f := fun i j => gram m g₂ g₁ i j * _), dot, dot, sum_mul_sum]
    --> ⊢ … + ∑ i ∈ range m.M, ∑ j ∈ range m.M, g₁ i * s i * (g₂ j * s j) = … + a * ∑ y ∈ range m.M, ∑ x ∈ range m.M, gram m g₂ g₁ x y * (m.t x * s x)
    simp only [form, gram, mul_sum, ← sum_add_distrib]
    refine sum_congr rfl fun i hi => sum_congr rfl fun j hj => ?_
    --> i : ℕ;  hi : i ∈ range m.M;  j : ℕ;  hj : j ∈ range m.M
    --> ⊢ (m.t i * s i + a) * (g₁ i * g₂ j / (1 - m.t i * m.t j)) * (m.t j * s j + a) + g₁ i * s i * (g₂ j * s j) = s i * (g₁ i * g₂ j / (1 - m.t i * m.t j)) * s j + a ^ 2 * (g₁ i * g₂ j / (1 - m.t i * m.t j)) + a * (g₁ i * g₂ j / (1 - m.t i * m.t j) * (m.t i * s i)) + a * (g₂ j * g₁ i / (1 - m.t j * m.t i) * (m.t j * s j))
    rw [mem_range] at hi hj
    --> hi : i < m.M;  hj : j < m.M
    have : 1 - m.t i * m.t j ≠ 0 := by
      nlinarith [h.t_nonneg i hi, h.t_lt_one i hi, h.t_lt_one j hj]
    rw [mul_comm (m.t j) (m.t i)]
    --> ⊢ … = … + a * (g₂ j * g₁ i / (1 - m.t i * m.t j) * (m.t j * s j))
    field_simp
    --> ⊢ g₁ i * g₂ j * ((m.t i * s i + a) * (m.t j * s j + a) + s i * (1 - m.t i * m.t j) * s j) = g₁ i * g₂ j * (s i * s j + a ^ 2 + m.t i * s i * a + a * m.t j * s j)
    ring
  have h3 : m.dot (fun i => (g₁ i * m.mirror d₂ g₂ i + g₂ i * m.mirror d₁ g₁ i) / 2) s =
      (∑ i ∈ range m.M, g₁ i * m.mirror d₂ g₂ i * s i +
        ∑ i ∈ range m.M, g₂ i * m.mirror d₁ g₁ i * s i) / 2 := by
    rw [← sum_add_distrib, sum_div]
    --> ⊢ … = ∑ i ∈ range m.M, (g₁ i * m.mirror d₂ g₂ i * s i + g₂ i * m.mirror d₁ g₁ i * s i) / 2
    exact sum_congr rfl fun i _ => by ring
  rw [h3, h1, h1, cov0]
  --> ⊢ … = m.form (gram m g₁ g₂) s s + (d₁ * d₂ + ∑ i ∈ range m.M, ∑ j ∈ range m.M, g₁ i * g₂ j / (1 - m.t i * m.t j)) * a ^ 2 + 2 * a * ((d₂ * m.dot g₁ s + ∑ i ∈ range m.M, ∑ j ∈ range m.M, gram m g₁ g₂ i j * (m.t i * s i) + (d₁ * m.dot g₂ s + ∑ i ∈ range m.M, ∑ j ∈ range m.M, gram m g₂ g₁ i j * (m.t i * s i))) / 2)
  linarith

/-- The symmetrised cross-covariance of the outputs `d₁ * ξ + g₁ ⬝ s` and `d₂ * ξ + g₂ ⬝ s`. -/
def cross (m : Model) (d₁ : ℝ) (g₁ : ℕ → ℝ) (d₂ : ℝ) (g₂ : ℕ → ℝ) : ℕ → ℝ :=
  scons (m.cov0 d₁ g₁ d₂ g₂) fun k =>
    ∑ i ∈ range m.M, (g₁ i * m.mirror d₂ g₂ i + g₂ i * m.mirror d₁ g₁ i) / 2 * m.t i ^ k

theorem toep_cross_cons (h : m.Stable) (d₁ d₂ a : ℝ) (g₁ g₂ : ℕ → ℝ) (ξ : Fin n → ℝ) :
    toep (cross m d₁ g₁ d₂ g₂) (Fin.cons a ξ : Fin (n + 1) → ℝ) =
      (d₁ * a + m.dot g₁ (drive m ξ)) * (d₂ * a + m.dot g₂ (drive m ξ)) +
      m.form (gram m g₁ g₂) (drive m (Fin.cons a ξ)) (drive m (Fin.cons a ξ)) -
      m.form (gram m g₁ g₂) (drive m ξ) (drive m ξ) + toep (cross m d₁ g₁ d₂ g₂) ξ := by
  rw [toep_cons, drive_cons, one_step h]
  --> ⊢ cross m d₁ g₁ d₂ g₂ 0 * a ^ 2 + 2 * a * lin (fun k => cross m d₁ g₁ d₂ g₂ (k + 1)) ξ + toep (cross m d₁ g₁ d₂ g₂) ξ = … + m.cov0 d₁ g₁ d₂ g₂ * a ^ 2 + 2 * a * m.dot (fun i => (g₁ i * m.mirror d₂ g₂ i + g₂ i * m.mirror d₁ g₁ i) / 2) (drive m ξ) - m.form (gram m g₁ g₂) (drive m ξ) (drive m ξ) + toep (cross m d₁ g₁ d₂ g₂) ξ
  simp only [cross, scons_zero, scons_succ, lin_geom]
  ring

theorem toep_r (h : m.Stable) (ξ : Fin n → ℝ) :
    toep m.r ξ = nsq (filt m n *ᵥ ξ) + m.form (gram m m.g m.g) (drive m ξ) (drive m ξ) := by
  rw [show m.r = cross m m.d m.g m.d m.g by simp [r, cross]]
  --> ⊢ toep (cross m m.d m.g m.d m.g) ξ = nsq (filt m n *ᵥ ξ) + m.form (gram m m.g m.g) (drive m ξ) (drive m ξ)
  induction ξ using Fin.consInduction with
  --> ⊢ toep (cross m m.d m.g m.d m.g) Fin.elim0 = nsq (filt m 0 *ᵥ Fin.elim0) + m.form (gram m m.g m.g) (drive m Fin.elim0) (drive m Fin.elim0)
  | elim0 => simp [toep, nsq, form, drive, lin]
  --> a : ℝ;  ξ : Fin n✝ → ℝ
  --> ih : toep (cross m m.d m.g m.d m.g) ξ = nsq (filt m n✝ *ᵥ ξ) + m.form (gram m m.g m.g) (drive m ξ) (drive m ξ)
  --> ⊢ toep (cross m m.d m.g m.d m.g) (Fin.cons a ξ) = nsq (filt m (n✝ + 1) *ᵥ Fin.cons a ξ) + m.form (gram m m.g m.g) (drive m (Fin.cons a ξ)) (drive m (Fin.cons a ξ))
  | cons a ξ ih => rw [toep_cross_cons h, ih, filt_cons, nsq_cons]; /-> ⊢ (m.d * a + m.dot m.g (drive m ξ)) * (m.d * a + m.dot m.g (drive m ξ)) + … - m.form (gram m m.g m.g) (drive m ξ) (drive m ξ) + (nsq (filt m n✝ *ᵥ ξ) + m.form (gram m m.g m.g) (drive m ξ) (drive m ξ)) = (m.d * a + m.dot m.g (drive m ξ)) ^ 2 + nsq (filt m n✝ *ᵥ ξ) + m.form (gram m m.g m.g) (drive m (Fin.cons a ξ)) (drive m (Fin.cons a ξ)) -/ ring

theorem toep_cross (h : m.Stable) (ξ : Fin n → ℝ) : toep (cross m m.d m.g (m.q0 * m.d) m.g') ξ =
    toep m.q (filt m n *ᵥ ξ) + m.form (gram m m.g m.g') (drive m ξ) (drive m ξ) := by
  have this (s : ℕ → ℝ) : m.dot m.g' s = m.q0 * m.dot m.g s - 2 * m.dot m.C s := by
    simp [dot, g', sub_mul, mul_sum, mul_assoc]
  induction ξ using Fin.consInduction with
  --> ⊢ toep (cross m m.d m.g (m.q0 * m.d) m.g') Fin.elim0 = toep m.q (filt m 0 *ᵥ Fin.elim0) + m.form (gram m m.g m.g') (drive m Fin.elim0) (drive m Fin.elim0)
  | elim0 => simp [toep, form, drive, lin]
  | cons a ξ ih =>
    --> a : ℝ;  ξ : Fin n✝ → ℝ
    --> ih : toep (cross m m.d m.g (m.q0 * m.d) m.g') ξ = toep m.q (filt m n✝ *ᵥ ξ) + m.form (gram m m.g m.g') (drive m ξ) (drive m ξ)
    --> ⊢ toep (cross m m.d m.g (m.q0 * m.d) m.g') (Fin.cons a ξ) = toep m.q (filt m (n✝ + 1) *ᵥ Fin.cons a ξ) + m.form (gram m m.g m.g') (drive m (Fin.cons a ξ)) (drive m (Fin.cons a ξ))
    rw [toep_cross_cons h, ih, filt_cons, toep_q_cons, state_filt h, supply, this]
    ring

theorem gram_nonneg (h : m.Stable) (g s : ℕ → ℝ) : 0 ≤ m.form (gram m g g) s s := by
  refine HasSum.nonneg (fun k : ℕ => mul_self_nonneg (∑ i ∈ range m.M, s i * g i * m.t i ^ k))
    (L := .unconditional ℕ) ?_
  --> ⊢ HasSum (fun k => (∑ i ∈ range m.M, s i * g i * m.t i ^ k) * ∑ i ∈ range m.M, s i * g i * m.t i ^ k) (m.form (gram m g g) s s)
  simp only [sum_mul_sum]
  --> ⊢ HasSum (fun k => ∑ i ∈ range m.M, ∑ j ∈ range m.M, s i * g i * m.t i ^ k * (s j * g j * m.t j ^ k)) (m.form (gram m g g) s s)
  refine hasSum_sum fun i hi => hasSum_sum fun j hj => ?_
  --> i : ℕ;  hi : i ∈ range m.M;  j : ℕ;  hj : j ∈ range m.M
  --> ⊢ HasSum (fun k => s i * g i * m.t i ^ k * (s j * g j * m.t j ^ k)) (s i * gram m g g i j * s j)
  rw [mem_range] at hi hj
  --> hi : i < m.M;  hj : j < m.M
  have := (hasSum_geometric_of_lt_one (mul_nonneg (h.t_nonneg i hi) (h.t_nonneg j hj))
    (by nlinarith [h.t_nonneg i hi, h.t_lt_one i hi, h.t_lt_one j hj])).mul_left
      (s i * g i * s j * g j)
  --> this : HasSum (fun i_1 => s i * g i * s j * g j * (m.t i * m.t j) ^ i_1) (s i * g i * s j * g j * (1 - m.t i * m.t j)⁻¹)
  rw [show s i * gram m g g i j * s j = s i * g i * s j * g j * (1 - m.t i * m.t j)⁻¹ by
    rw [gram]; /-> ⊢ s i * (g i * g j / (1 - m.t i * m.t j)) * s j = s i * g i * s j * g j * (1 - m.t i * m.t j)⁻¹ -/ ring]
  --> ⊢ HasSum … (s i * g i * s j * g j * (1 - m.t i * m.t j)⁻¹)
  exact this.congr_fun fun k => by ring

theorem toep_q_close (h : m.Stable) {ε : ℝ} (hi : m.invErr ≤ ε) (ξ : Fin n → ℝ) :
    |toep m.q (filt m n *ᵥ ξ) + m.form (gram m m.g m.g') (drive m ξ) (drive m ξ) - nsq ξ| ≤
      2 * ε * nsq ξ := by
  nth_rw 1 [← toep_cross h, ← toep_delta, ← toep_sub_kernel]
  --> ⊢ |toep (fun k => cross m m.d m.g (m.q0 * m.d) m.g' k - scons 1 0 k) ξ| ≤ 2 * ε * nsq ξ
  refine abs_toep_le (fun K => le_trans ?_ hi) ξ
  --> K : ℕ  ⊢ ∑ k ∈ range (K + 1), |cross m m.d m.g (m.q0 * m.d) m.g' k - scons 1 0 k| ≤ m.invErr
  rw [sum_range_succ', add_comm]
  --> ⊢ |cross m m.d m.g (m.q0 * m.d) m.g' 0 - scons 1 0 0| + ∑ k ∈ range K, |cross m m.d m.g (m.q0 * m.d) m.g' (k + 1) - scons 1 0 (k + 1)| ≤ m.invErr
  refine add_le_add le_rfl ?_
  --> ⊢ … ≤ ∑ i ∈ range m.M, |m.g i * m.mirror (m.q0 * m.d) m.g' i + m.g' i * m.mirror m.d m.g i| / (1 - m.t i)
  simp only [cross, scons_succ, Pi.zero_apply, sub_zero]
  --> ⊢ ∑ x ∈ range K, |∑ i ∈ range m.M, (… + m.g' i * m.mirror m.d m.g i) / 2 * m.t i ^ x| ≤ ∑ i ∈ range m.M, |m.g i * m.mirror (m.q0 * m.d) m.g' i + m.g' i * m.mirror m.d m.g i| / (1 - m.t i)
  refine (sum_le_sum fun k _ => abs_sum_le_sum_abs _ _).trans ?_
  --> ⊢ ∑ i ∈ range K, ∑ i_1 ∈ range m.M, |(m.g i_1 * m.mirror (m.q0 * m.d) m.g' i_1 + m.g' i_1 * m.mirror m.d m.g i_1) / 2 * m.t i_1 ^ i| ≤ …
  rw [sum_comm]
  --> ⊢ ∑ y ∈ range m.M, ∑ x ∈ range K, |(m.g y * m.mirror (m.q0 * m.d) m.g' y + m.g' y * m.mirror m.d m.g y) / 2 * m.t y ^ x| ≤ …
  refine sum_le_sum fun i hi => ?_
  --> i : ℕ;  hi : i ∈ range m.M
  --> ⊢ ∑ x ∈ range K, |(… + m.g' i * m.mirror m.d m.g i) / 2 * m.t i ^ x| ≤ |m.g i * m.mirror (m.q0 * m.d) m.g' i + m.g' i * m.mirror m.d m.g i| / (1 - m.t i)
  have h0 := h.t_nonneg i (mem_range.1 hi)
  --> h0 : 0 ≤ m.t i
  have h1 := h.t_lt_one i (mem_range.1 hi)
  --> h1 : m.t i < 1
  simp only [abs_mul, abs_pow, abs_of_nonneg h0, ← mul_sum, abs_div, abs_two]
  --> ⊢ … / 2 * ∑ i_1 ∈ range K, m.t i ^ i_1 ≤ |m.g i * m.mirror (m.q0 * m.d) m.g' i + m.g' i * m.mirror m.d m.g i| / (1 - m.t i)
  exact mul_le_mul (half_le_self (abs_nonneg _)) (sum_le_hasSum _ (fun _ _ => by positivity)
    (hasSum_geometric_of_lt_one h0 h1)) (by positivity) (abs_nonneg _)

theorem toep_q_ge (h : m.Stable) {ε : ℝ} (hi : m.invErr ≤ ε) (hε : 2 * ε ≤ 1) (ξ : Fin n → ℝ) :
    (1 - 2 * ε) * nsq ξ ≤ toep m.q (filt m n *ᵥ ξ) := by
  have h1 (k : ℕ) : (1 - 2 * ε) * nsq ξ - toep m.q (filt m n *ᵥ ξ) ≤
      m.form (gram m m.g m.g') (relax m (drive m ξ) k) (relax m (drive m ξ) k) := by
    induction k generalizing n with
    | zero =>
      --> ⊢ … ≤ m.form (gram m m.g m.g') (relax m (drive m ξ) 0) (relax m (drive m ξ) 0)
      rw [relax, Function.iterate_zero, id]
      --> ⊢ (1 - 2 * ε) * nsq ξ - toep m.q (filt m n *ᵥ ξ) ≤ m.form (gram m m.g m.g') (drive m ξ) (drive m ξ)
      linarith [(abs_le.1 (toep_q_close h hi ξ)).1]
    | succ k ih =>
      --> ih : ∀ {n : ℕ} (ξ : Fin n → ℝ), (1 - 2 * ε) * nsq ξ - toep m.q (filt m n *ᵥ ξ) ≤ m.form (gram m m.g m.g') (relax m (drive m ξ) k) (relax m (drive m ξ) k)
      --> ⊢ … ≤ m.form (gram m m.g m.g') (relax m (drive m ξ) (k + 1)) (relax m (drive m ξ) (k + 1))
      have h2 : filt m (n + 1) *ᵥ Fin.cons (m.innov (drive m ξ) 0) ξ =
          Fin.cons 0 (filt m n *ᵥ ξ) := by
        rw [filt_cons, innov, mul_div_cancel₀ _ h.d_pos.ne', sub_add_cancel]
      have h3 := ih (Fin.cons (m.innov (drive m ξ) 0) ξ)
      --> h3 : (1 - 2 * ε) * nsq (Fin.cons (m.innov (drive m ξ) 0) ξ) - toep m.q (filt m (n + 1) *ᵥ Fin.cons (m.innov (drive m ξ) 0) ξ) ≤ m.form (gram m m.g m.g') (relax m (drive m (Fin.cons (m.innov (drive m ξ) 0) ξ)) k) (relax m (drive m (Fin.cons (m.innov (drive m ξ) 0) ξ)) k)
      rw [← state_filt h (Fin.cons _ _), h2, state_cons, toep_q_cons, state_filt h, ← relax_succ,
        nsq_cons, supply] at h3
      --> h3 : (1 - 2 * ε) * (m.innov (drive m ξ) 0 ^ 2 + nsq ξ) - (m.q0 * 0 ^ 2 - 2 * 0 * m.dot m.C (drive m ξ) + toep m.q (filt m n *ᵥ ξ)) ≤ m.form (gram m m.g m.g') (relax m (drive m ξ) (k + 1)) (relax m (drive m ξ) (k + 1))
      linarith [mul_nonneg (sub_nonneg.2 hε) (sq_nonneg (m.innov (drive m ξ) 0))]
  have h2 (i) (hi : i ∈ range m.M) := (summable_relax h (drive m ξ) hi).tendsto_atTop_zero
  --> h2 : ∀ i ∈ range m.M, Tendsto (fun k => relax m (drive m ξ) k i) atTop (𝓝 0)
  simpa using ge_of_tendsto' (tendsto_finsetSum _ fun i hi => tendsto_finsetSum _ fun j hj =>
    ((h2 i hi).mul_const (gram m m.g m.g' i j)).mul (h2 j hj)) h1

/-- The sum over all times of the square of the `i`-th coordinate of the state. -/
def hist (m : Model) (i : ℕ) : {n : ℕ} → (Fin n → ℝ) → ℝ
  | 0, _ => 0
  | _ + 1, ξ => drive m ξ i ^ 2 + hist m i (Fin.tail ξ)

theorem hist_nonneg (i : ℕ) (ξ : Fin n → ℝ) : 0 ≤ hist m i ξ := by
  induction n with
  --> ξ : Fin 0 → ℝ
  | zero => rfl
  --> ih : ∀ (ξ : Fin n → ℝ), 0 ≤ hist m i ξ;  ξ : Fin (n + 1) → ℝ
  | succ n ih => exact add_nonneg (sq_nonneg _) (ih _)

theorem hist_le (h : m.Stable) {i : ℕ} (hi : i < m.M) (ξ : Fin n → ℝ) :
    hist m i ξ ≤ ((1 - m.t i) ^ 2)⁻¹ * nsq ξ := by
  have h0 := h.t_nonneg i hi
  --> h0 : 0 ≤ m.t i
  have h1 := sub_pos.2 (h.t_lt_one i hi)
  --> h1 : 0 < 1 - m.t i
  have : (1 - m.t i) ^ 2 * hist m i ξ + m.t i * (1 - m.t i) * drive m ξ i ^ 2 ≤ nsq ξ := by
    induction ξ using Fin.consInduction with
    --> ⊢ (1 - m.t i) ^ 2 * hist m i Fin.elim0 + m.t i * (1 - m.t i) * drive m Fin.elim0 i ^ 2 ≤ nsq Fin.elim0
    | elim0 => simp [hist, nsq, drive, lin]
    | cons a ξ ih =>
      --> a : ℝ;  ξ : Fin n✝ → ℝ
      --> ih : (1 - m.t i) ^ 2 * hist m i ξ + m.t i * (1 - m.t i) * drive m ξ i ^ 2 ≤ nsq ξ
      --> ⊢ (1 - m.t i) ^ 2 * hist m i (Fin.cons a ξ) + m.t i * (1 - m.t i) * drive m (Fin.cons a ξ) i ^ 2 ≤ nsq (Fin.cons a ξ)
      simp only [hist, Fin.tail_cons, drive_cons, nsq_cons]
      --> ⊢ (1 - m.t i) ^ 2 * ((m.t i * drive m ξ i + a) ^ 2 + hist m i ξ) + m.t i * (1 - m.t i) * (m.t i * drive m ξ i + a) ^ 2 ≤ a ^ 2 + nsq ξ
      linarith [mul_nonneg h0 (sq_nonneg ((1 - m.t i) * drive m ξ i - a))]
  rw [le_inv_mul_iff₀ (by positivity)]
  --> ⊢ (1 - m.t i) ^ 2 * hist m i ξ ≤ nsq ξ
  exact le_of_add_le_of_nonneg_left this (by positivity)

theorem sum_cut_le (h : m.Stable) {q : ℕ → ℝ} (hq : ∀ (n : ℕ) (x : Fin n → ℝ), 0 ≤ toep q x)
    {Φ : (n : ℕ) → (Fin n → ℝ) → Fin n → ℝ} {G : Energy} {P : ℕ → ℕ → ℝ}
    (hΦ : ∀ n a x, ∃ b, Φ (n + 1) (Fin.cons a x) = Fin.cons b (Φ n x))
    (hG : ∀ n x, 0 ≤ G n x) (hG' : ∀ n a x, G n x ≤ G (n + 1) (Fin.cons a x))
    (h1 : ∀ n ξ, toep q (Φ n ξ) ≤ G n ξ + m.form P (drive m ξ) (drive m ξ)) :
    ∃ C ≥ 0, ∀ (k n : ℕ) ξ, ∑ p ∈ range k, toep q (cut p (Φ n ξ)) ≤ k * G n ξ + C * nsq ξ := by
  obtain ⟨B, hB, hB'⟩ := form_le m P
  --> B : ℝ;  hB : B ≥ 0;  hB' : ∀ (s : ℕ → ℝ), m.form P s s ≤ B * m.dot s s
  refine ⟨B * ∑ i ∈ range m.M, ((1 - m.t i) ^ 2)⁻¹, by positivity, fun k n ξ => ?_⟩
  --> k n : ℕ;  ξ : Fin n → ℝ
  --> ⊢ ∑ p ∈ range k, toep q (cut p (Φ n ξ)) ≤ ↑k * G n ξ + (B * ∑ i ∈ range m.M, ((1 - m.t i) ^ 2)⁻¹) * nsq ξ
  trans k * G n ξ + B * ∑ i ∈ range m.M, hist m i ξ
  --> ⊢ ∑ p ∈ range k, toep q (cut p (Φ n ξ)) ≤ ↑k * G n ξ + B * ∑ i ∈ range m.M, hist m i ξ
  · induction ξ using Fin.consInduction generalizing k with
    --> ⊢ ∑ p ∈ range k, toep q (cut p (Φ 0 Fin.elim0)) ≤ ↑k * G 0 Fin.elim0 + B * ∑ i ∈ range m.M, hist m i Fin.elim0
    | elim0 => simpa [toep, hist] using mul_nonneg k.cast_nonneg (hG _ _)
    | cons a ξ ih =>
      --> a : ℝ;  ξ : Fin n✝ → ℝ
      --> ih : ∀ (k : ℕ), ∑ p ∈ range k, toep q (cut p (Φ n✝ ξ)) ≤ ↑k * G n✝ ξ + B * ∑ i ∈ range m.M, hist m i ξ
      --> ⊢ ∑ p ∈ range k, toep q (cut p (Φ (n✝ + 1) (Fin.cons a ξ))) ≤ ↑k * G (n✝ + 1) (Fin.cons a ξ) + B * ∑ i ∈ range m.M, hist m i (Fin.cons a ξ)
      cases k with
      --> ⊢ ∑ p ∈ range 0, … ≤ ↑0 * G (n✝ + 1) (Fin.cons a ξ) + …
      | zero => simpa using mul_nonneg hB (sum_nonneg fun i _ => hist_nonneg i _)
      | succ k =>
        --> ⊢ ∑ p ∈ range (k + 1), … ≤ ↑(k + 1) * G (n✝ + 1) (Fin.cons a ξ) + …
        obtain ⟨b, hb⟩ := hΦ _ a ξ
        --> b : ℝ;  hb : Φ (n✝ + 1) (Fin.cons a ξ) = Fin.cons b (Φ n✝ ξ)
        have h2 := h1 _ (Fin.cons a ξ)
        --> h2 : toep q (Φ (n✝ + 1) (Fin.cons a ξ)) ≤ G (n✝ + 1) (Fin.cons a ξ) + m.form P (drive m (Fin.cons a ξ)) (drive m (Fin.cons a ξ))
        have h3 := hB' (drive m (Fin.cons a ξ))
        --> h3 : m.form P (drive m (Fin.cons a ξ)) (drive m (Fin.cons a ξ)) ≤ B * m.dot (drive m (Fin.cons a ξ)) (drive m (Fin.cons a ξ))
        simp only [sum_range_succ', hb, toep_cut_succ, cut_zero, hist, Fin.tail_cons,
          sum_add_distrib, dot, sq, Nat.cast_succ] at h2 h3 ⊢
        --> h3 : … ≤ B * ∑ i ∈ range m.M, drive m (Fin.cons a ξ) i * drive m (Fin.cons a ξ) i
        --> h2 : toep q (Fin.cons b (Φ n✝ ξ)) ≤ …
        --> ⊢ ∑ x ∈ range k, toep q (cut x (Φ n✝ ξ)) + toep q (Fin.cons b (Φ n✝ ξ)) ≤ (↑k + 1) * G (n✝ + 1) (Fin.cons a ξ) + B * (∑ x ∈ range m.M, drive m (Fin.cons a ξ) x * drive m (Fin.cons a ξ) x + ∑ x ∈ range m.M, hist m x ξ)
        linarith [ih k, mul_le_mul_of_nonneg_left (hG' _ a ξ) k.cast_nonneg]
  --> ⊢ ↑k * G n ξ + B * ∑ i ∈ range m.M, hist m i ξ ≤ ↑k * G n ξ + (B * ∑ i ∈ range m.M, ((1 - m.t i) ^ 2)⁻¹) * nsq ξ
  · rw [mul_assoc, sum_mul]
    --> ⊢ ↑k * G n ξ + B * ∑ i ∈ range m.M, hist m i ξ ≤ ↑k * G n ξ + B * ∑ i ∈ range m.M, ((1 - m.t i) ^ 2)⁻¹ * nsq ξ
    gcongr with i hi
    --> i : ℕ;  hi : i ∈ range m.M  ⊢ hist m i ξ ≤ ((1 - m.t i) ^ 2)⁻¹ * nsq ξ
    exact hist_le h (mem_range.1 hi) ξ

/-- The filter has a bounded inverse. -/
theorem nsq_le_filt (h : m.Stable) :
    ∃ A ≥ 0, ∀ (n : ℕ) (ξ : Fin n → ℝ), nsq ξ ≤ A * nsq (filt m n *ᵥ ξ) := by
  obtain ⟨N, hN, e, he, hp⟩ := h.passive
  --> N : ℕ → ℕ → ℝ;  hN : ∀ (s : ℕ → ℝ), 0 ≤ m.form N s s;  e : ℝ;  he : e > 0
  --> hp : ∀ (s : ℕ → ℝ) (x : ℝ), m.form N (m.step s x) (m.step s x) + e * (m.dot s s + x ^ 2) ≤ m.form N s s + m.supply s x
  have hg := dot_self_nonneg m m.g
  --> hg : 0 ≤ m.dot m.g m.g
  have hd := h.d_pos
  --> hd : 0 < m.d
  refine ⟨2 * (1 + m.dot m.g m.g) * (2 * ∑' k, |m.q k|) / (e * m.d ^ 2), by positivity,
    fun n ξ => ?_⟩
  --> n : ℕ;  ξ : Fin n → ℝ
  --> ⊢ nsq ξ ≤ 2 * (1 + m.dot m.g m.g) * (2 * ∑' (k : ℕ), |m.q k|) / (e * m.d ^ 2) * nsq (filt m n *ᵥ ξ)
  have h1 : nsq ξ * (e * m.d ^ 2) ≤ 2 * (1 + m.dot m.g m.g) * (toep m.q (filt m n *ᵥ ξ) -
      m.form N (m.state (filt m n *ᵥ ξ)) (m.state (filt m n *ᵥ ξ))) := by
    induction ξ using Fin.consInduction with
    --> ⊢ nsq Fin.elim0 * (e * m.d ^ 2) ≤ 2 * (1 + m.dot m.g m.g) * (toep m.q (filt m 0 *ᵥ Fin.elim0) - m.form N (m.state (filt m 0 *ᵥ Fin.elim0)) (m.state (filt m 0 *ᵥ Fin.elim0)))
    | elim0 => simp [toep, nsq, state, form]
    | cons a ξ ih =>
      --> a : ℝ;  ξ : Fin n✝ → ℝ
      --> ih : nsq ξ * (e * m.d ^ 2) ≤ 2 * (1 + m.dot m.g m.g) * (toep m.q (filt m n✝ *ᵥ ξ) - m.form N (m.state (filt m n✝ *ᵥ ξ)) (m.state (filt m n✝ *ᵥ ξ)))
      --> ⊢ nsq (Fin.cons a ξ) * (e * m.d ^ 2) ≤ 2 * (1 + m.dot m.g m.g) * (toep m.q (filt m (n✝ + 1) *ᵥ Fin.cons a ξ) - m.form N (m.state (filt m (n✝ + 1) *ᵥ Fin.cons a ξ)) (m.state (filt m (n✝ + 1) *ᵥ Fin.cons a ξ)))
      simp only [filt_cons, nsq_cons, toep_q_cons, state_cons, state_filt h] at ih ⊢
      --> ih : nsq ξ * (e * m.d ^ 2) ≤ 2 * (1 + m.dot m.g m.g) * (toep m.q (filt m n✝ *ᵥ ξ) - m.form N (drive m ξ) (drive m ξ))
      --> ⊢ (a ^ 2 + nsq ξ) * (e * m.d ^ 2) ≤ 2 * (1 + m.dot m.g m.g) * (m.supply (drive m ξ) (m.d * a + m.dot m.g (drive m ξ)) + toep m.q (filt m n✝ *ᵥ ξ) - m.form N (m.step (drive m ξ) (m.d * a + m.dot m.g (drive m ξ))) (m.step (drive m ξ) (m.d * a + m.dot m.g (drive m ξ))))
      generalize drive m ξ = s at ih ⊢
      --> s : ℕ → ℝ
      --> ih : nsq ξ * (e * m.d ^ 2) ≤ 2 * (1 + m.dot m.g m.g) * (toep m.q (filt m n✝ *ᵥ ξ) - m.form N s s)
      --> ⊢ (a ^ 2 + nsq ξ) * (e * m.d ^ 2) ≤ 2 * (1 + m.dot m.g m.g) * (m.supply s (m.d * a + m.dot m.g s) + toep m.q (filt m n✝ *ᵥ ξ) - m.form N (m.step s (m.d * a + m.dot m.g s)) (m.step s (m.d * a + m.dot m.g s)))
      have h2 : m.dot m.g s ^ 2 ≤ m.dot m.g m.g * m.dot s s := by
        simpa only [dot, sq] using sum_mul_sq_le_sq_mul_sq (range m.M) m.g s
      have h3 : (m.d * a) ^ 2 ≤
          2 * (1 + m.dot m.g m.g) * (m.dot s s + (m.d * a + m.dot m.g s) ^ 2) := by
        linarith [dot_self_nonneg m s, mul_nonneg hg (sq_nonneg (m.d * a + m.dot m.g s)),
          sq_nonneg (m.d * a + 2 * m.dot m.g s)]
      linarith [mul_le_mul_of_nonneg_left h3 he.le, mul_le_mul_of_nonneg_left
        (hp s (m.d * a + m.dot m.g s)) (by positivity : 0 ≤ 2 * (1 + m.dot m.g m.g))]
  have h2 := abs_toep_le (q := m.q)
    (fun K => h.summable.abs.sum_le_tsum _ fun _ _ => abs_nonneg _) (filt m n *ᵥ ξ)
  --> h2 : |toep m.q (filt m n *ᵥ ξ)| ≤ (2 * ∑' (i : ℕ), |m.q i|) * nsq (filt m n *ᵥ ξ)
  rw [div_mul_eq_mul_div, le_div_iff₀ (by positivity), mul_assoc]
  --> ⊢ nsq ξ * (e * m.d ^ 2) ≤ 2 * (1 + m.dot m.g m.g) * ((2 * ∑' (k : ℕ), |m.q k|) * nsq (filt m n *ᵥ ξ))
  refine h1.trans (mul_le_mul_of_nonneg_left ?_ (by positivity))
  --> ⊢ toep m.q (filt m n *ᵥ ξ) - m.form N (m.state (filt m n *ᵥ ξ)) (m.state (filt m n *ᵥ ξ)) ≤ (2 * ∑' (k : ℕ), |m.q k|) * nsq (filt m n *ᵥ ξ)
  linarith [(abs_le.1 h2).2, hN (m.state (filt m n *ᵥ ξ))]

/-- The sum of the squares of the innovations of `x`. -/
def white (m : Model) : Energy := fun n x => nsq ((filt m n)⁻¹ *ᵥ x)

theorem white_filt (h : m.Stable) (ξ : Fin n → ℝ) : white m n (filt m n *ᵥ ξ) = nsq ξ := by
  rw [white, mulVec_mulVec, nonsing_inv_mul _ (det_filt_pos h n).ne'.isUnit, one_mulVec]

theorem filt_surjective (h : m.Stable) (x : Fin n → ℝ) : ∃ ξ, filt m n *ᵥ ξ = x :=
  ⟨(filt m n)⁻¹ *ᵥ x, by rw [mulVec_mulVec, mul_nonsing_inv _ (det_filt_pos h n).ne'.isUnit,
    one_mulVec]⟩

theorem quad_white (m : Model) : Quad (white m) :=
  ⟨fun _ _ => nsq_nonneg _, fun n a x => by simp [white, mulVec_smul, nsq_smul]⟩

theorem continuous_white (m : Model) (n : ℕ) : Continuous (white m n) := by
  unfold white nsq mulVec dotProduct
  --> ⊢ Continuous fun x => ∑ i, (have i := i; ∑ i_1, (fun j => (filt m n)⁻¹ i j) i_1 * x i_1) ^ 2
  fun_prop

theorem mass_white (h : m.Stable) (n : ℕ) :
    mass Set.univ (white m n) = (√(2 * Real.pi) * m.d) ^ n := by
  have h0 := continuous_white m n
  --> h0 : Continuous (white m n)
  have := integral_comp_mulVec (det_filt_pos h n) (f := fun x => Real.exp (-white m n x / 2))
    (by fun_prop)
  --> this : ∫ (x : Fin n → ℝ), Real.exp (-white m n (filt m n *ᵥ x) / 2) = (filt m n).det⁻¹ * ∫ (x : Fin n → ℝ), Real.exp (-white m n x / 2)
  simp only [white_filt h, integral_nsq, det_filt] at this
  --> this : √(2 * Real.pi) ^ n = (m.d ^ n)⁻¹ * ∫ (x : Fin n → ℝ), Real.exp (-white m n x / 2)
  have hd := h.d_pos
  --> hd : 0 < m.d
  rw [mul_pow, this, mass, Measure.restrict_univ]
  --> ⊢ ∫ (x : Fin n → ℝ), Real.exp (-white m n x / 2) = ((m.d ^ n)⁻¹ * ∫ (x : Fin n → ℝ), Real.exp (-white m n x / 2)) * m.d ^ n
  field_simp

theorem dom_white_q (h : m.Stable) {ε : ℝ} (hi : m.invErr ≤ ε) (hε : 0 < ε) (hε' : ε ≤ 1 / 4) :
    Dom (0 + 2 * ε) (white m) (@toep m.q) := by
  refine (quad_toep h.coercive).dom_of_le _ _ (.of_forall fun n x => ?_)
  --> n : ℕ;  x : Fin n → ℝ  ⊢ white m n x ≤ (1 + 2 * (2 * ε)) * toep m.q x + 2 * (↑n * 0)
  obtain ⟨ξ, rfl⟩ := filt_surjective h x
  --> ξ : Fin n → ℝ
  --> ⊢ white m n (filt m n *ᵥ ξ) ≤ (1 + 2 * (2 * ε)) * toep m.q (filt m n *ᵥ ξ) + 2 * (↑n * 0)
  grw [white_filt h, ← toep_q_ge h hi (by linarith)]
  --> ⊢ nsq ξ ≤ (1 + 2 * (2 * ε)) * ((1 - 2 * ε) * nsq ξ) + 2 * (↑n * 0)
  linarith [mul_nonneg (mul_nonneg hε.le (sub_nonneg.2 hε')) (nsq_nonneg ξ)]

theorem exists_nat_mul_ge {ε : ℝ} (hε : 0 < ε) (C : ℝ) : ∃ k : ℕ, 0 < k ∧ C ≤ k * ε :=
  ((eventually_gt_atTop 0).and
    ((tendsto_natCast_atTop_atTop.atTop_mul_const hε).eventually_ge_atTop C)).exists

theorem dom_q_white (h : m.Stable) {ε : ℝ} (hi : m.invErr ≤ ε) (hε : 0 < ε) :
    Dom (ε + 2 * ε) (@toep m.q) (white m) := by
  have hq := (quad_toep h.coercive).nonneg
  --> hq : ∀ (n : ℕ) (x : Fin n → ℝ), 0 ≤ toep m.q x
  obtain ⟨C, -, hC⟩ := sum_cut_le h hq (Φ := fun n ξ => filt m n *ᵥ ξ)
    (G := fun n ξ => (1 + 2 * ε) * nsq ξ) (P := -gram m m.g m.g')
    (fun n a x => ⟨_, filt_cons a x⟩) (fun n x => mul_nonneg (by positivity) (nsq_nonneg x))
    (fun n a x => by simp only [nsq_cons]; gcongr; simp [sq_nonneg]) fun n ξ => by
      --> n : ℕ;  ξ : Fin n → ℝ
      --> ⊢ toep m.q (filt m n *ᵥ ξ) ≤ (1 + 2 * ε) * nsq ξ + m.form (-gram m m.g m.g') (drive m ξ) (drive m ξ)
      have := (abs_le.1 (toep_q_close h hi ξ)).2
      --> this : toep m.q (filt m n *ᵥ ξ) + m.form (gram m m.g m.g') (drive m ξ) (drive m ξ) - nsq ξ ≤ 2 * ε * nsq ξ
      simp only [form, Pi.neg_apply, mul_neg, neg_mul, sum_neg_distrib] at this ⊢
      --> this : toep m.q (filt m n *ᵥ ξ) + ∑ i ∈ range m.M, ∑ j ∈ range m.M, drive m ξ i * gram m m.g m.g' i j * drive m ξ j - nsq ξ ≤ 2 * ε * nsq ξ
      --> ⊢ toep m.q (filt m n *ᵥ ξ) ≤ (1 + 2 * ε) * nsq ξ + -∑ x ∈ range m.M, ∑ x_1 ∈ range m.M, drive m ξ x * gram m m.g m.g' x x_1 * drive m ξ x_1
      linarith
  --> C : ℝ
  --> hC : ∀ (k n : ℕ) (ξ : Fin n → ℝ), ∑ p ∈ range k, toep m.q (cut p (filt m n *ᵥ ξ)) ≤ ↑k * ((1 + 2 * ε) * nsq ξ) + C * nsq ξ
  obtain ⟨k, hk, hk'⟩ := exists_nat_mul_ge hε C
  --> k : ℕ;  hk : 0 < k;  hk' : C ≤ ↑k * ε
  obtain ⟨U, hU⟩ := exists_shrink_cut hq hk
  --> U : ℝ
  --> hU : ∀ (n : ℕ), ∃ u, ∑ i, u i ≤ U ∧ ∀ (x : Fin n → ℝ), ↑k * toep m.q (shrink u x) ≤ ∑ p ∈ range k, toep m.q (cut p x)
  refine (quad_white m).dom_of_shrink _ hε U fun n => (hU n).imp fun u hu => ⟨hu.1, fun x => ?_⟩
  --> n : ℕ;  u : Fin n → ℝ
  --> hu : ∑ i, u i ≤ U ∧ ∀ (x : Fin n → ℝ), ↑k * toep m.q (shrink u x) ≤ ∑ p ∈ range k, toep m.q (cut p x)
  --> x : Fin n → ℝ  ⊢ toep m.q (shrink u x) ≤ (1 + 2 * (2 * ε)) * white m n x
  obtain ⟨ξ, rfl⟩ := filt_surjective h x
  --> ξ : Fin n → ℝ  ⊢ toep m.q (shrink u (filt m n *ᵥ ξ)) ≤ (1 + 2 * (2 * ε)) * white m n (filt m n *ᵥ ξ)
  have h0 := nsq_nonneg ξ
  --> h0 : 0 ≤ nsq ξ
  refine le_of_mul_le_mul_left ?_ (by positivity : (0 : ℝ) < k)
  --> ⊢ ↑k * toep m.q (shrink u (filt m n *ᵥ ξ)) ≤ ↑k * ((1 + 2 * (2 * ε)) * white m n (filt m n *ᵥ ξ))
  grw [hu.2, hC, hk', white_filt h]
  --> ⊢ ↑k * ((1 + 2 * ε) * nsq ξ) + ↑k * ε * nsq ξ ≤ ↑k * ((1 + 2 * (2 * ε)) * nsq ξ)
  linarith [show 0 ≤ k * ε * nsq ξ by positivity]

end

end PE.RedAux

end

section -- PE.Reduction





/-! The persistence probability and the partition function of the model grow at the same rate. -/

namespace PE.RedAux

open MeasureTheory Finset Filter Matrix

noncomputable section

variable {n : ℕ} {m : Model} {ε : ℝ}

theorem covariance_eq (n : ℕ) : Problem.covariance n = toepMat rho n := by
  ext i j
  --> i j : Fin n  ⊢ Problem.covariance n i j = toepMat rho n i j
  simp only [Problem.covariance, toepMat, of_apply, rho]
  --> ⊢ 1 / (1 + (↑↑i - ↑↑j) ^ 2) = 1 / (1 + ↑((↑i).dist ↑j) ^ 2)
  congr 2
  --> ⊢ (↑↑i - ↑↑j) ^ 2 = ↑((↑i).dist ↑j) ^ 2
  rcases le_total i.val j.val with h | h
  --> h : ↑i ≤ ↑j
  · rw [Nat.dist_eq_sub_of_le h, Nat.cast_sub h]; /-> ⊢ (↑↑i - ↑↑j) ^ 2 = (↑↑j - ↑↑i) ^ 2 -/ ring
  --> h : ↑j ≤ ↑i
  · rw [Nat.dist_eq_sub_of_le_right h, Nat.cast_sub h]

theorem toep_rho_nonneg (n : ℕ) (x : Fin n → ℝ) : 0 ≤ toep rho x :=
  le_trans (by positivity) (toep_rho_ge n x)

theorem isUnit_det_rho (n : ℕ) : IsUnit (toepMat rho n).det := by
  refine Ne.isUnit fun h => ?_
  --> h : (toepMat rho n).det = 0  ⊢ False
  obtain ⟨v, hv, h0⟩ := exists_mulVec_eq_zero_iff.2 h
  --> v : Fin n → ℝ;  hv : v ≠ 0;  h0 : toepMat rho n *ᵥ v = 0
  obtain ⟨i, hi⟩ := Function.ne_iff.1 hv
  --> i : Fin n;  hi : v i ≠ 0 i
  have h1 := toep_rho_ge n v
  --> h1 : 1 / 4 * ∑ i, v i ^ 2 ≤ toep rho v
  have h2 : 0 < ∑ i, v i ^ 2 := sum_pos' (fun _ _ => sq_nonneg _) ⟨i, mem_univ i, sq_pos_iff.2 hi⟩
  rw [toep_eq_dot, h0, dotProduct_zero] at h1
  --> h1 : 1 / 4 * ∑ i, v i ^ 2 ≤ 0
  linarith

/-- The energy in `Problem.density`. -/
def exact : Energy := fun n x => x ⬝ᵥ (toepMat rho n)⁻¹ *ᵥ x

theorem allPositive_eq (n : ℕ) : Problem.allPositive n =
    mass {x | ∀ i, 0 < x i} (exact n) / mass Set.univ (exact n) := by
  simp only [Problem.allPositive, Problem.density, mass, exact, covariance_eq, dotProduct, mulVec,
    mul_sum, mul_assoc, Measure.restrict_univ]

theorem exists_dual (x : Fin n → ℝ) : ∃ v, toepMat rho n *ᵥ v = x ∧ exact n x = toep rho v := by
  have : toepMat rho n *ᵥ (toepMat rho n)⁻¹ *ᵥ x = x := by
    rw [mulVec_mulVec, mul_nonsing_inv _ (isUnit_det_rho n), one_mulVec]
  exact ⟨_, this, by rw [toep_eq_dot, this, exact, dotProduct_comm]⟩

theorem quad_exact : Quad exact := by
  refine ⟨fun n x => ?_, fun n a x => by simp [exact, mulVec_smul, sq, mul_assoc]⟩
  --> n : ℕ;  x : Fin n → ℝ  ⊢ 0 ≤ exact n x
  obtain ⟨v, -, h⟩ := exists_dual x
  --> v : Fin n → ℝ;  h : exact n x = toep rho v
  exact h ▸ toep_rho_nonneg n v

theorem continuous_exact (n : ℕ) : Continuous (exact n) := by
  unfold exact mulVec dotProduct
  --> ⊢ Continuous fun x => ∑ i, x i * (fun x_1 => have i := x_1; ∑ i_1, (fun j => (toepMat rho n)⁻¹ i j) i_1 * x i_1) i
  fun_prop

theorem toep_rho_close (hr : ∀ K, ∑ k ∈ range K, |rho k - m.r k| ≤ ε) (x : Fin n → ℝ) :
    |toep rho x - toep m.r x| ≤ 8 * ε * toep rho x := by
  rw [← toep_sub_kernel]
  --> ⊢ |toep (fun k => rho k - m.r k) x| ≤ 8 * ε * toep rho x
  refine (abs_toep_le (fun K => hr _) x).trans ?_
  --> ⊢ 2 * ε * nsq x ≤ 8 * ε * toep rho x
  rw [nsq]
  --> ⊢ 2 * ε * ∑ i, x i ^ 2 ≤ 8 * ε * toep rho x
  linarith [mul_le_mul_of_nonneg_left (toep_rho_ge n x) (show 0 ≤ ε from hr 0)]

theorem dot_filt (v ξ : Fin n → ℝ) :
    v ⬝ᵥ filt m n *ᵥ ξ = (filt m n *ᵥ (v ∘ Fin.rev)) ⬝ᵥ (ξ ∘ Fin.rev) := by
  rw [dotProduct_mulVec, dotProduct, ← sum_rev]
  --> ⊢ ∑ i, (v ᵥ* filt m n) i.rev * ξ i.rev = filt m n *ᵥ v ∘ Fin.rev ⬝ᵥ ξ ∘ Fin.rev
  refine sum_congr rfl fun i _ => congrArg (· * _) ?_
  --> i : Fin n;  x✝ : i ∈ univ  ⊢ (v ᵥ* filt m n) i.rev = (filt m n *ᵥ v ∘ Fin.rev) i
  rw [vecMul, dotProduct, ← sum_rev]
  --> ⊢ ∑ i_1, v i_1.rev * filt m n i_1.rev i.rev = (filt m n *ᵥ v ∘ Fin.rev) i
  refine sum_congr rfl fun j _ => ?_
  --> j : Fin n;  x✝ : j ∈ univ
  --> ⊢ v j.rev * filt m n j.rev i.rev = (fun j => filt m n i j) j * (v ∘ Fin.rev) j
  have : i.rev.val - j.rev.val = j.val - i.val := by
    simp only [Fin.val_rev]
    --> ⊢ n - (↑i + 1) - (n - (↑j + 1)) = ↑j - ↑i
    omega
  simp only [filt, of_apply, Fin.rev_le_rev, this, mul_comm, Function.comp]

theorem nsq_rev (x : Fin n → ℝ) : nsq (x ∘ Fin.rev) = nsq x := sum_rev (x · ^ 2)

theorem dom_exact_white (h : m.Stable) (hr : ∀ K, ∑ k ∈ range K, |rho k - m.r k| ≤ ε) :
    Dom (0 + 4 * ε) exact (white m) := by
  refine (quad_white m).dom_of_le _ _ (.of_forall fun n x => ?_)
  --> n : ℕ;  x : Fin n → ℝ  ⊢ exact n x ≤ (1 + 2 * (4 * ε)) * white m n x + 2 * (↑n * 0)
  have hε : 0 ≤ ε := hr 0
  obtain ⟨v, hv, h1⟩ := exists_dual x
  --> v : Fin n → ℝ;  hv : toepMat rho n *ᵥ v = x;  h1 : exact n x = toep rho v
  obtain ⟨ξ, rfl⟩ := filt_surjective h x
  --> ξ : Fin n → ℝ;  hv : toepMat rho n *ᵥ v = filt m n *ᵥ ξ;  h1 : exact n (filt m n *ᵥ ξ) = toep rho v
  --> ⊢ exact n (filt m n *ᵥ ξ) ≤ (1 + 2 * (4 * ε)) * white m n (filt m n *ᵥ ξ) + 2 * (↑n * 0)
  have h0 := nsq_nonneg ξ
  --> h0 : 0 ≤ nsq ξ
  have h2 : toep rho v ^ 2 ≤ nsq (filt m n *ᵥ (v ∘ Fin.rev)) * nsq ξ := by
    rw [toep_eq_dot, hv, dot_filt, ← nsq_rev ξ]
    --> ⊢ (filt m n *ᵥ v ∘ Fin.rev ⬝ᵥ ξ ∘ Fin.rev) ^ 2 ≤ nsq (filt m n *ᵥ v ∘ Fin.rev) * nsq (ξ ∘ Fin.rev)
    exact sum_mul_sq_le_sq_mul_sq _ _ _
  have h3 : nsq (filt m n *ᵥ (v ∘ Fin.rev)) ≤ (1 + 8 * ε) * toep rho v := by
    linarith [toep_r h (v ∘ Fin.rev), toep_rev m.r v, (abs_le.1 (toep_rho_close hr v)).1,
      gram_nonneg h m.g (drive m (v ∘ Fin.rev))]
  grw [h3] at h2
  --> h2 : toep rho v ^ 2 ≤ (1 + 8 * ε) * toep rho v * nsq ξ
  rw [h1, white_filt h]
  --> ⊢ toep rho v ≤ (1 + 2 * (4 * ε)) * nsq ξ + 2 * (↑n * 0)
  rcases (toep_rho_nonneg n v).eq_or_lt with h4 | h4
  --> h4 : 0 = toep rho v
  · rw [← h4]
    --> ⊢ 0 ≤ (1 + 2 * (4 * ε)) * nsq ξ + 2 * (↑n * 0)
    positivity
  --> h4 : 0 < toep rho v
  · exact le_of_mul_le_mul_left (by linarith) h4

theorem exists_shrink_rho (h : m.Stable) (hr : ∀ K, ∑ k ∈ range K, |rho k - m.r k| ≤ ε)
    (hε : 0 < ε) (hε' : ε ≤ 1 / 100) : ∃ U, ∀ n, ∃ u : Fin n → ℝ, ∑ i, u i ≤ U ∧
      ∀ w, toep rho (shrink u w) ≤ (1 + 10 * ε) * nsq (filt m n *ᵥ w) := by
  have h8 : 0 < 1 - 8 * ε := by linarith
  have h1 (n) (x : Fin n → ℝ) : (1 - 8 * ε) * toep rho x ≤ toep m.r x := by
    linarith [(abs_le.1 (toep_rho_close hr x)).2]
  have hq (n) (x : Fin n → ℝ) := (mul_nonneg h8.le (toep_rho_nonneg n x)).trans (h1 n x)
  --> hq : ∀ (n : ℕ) (x : Fin n → ℝ), 0 ≤ toep m.r x
  obtain ⟨C, hC0, hC⟩ := sum_cut_le h hq (Φ := fun n ξ => ξ) (G := fun n ξ => nsq (filt m n *ᵥ ξ))
    (fun n a x => ⟨a, rfl⟩) (fun n x => nsq_nonneg _)
    (fun n a x => by simp [filt_cons, nsq_cons, sq_nonneg]) fun n ξ => (toep_r h ξ).le
  --> C : ℝ;  hC0 : C ≥ 0
  --> hC : ∀ (k n : ℕ) (ξ : Fin n → ℝ), ∑ p ∈ range k, toep m.r (cut p ξ) ≤ ↑k * nsq (filt m n *ᵥ ξ) + C * nsq ξ
  obtain ⟨A, -, hA⟩ := nsq_le_filt h
  --> A : ℝ;  hA : ∀ (n : ℕ) (ξ : Fin n → ℝ), nsq ξ ≤ A * nsq (filt m n *ᵥ ξ)
  obtain ⟨k, hk, hk'⟩ := exists_nat_mul_ge hε (C * A)
  --> k : ℕ;  hk : 0 < k;  hk' : C * A ≤ ↑k * ε
  obtain ⟨U, hU⟩ := exists_shrink_cut hq hk
  --> U : ℝ
  --> hU : ∀ (n : ℕ), ∃ u, ∑ i, u i ≤ U ∧ ∀ (x : Fin n → ℝ), ↑k * toep m.r (shrink u x) ≤ ∑ p ∈ range k, toep m.r (cut p x)
  refine ⟨U, fun n => (hU n).imp fun u hu => ⟨hu.1, fun w => ?_⟩⟩
  --> n : ℕ;  u : Fin n → ℝ
  --> hu : ∑ i, u i ≤ U ∧ ∀ (x : Fin n → ℝ), ↑k * toep m.r (shrink u x) ≤ ∑ p ∈ range k, toep m.r (cut p x)
  --> w : Fin n → ℝ
  have h0 := nsq_nonneg (filt m n *ᵥ w)
  --> h0 : 0 ≤ nsq (filt m n *ᵥ w)
  have h2 : toep m.r (shrink u w) ≤ (1 + ε) * nsq (filt m n *ᵥ w) := by
    refine le_of_mul_le_mul_left ?_ (by positivity : (0 : ℝ) < k)
    --> ⊢ ↑k * toep m.r (shrink u w) ≤ ↑k * ((1 + ε) * nsq (filt m n *ᵥ w))
    grw [hu.2, hC, hA n w, ← mul_assoc, hk']
    --> ⊢ ↑k * nsq (filt m n *ᵥ w) + ↑k * ε * nsq (filt m n *ᵥ w) ≤ ↑k * ((1 + ε) * nsq (filt m n *ᵥ w))
    linarith
  refine le_of_mul_le_mul_left ?_ h8
  --> ⊢ (1 - 8 * ε) * toep rho (shrink u w) ≤ (1 - 8 * ε) * ((1 + 10 * ε) * nsq (filt m n *ᵥ w))
  grw [h1, h2]
  --> ⊢ (1 + ε) * nsq (filt m n *ᵥ w) ≤ (1 - 8 * ε) * ((1 + 10 * ε) * nsq (filt m n *ᵥ w))
  linarith [mul_nonneg (mul_nonneg hε.le (sub_nonneg.2 hε')) h0, mul_nonneg hε.le h0]

theorem dom_white_exact (h : m.Stable) (hr : ∀ K, ∑ k ∈ range K, |rho k - m.r k| ≤ ε)
    (hε : 0 < ε) (hε' : ε ≤ 1 / 100) : Dom (ε + 5 * ε) (white m) exact := by
  obtain ⟨U, hU⟩ := exists_shrink_rho h hr hε hε'
  --> U : ℝ
  --> hU : ∀ (n : ℕ), ∃ u, ∑ i, u i ≤ U ∧ ∀ (w : Fin n → ℝ), toep rho (shrink u w) ≤ (1 + 10 * ε) * nsq (filt m n *ᵥ w)
  refine quad_exact.dom_of_shrink _ hε U fun n => ?_
  --> n : ℕ
  --> ⊢ ∃ u, ∑ i, u i ≤ U ∧ ∀ (x : Fin n → ℝ), white m n (shrink u x) ≤ (1 + 2 * (5 * ε)) * exact n x
  obtain ⟨u, hu, hu'⟩ := hU n
  --> u : Fin n → ℝ;  hu : ∑ i, u i ≤ U
  --> hu' : ∀ (w : Fin n → ℝ), toep rho (shrink u w) ≤ (1 + 10 * ε) * nsq (filt m n *ᵥ w)
  refine ⟨u ∘ Fin.rev, (sum_rev u).trans_le hu, fun x => ?_⟩
  --> x : Fin n → ℝ  ⊢ white m n (shrink (u ∘ Fin.rev) x) ≤ (1 + 2 * (5 * ε)) * exact n x
  obtain ⟨v, hv, h1⟩ := exists_dual x
  --> v : Fin n → ℝ;  hv : toepMat rho n *ᵥ v = x;  h1 : exact n x = toep rho v
  obtain ⟨ξ, hξ⟩ := filt_surjective h (shrink (u ∘ Fin.rev) x)
  --> ξ : Fin n → ℝ;  hξ : filt m n *ᵥ ξ = shrink (u ∘ Fin.rev) x
  obtain ⟨w, hw⟩ := filt_surjective h (ξ ∘ Fin.rev)
  --> w : Fin n → ℝ;  hw : filt m n *ᵥ w = ξ ∘ Fin.rev
  have h2 : (shrink u w ∘ Fin.rev) ⬝ᵥ x = nsq ξ := calc
    _ = (w ∘ Fin.rev) ⬝ᵥ filt m n *ᵥ ξ := by
      rw [hξ]
      --> ⊢ shrink u w ∘ Fin.rev ⬝ᵥ x = w ∘ Fin.rev ⬝ᵥ shrink (u ∘ Fin.rev) x
      exact sum_congr rfl fun i _ => by simp only [shrink, Function.comp]; /-> i : Fin n;  x✝ : i ∈ univ  ⊢ Real.exp (-u i.rev) * w i.rev * x i = w i.rev * (Real.exp (-u i.rev) * x i) -/ ring
    _ = _ := by
      rw [dot_filt, show (w ∘ Fin.rev) ∘ Fin.rev = w by ext; simp, hw, ← nsq_rev]
      --> ⊢ ξ ∘ Fin.rev ⬝ᵥ ξ ∘ Fin.rev = nsq (ξ ∘ Fin.rev)
      simp only [nsq, dotProduct, sq]
  have h3 := toep_rho_nonneg n (shrink u w ∘ Fin.rev - (1 + 10 * ε) • v)
  --> h3 : 0 ≤ toep rho (shrink u w ∘ Fin.rev - (1 + 10 * ε) • v)
  grw [toep_sub_smul, hv, h2, toep_rev, hu', hw, nsq_rev] at h3
  --> h3 : 0 ≤ (1 + 10 * ε) * nsq ξ - 2 * (1 + 10 * ε) * nsq ξ + (1 + 10 * ε) ^ 2 * toep rho v
  rw [← hξ, white_filt h, h1]
  --> ⊢ nsq ξ ≤ (1 + 2 * (5 * ε)) * toep rho v
  exact le_of_mul_le_mul_left (by linarith) (by positivity : 0 < 1 + 10 * ε)

end

end PE.RedAux

namespace PE

open MeasureTheory Finset Filter

open RedAux in
theorem reduction {m : Model} {ε μ κ : ℝ} (hm : m.Stable) (hε : 0 < ε) (hε' : ε ≤ 1 / 10 ^ 6)
    (hr : ∀ K, ∑ k ∈ range K, |rho k - m.r k| ≤ ε) (hi : m.invErr ≤ ε) (hκ : κ = μ * qsum m.q) :
    ∀ᶠ n : ℕ in atTop, |Real.log (Problem.allPositive n) - Real.log (partFn m.q μ κ n)
      + n * (Real.log (√(2 * Real.pi) * m.d) + κ * μ / 2)| ≤ n * (100 * ε) := by
  have hd := hm.d_pos
  --> hd : 0 < m.d
  have h0 (n) : 0 < mass Set.univ (white m n) := by rw [mass_white hm]; /-> ⊢ 0 < (√(2 * Real.pi) * m.d) ^ n -/ positivity
  obtain ⟨h1, h2⟩ := dom_shifted hm.summable hm.coercive μ hε (by linarith)
  --> h1 : Dom (ε + ε) (shifted m.q μ (μ * qsum m.q)) (@toep m.q)
  --> h2 : Dom (ε + ε) (@toep m.q) (shifted m.q μ (μ * qsum m.q))
  rw [← hκ] at h1 h2
  --> h1 : Dom (ε + ε) (shifted m.q μ κ) (@toep m.q);  h2 : Dom (ε + ε) (@toep m.q) (shifted m.q μ κ)
  filter_upwards [abs_log_mass_le (δ := 6 * ε) continuous_exact (continuous_white m) h0
      ((dom_exact_white hm hr).mono (by linarith))
      ((dom_white_exact hm hr hε (by linarith)).mono (by linarith)),
    abs_log_mass_le (δ := 5 * ε) (continuous_shifted m.q μ κ) (continuous_white m) h0
      ((h1.trans (dom_q_white hm hi hε)).mono (by linarith))
      (((dom_white_q hm hi hε (by linarith)).trans h2).mono (by linarith))] with n h3 h4
  --> n : ℕ
  --> h3 : ∀ (S : Set (Fin n → ℝ)), IsCone S → 0 < mass S (exact n) ∧ |Real.log (mass S (exact n)) - Real.log (mass S (white m n))| ≤ ↑n * (6 * ε)
  --> h4 : ∀ (S : Set (Fin n → ℝ)), IsCone S → 0 < mass S (shifted m.q μ κ n) ∧ |Real.log (mass S (shifted m.q μ κ n)) - Real.log (mass S (white m n))| ≤ ↑n * (5 * ε)
  obtain ⟨a1, a2⟩ := h3 _ isCone_pos
  --> a1 : 0 < mass {x | ∀ (i : Fin n), 0 < x i} (exact n)
  --> a2 : |Real.log (mass {x | ∀ (i : Fin n), 0 < x i} (exact n)) - Real.log (mass {x | ∀ (i : Fin n), 0 < x i} (white m n))| ≤ ↑n * (6 * ε)
  obtain ⟨b1, b2⟩ := h3 _ isCone_univ
  --> b1 : 0 < mass Set.univ (exact n)
  --> b2 : |Real.log (mass Set.univ (exact n)) - Real.log (mass Set.univ (white m n))| ≤ ↑n * (6 * ε)
  obtain ⟨c1, c2⟩ := h4 _ isCone_pos
  --> c1 : 0 < mass {x | ∀ (i : Fin n), 0 < x i} (shifted m.q μ κ n)
  --> c2 : |Real.log (mass {x | ∀ (i : Fin n), 0 < x i} (shifted m.q μ κ n)) - Real.log (mass {x | ∀ (i : Fin n), 0 < x i} (white m n))| ≤ ↑n * (5 * ε)
  rw [mass_white hm, Real.log_pow] at b2
  --> b2 : |Real.log (mass Set.univ (exact n)) - ↑n * Real.log (√(2 * Real.pi) * m.d)| ≤ ↑n * (6 * ε)
  rw [allPositive_eq, partFn_eq, Real.log_div a1.ne' b1.ne', Real.log_mul (Real.exp_ne_zero _) c1.ne',
    Real.log_exp]
  --> ⊢ |Real.log (mass {x | ∀ (i : Fin n), 0 < x i} (exact n)) - Real.log (mass Set.univ (exact n)) - (↑n * (κ * μ / 2) + Real.log (mass {x | ∀ (i : Fin n), 0 < x i} (shifted m.q μ κ n))) + …| ≤ ↑n * (100 * ε)
  have : 0 ≤ n * ε := by positivity
  rw [abs_le] at a2 b2 c2 ⊢
  --> a2 : -(↑n * (6 * ε)) ≤ … ∧ Real.log (mass {x | ∀ (i : Fin n), 0 < x i} (exact n)) - Real.log (mass {x | ∀ (i : Fin n), 0 < x i} (white m n)) ≤ ↑n * (6 * ε)
  --> b2 : -(↑n * (6 * ε)) ≤ … ∧ Real.log (mass Set.univ (exact n)) - ↑n * Real.log (√(2 * Real.pi) * m.d) ≤ ↑n * (6 * ε)
  --> c2 : -(↑n * (5 * ε)) ≤ … ∧ Real.log (mass {x | ∀ (i : Fin n), 0 < x i} (shifted m.q μ κ n)) - Real.log (mass {x | ∀ (i : Fin n), 0 < x i} (white m n)) ≤ ↑n * (5 * ε)
  --> ⊢ -(↑n * (100 * ε)) ≤ … ∧ Real.log (mass {x | ∀ (i : Fin n), 0 < x i} (exact n)) - Real.log (mass Set.univ (exact n)) - (↑n * (κ * μ / 2) + Real.log (mass {x | ∀ (i : Fin n), 0 < x i} (shifted m.q μ κ n))) + ↑n * (Real.log (√(2 * Real.pi) * m.d) + κ * μ / 2) ≤ ↑n * (100 * ε)
  constructor <;> linarith [a2.1, a2.2, b2.1, b2.2, c2.1, c2.2]

end PE

end

section -- PE.Prekopa


/-! The midpoint case of the Prékopa–Leindler inequality on `Fin n → ℝ`. -/

namespace PE.Prekopa

open MeasureTheory Set
open scoped ENNReal

theorem bm_compact {K L S : Set ℝ} (hK : IsCompact K) (hL : IsCompact L) (hK0 : K.Nonempty)
    (hL0 : L.Nonempty) (h : ∀ x ∈ K, ∀ y ∈ L, x + y ∈ S) : volume K + volume L ≤ volume S := by
  obtain ⟨a, ha, ha'⟩ := hK.exists_isGreatest hK0
  --> a : ℝ;  ha : a ∈ K;  ha' : a ∈ upperBounds K
  obtain ⟨b, hb, hb'⟩ := hL.exists_isLeast hL0
  --> b : ℝ;  hb : b ∈ L;  hb' : b ∈ lowerBounds L
  rw [← measure_inter_add_sdiff S (measurableSet_Iic (a := a + b))]
  --> ⊢ volume K + volume L ≤ volume (S ∩ Iic (a + b)) + volume (S \ Iic (a + b))
  refine add_le_add ?_ ?_
  --> ⊢ volume K ≤ volume (S ∩ Iic (a + b))
  · rw [← measure_preimage_add_right volume b (S ∩ _)]
    --> ⊢ volume K ≤ volume ((fun h => h + b) ⁻¹' (S ∩ Iic (a + b)))
    exact measure_mono fun x hx => ⟨h x hx b hb, by simpa using ha' hx⟩
  --> ⊢ volume L ≤ volume (S \ Iic (a + b))
  · rw [← measure_preimage_add volume a (S \ _), ← measure_sdiff_null (s := L) (measure_singleton b)]
    --> ⊢ volume (L \ {b}) ≤ volume ((fun h => a + h) ⁻¹' (S \ Iic (a + b)))
    refine measure_mono fun y hy => ⟨h a ha y hy.1, ?_⟩
    --> y : ℝ;  hy : y ∈ L \ {b}  ⊢ (fun h => a + h) y ∉ Iic (a + b)
    have := lt_of_le_of_ne' (hb' hy.1) hy.2
    --> this : b < y
    simpa using this

/-- The one-dimensional Brunn–Minkowski inequality. -/
theorem bm {A B C : Set ℝ} (hA : MeasurableSet A) (hB : MeasurableSet B) (hA0 : A.Nonempty)
    (hB0 : B.Nonempty) (h : ∀ x ∈ A, ∀ y ∈ B, (x + y) / 2 ∈ C) :
    volume A + volume B ≤ 2 * volume C := by
  obtain ⟨a, ha⟩ := hA0
  --> a : ℝ;  ha : a ∈ A
  obtain ⟨b, hb⟩ := hB0
  --> b : ℝ;  hb : b ∈ B
  have h2 : 2 * volume C = volume ((· * (2 : ℝ)⁻¹) ⁻¹' C) := by
    rw [Real.volume_preimage_mul_right (by norm_num)]
    --> ⊢ 2 * volume C = ENNReal.ofReal |2⁻¹⁻¹| * volume C
    simp
  rw [h2, hA.measure_eq_iSup_isCompact, hB.measure_eq_iSup_isCompact]
  --> ⊢ (⨆ K, ⨆ (_ : K ⊆ A), ⨆ (_ : IsCompact K), volume K) + ⨆ K, ⨆ (_ : K ⊆ B), ⨆ (_ : IsCompact K), volume K ≤ volume ((fun x => x * 2⁻¹) ⁻¹' C)
  simp only [iSup_and']
  --> ⊢ (⨆ K, ⨆ (_ : K ⊆ A ∧ IsCompact K), volume K) + ⨆ K, ⨆ (_ : K ⊆ B ∧ IsCompact K), volume K ≤ volume ((fun x => x * 2⁻¹) ⁻¹' C)
  refine ENNReal.biSup_add_biSup_le' ⟨∅, by simp⟩ ⟨∅, by simp⟩ fun K hK L hL => ?_
  --> K : Set ℝ;  hK : K ⊆ A ∧ IsCompact K;  L : Set ℝ;  hL : L ⊆ B ∧ IsCompact L
  --> ⊢ volume K + volume L ≤ volume ((fun x => x * 2⁻¹) ⁻¹' C)
  refine le_trans (add_le_add (measure_mono (subset_insert a K)) (measure_mono (subset_insert b L))) ?_
  --> ⊢ volume (insert a K) + volume (insert b L) ≤ volume ((fun x => x * 2⁻¹) ⁻¹' C)
  refine bm_compact (hK.2.insert a) (hL.2.insert b) (insert_nonempty _ _) (insert_nonempty _ _) ?_
  --> ⊢ ∀ x ∈ insert a K, ∀ y ∈ insert b L, x + y ∈ (fun x => x * 2⁻¹) ⁻¹' C
  exact fun x hx y hy => h x (insert_subset ha hK.1 hx) y (insert_subset hb hL.1 hy)

theorem pl_add {f g h : ℝ → ℝ} (hf : Measurable f) (hg : Measurable g) (hh : Measurable h)
    (f0 : ∀ x, 0 ≤ f x) (g0 : ∀ x, 0 ≤ g x) (h0 : ∀ x, 0 ≤ h x)
    (hs : ∀ t, (∃ x, t < f x) ↔ ∃ y, t < g y) (H : ∀ x y, f x * g y ≤ h ((x + y) / 2) ^ 2) :
    (∫⁻ x, ENNReal.ofReal (f x)) + ∫⁻ x, ENNReal.ofReal (g x) ≤ 2 * ∫⁻ x, ENNReal.ofReal (h x) := by
  rw [lintegral_eq_lintegral_meas_lt _ (.of_forall f0) hf.aemeasurable,
    lintegral_eq_lintegral_meas_lt _ (.of_forall g0) hg.aemeasurable,
    lintegral_eq_lintegral_meas_lt _ (.of_forall h0) hh.aemeasurable,
    ← lintegral_const_mul' _ _ (by simp)]
  --> ⊢ (∫⁻ (t : ℝ) in Ioi 0, volume {a | t < f a}) + ∫⁻ (t : ℝ) in Ioi 0, volume {a | t < g a} ≤ ∫⁻ (a : ℝ) in Ioi 0, 2 * volume {a_1 | a < h a_1}
  refine (le_lintegral_add _ _).trans (setLIntegral_mono' measurableSet_Ioi fun t (ht : 0 < t) => ?_)
  --> t : ℝ;  ht : 0 < t  ⊢ volume {a | t < f a} + volume {a | t < g a} ≤ 2 * volume {a | t < h a}
  by_cases e : ∃ x, t < f x
  --> e : ∃ x, t < f x
  · refine bm (hf measurableSet_Ioi) (hg measurableSet_Ioi) e ((hs t).1 e)
      fun x (hx : t < f x) y (hy : t < g y) => ?_
    --> x : ℝ;  hx : t < f x;  y : ℝ;  hy : t < g y  ⊢ (x + y) / 2 ∈ {a | t < h a}
    refine lt_of_pow_lt_pow_left₀ 2 (h0 _) (lt_of_lt_of_le ?_ (H x y))
    --> ⊢ t ^ 2 < f x * g y
    rw [sq]
    --> ⊢ t * t < f x * g y
    exact mul_lt_mul'' hx hy ht.le ht.le
  --> e : ¬∃ x, t < f x
  · have e' := mt (hs t).2 e
    --> e' : ¬∃ y, t < g y
    rw [not_exists] at e e'
    --> e : ∀ (x : ℝ), ¬t < f x;  e' : ∀ (x : ℝ), ¬t < g x
    simp only [e, e']
    --> ⊢ volume {a | False} + volume {a | False} ≤ 2 * volume {a | t < h a}
    simp

theorem amgm {a b c : ℝ≥0∞} (h : a + b ≤ 2 * c) : a * b ≤ c ^ 2 := by
  rcases eq_or_ne c ∞ with rfl | hc
  --> h : a + b ≤ 2 * ∞  ⊢ a * b ≤ ∞ ^ 2
  · simp
  --> hc : c ≠ ∞
  have : a + b ≠ ∞ := ne_top_of_le_ne_top (by finiteness) h
  rw [ENNReal.add_ne_top] at this
  --> this : a ≠ ∞ ∧ b ≠ ∞
  lift a to NNReal using this.1
  --> a : NNReal;  h : ↑a + b ≤ 2 * c;  this : ↑a ≠ ∞ ∧ b ≠ ∞  ⊢ ↑a * b ≤ c ^ 2
  lift b to NNReal using this.2
  --> b : NNReal;  h : ↑a + ↑b ≤ 2 * c;  this : ↑a ≠ ∞ ∧ ↑b ≠ ∞  ⊢ ↑a * ↑b ≤ c ^ 2
  lift c to NNReal using hc
  --> c : NNReal;  h : ↑a + ↑b ≤ 2 * ↑c  ⊢ ↑a * ↑b ≤ ↑c ^ 2
  have h' : (a : ℝ) + b ≤ 2 * c := by exact_mod_cast h
  have : (a : ℝ) * b ≤ c ^ 2 := by
    nlinarith [sq_nonneg ((a : ℝ) - b), a.coe_nonneg, b.coe_nonneg, c.coe_nonneg]
  exact_mod_cast this

theorem pl_bdd {f g h : ℝ → ℝ} (hf : Measurable f) (hg : Measurable g) (hh : Measurable h)
    (f0 : ∀ x, 0 ≤ f x) (g0 : ∀ x, 0 ≤ g x) (h0 : ∀ x, 0 ≤ h x) (bf : BddAbove (range f))
    (bg : BddAbove (range g)) (H : ∀ x y, f x * g y ≤ h ((x + y) / 2) ^ 2) :
    (∫⁻ x, ENNReal.ofReal (f x)) * ∫⁻ x, ENNReal.ofReal (g x) ≤ (∫⁻ x, ENNReal.ofReal (h x)) ^ 2 := by
  rcases le_or_gt (⨆ x, f x) 0 with F | F
  --> F : ⨆ x, f x ≤ 0
  · simp [fun x => ENNReal.ofReal_eq_zero.2 ((le_ciSup bf x).trans F)]
  --> F : 0 < ⨆ x, f x
  rcases le_or_gt (⨆ x, g x) 0 with G | G
  --> G : ⨆ x, g x ≤ 0
  · simp [fun x => ENNReal.ofReal_eq_zero.2 ((le_ciSup bg x).trans G)]
  --> G : 0 < ⨆ x, g x
  obtain ⟨c, c0, hc⟩ : ∃ c > 0, ⨆ x, g x = c ^ 2 * ⨆ x, f x :=
    ⟨√((⨆ x, g x) / ⨆ x, f x), by positivity, by rw [Real.sq_sqrt (by positivity)]; /-> ⊢ ⨆ x, g x = ((⨆ x, g x) / ⨆ x, f x) * ⨆ x, f x -/ field_simp⟩
  have key := amgm (pl_add (f := fun x => c * f x) (g := fun x => c⁻¹ * g x) (by fun_prop) (by fun_prop) hh
    (fun x => mul_nonneg c0.le (f0 x)) (fun x => mul_nonneg (by positivity) (g0 x)) h0
    (fun t => by
      --> t : ℝ  ⊢ (∃ x, t < c * f x) ↔ ∃ y, t < c⁻¹ * g y
      simp only [lt_inv_mul_iff₀ c0, ← div_lt_iff₀' c0]
      --> ⊢ (∃ x, t / c < f x) ↔ ∃ y, c * t < g y
      rw [← lt_ciSup_iff bf, ← lt_ciSup_iff bg, hc, div_lt_iff₀' c0, sq, mul_assoc,
        mul_lt_mul_iff_right₀ c0])
    (fun x y => le_trans (le_of_eq (by field_simp)) (H x y)))
  --> key : (∫⁻ (x : ℝ), ENNReal.ofReal (c * f x)) * ∫⁻ (x : ℝ), ENNReal.ofReal (c⁻¹ * g x) ≤ (∫⁻ (x : ℝ), ENNReal.ofReal (h x)) ^ 2
  refine le_trans (le_of_eq ?_) key
  --> ⊢ … = (∫⁻ (x : ℝ), ENNReal.ofReal (c * f x)) * ∫⁻ (x : ℝ), ENNReal.ofReal (c⁻¹ * g x)
  simp only [ENNReal.ofReal_mul c0.le, ENNReal.ofReal_mul (inv_pos.2 c0).le]
  --> ⊢ … = (∫⁻ (x : ℝ), ENNReal.ofReal c * ENNReal.ofReal (f x)) * ∫⁻ (x : ℝ), ENNReal.ofReal c⁻¹ * ENNReal.ofReal (g x)
  rw [lintegral_const_mul' _ _ (by simp), lintegral_const_mul' _ _ (by simp), mul_mul_mul_comm,
    ← ENNReal.ofReal_mul c0.le, mul_inv_cancel₀ c0.ne']
  --> ⊢ … = ENNReal.ofReal 1 * ((∫⁻ (a : ℝ), ENNReal.ofReal (f a)) * ∫⁻ (a : ℝ), ENNReal.ofReal (g a))
  simp

/-- The one-dimensional Prékopa–Leindler inequality. -/
theorem pl_real {f g h : ℝ → ℝ≥0∞} (hf : Measurable f) (hg : Measurable g) (hh : Measurable h)
    (H : ∀ x y, f x * g y ≤ h ((x + y) / 2) ^ 2) : (∫⁻ x, f x) * ∫⁻ x, g x ≤ (∫⁻ x, h x) ^ 2 := by
  have trunc {f : ℝ → ℝ≥0∞} (hf : Measurable f) : ∫⁻ x, f x = ⨆ N : ℕ, ∫⁻ x, min (f x) N := by
    rw [← lintegral_iSup (by fun_prop) fun a b hab x => by dsimp only; /-> a b : ℕ;  hab : a ≤ b;  x : ℝ  ⊢ min (f x) ↑a ≤ min (f x) ↑b -/ gcongr]
    --> ⊢ ∫⁻ (x : ℝ), f x = ∫⁻ (a : ℝ), ⨆ n, min (f a) ↑n
    simp [← inf_iSup_eq, ENNReal.iSup_natCast]
  have fin (a : ℝ≥0∞) (N : ℕ) : min a N ≠ ∞ := by simp
  have bdd (f : ℝ → ℝ≥0∞) (N : ℕ) : BddAbove (range fun x => (min (f x) N).toReal) :=
    ⟨(N : ℝ≥0∞).toReal, forall_mem_range.2 fun x => ENNReal.toReal_mono (by simp) (by simp)⟩
  have key (N : ℕ) : (∫⁻ x, min (f x) N) * ∫⁻ x, min (g x) N ≤ (∫⁻ x, min (h x) N) ^ 2 := by
    have := pl_bdd (h := fun x => (min (h x) N).toReal) (by fun_prop) (by fun_prop) (by fun_prop)
      (by simp) (by simp) (by simp) (bdd f N) (bdd g N) fun x y => by
        --> x y : ℝ  ⊢ (min (f x) ↑N).toReal * (min (g y) ↑N).toReal ≤ (min (h ((x + y) / 2)) ↑N).toReal ^ 2
        rw [← ENNReal.toReal_mul, ← ENNReal.toReal_pow]
        --> ⊢ (min (f x) ↑N * min (g y) ↑N).toReal ≤ (min (h ((x + y) / 2)) ↑N ^ 2).toReal
        refine ENNReal.toReal_mono (by simp) ?_
        --> ⊢ min (f x) ↑N * min (g y) ↑N ≤ min (h ((x + y) / 2)) ↑N ^ 2
        rcases min_choice (h ((x + y) / 2)) N with e | e <;> rw [e]
        --> e : min (h ((x + y) / 2)) ↑N = h ((x + y) / 2)  ⊢ min (f x) ↑N * min (g y) ↑N ≤ h ((x + y) / 2) ^ 2
        · exact le_trans (mul_le_mul' (by simp) (by simp)) (H x y)
        --> e : min (h ((x + y) / 2)) ↑N = ↑N  ⊢ min (f x) ↑N * min (g y) ↑N ≤ ↑N ^ 2
        · rw [sq]
          --> ⊢ min (f x) ↑N * min (g y) ↑N ≤ ↑N * ↑N
          exact mul_le_mul' (by simp) (by simp)
    --> this : (∫⁻ (x : ℝ), ENNReal.ofReal (min (f x) ↑N).toReal) * ∫⁻ (x : ℝ), ENNReal.ofReal (min (g x) ↑N).toReal ≤ (∫⁻ (x : ℝ), ENNReal.ofReal (min (h x) ↑N).toReal) ^ 2
    simpa only [ENNReal.ofReal_toReal (fin _ _)] using this
  rw [trunc hf, trunc hg]
  --> ⊢ (⨆ N, ∫⁻ (x : ℝ), min (f x) ↑N) * ⨆ N, ∫⁻ (x : ℝ), min (g x) ↑N ≤ (∫⁻ (x : ℝ), h x) ^ 2
  simp only [ENNReal.iSup_mul, ENNReal.mul_iSup]
  --> ⊢ ⨆ i, ⨆ i_1, (∫⁻ (x : ℝ), min (f x) ↑i_1) * ∫⁻ (x : ℝ), min (g x) ↑i ≤ (∫⁻ (x : ℝ), h x) ^ 2
  refine iSup₂_le fun a b => le_trans ?_ ((key (a + b)).trans ?_)
  --> a b : ℕ
  --> ⊢ (∫⁻ (x : ℝ), min (f x) ↑b) * ∫⁻ (x : ℝ), min (g x) ↑a ≤ (∫⁻ (x : ℝ), min (f x) ↑(a + b)) * ∫⁻ (x : ℝ), min (g x) ↑(a + b)
  · gcongr <;> simp
  --> a b : ℕ  ⊢ (∫⁻ (x : ℝ), min (h x) ↑(a + b)) ^ 2 ≤ (∫⁻ (x : ℝ), h x) ^ 2
  · gcongr
    --> x : ℝ  ⊢ min (h x) ↑(a + b) ≤ h x
    simp

/-- `Fin.cons` as a measurable equivalence. -/
def consEquiv (n : ℕ) : ℝ × (Fin n → ℝ) ≃ᵐ (Fin (n + 1) → ℝ) :=
  (MeasurableEquiv.piFinSuccAbove (fun _ => ℝ) 0).symm

theorem consEquiv_apply {n : ℕ} (p : ℝ × (Fin n → ℝ)) : consEquiv n p = Fin.cons p.1 p.2 := by
  simp [consEquiv, Fin.consEquiv]

theorem consEquiv_preserving (n : ℕ) : MeasurePreserving (consEquiv n) (volume.prod volume) volume :=
  (volume_preserving_piFinSuccAbove (fun _ => ℝ) 0).symm

/-- The Prékopa–Leindler inequality. -/
theorem pl {n : ℕ} {f g h : (Fin n → ℝ) → ℝ≥0∞} (hf : Measurable f) (hg : Measurable g)
    (hh : Measurable h) (H : ∀ x y, f x * g y ≤ h (fun i => (x i + y i) / 2) ^ 2) :
    (∫⁻ x, f x) * ∫⁻ x, g x ≤ (∫⁻ x, h x) ^ 2 := by
  induction n with
  | zero =>
    --> f g h : (Fin 0 → ℝ) → ℝ≥0∞;  H : ∀ (x y : Fin 0 → ℝ), f x * g y ≤ (h fun i => (x i + y i) / 2) ^ 2
    --> ⊢ (∫⁻ (x : Fin 0 → ℝ), f x) * ∫⁻ (x : Fin 0 → ℝ), g x ≤ (∫⁻ (x : Fin 0 → ℝ), h x) ^ 2
    simp only [Measure.volume_pi_eq_dirac (0 : Fin 0 → ℝ), lintegral_dirac]
    --> ⊢ f 0 * g 0 ≤ h 0 ^ 2
    convert H 0 0
  | succ n ih =>
    --> ih : ∀ {f g h : (Fin n → ℝ) → ℝ≥0∞}, Measurable f → Measurable g → Measurable h → (∀ (x y : Fin n → ℝ), f x * g y ≤ (h fun i => (x i + y i) / 2) ^ 2) → (∫⁻ (x : Fin n → ℝ), f x) * ∫⁻ (x : Fin n → ℝ), g x ≤ (∫⁻ (x : Fin n → ℝ), h x) ^ 2
    --> f g h : (Fin (n + 1) → ℝ) → ℝ≥0∞
    --> H : ∀ (x y : Fin (n + 1) → ℝ), f x * g y ≤ (h fun i => (x i + y i) / 2) ^ 2
    --> ⊢ (∫⁻ (x : Fin (n + 1) → ℝ), f x) * ∫⁻ (x : Fin (n + 1) → ℝ), g x ≤ (∫⁻ (x : Fin (n + 1) → ℝ), h x) ^ 2
    have m := (consEquiv n).measurable
    --> m : Measurable ⇑(consEquiv n)
    have e {f : (Fin (n + 1) → ℝ) → ℝ≥0∞} (hf : Measurable f) :
        ∫⁻ x, f x = ∫⁻ a, ∫⁻ x, f (consEquiv n (a, x)) := by
      rw [← (consEquiv_preserving n).lintegral_comp hf, lintegral_prod _ (by fun_prop)]
    rw [e hf, e hg, e hh]
    --> ⊢ (∫⁻ (a : ℝ) (x : Fin n → ℝ), f ((consEquiv n) (a, x))) * ∫⁻ (a : ℝ) (x : Fin n → ℝ), g ((consEquiv n) (a, x)) ≤ (∫⁻ (a : ℝ) (x : Fin n → ℝ), h ((consEquiv n) (a, x))) ^ 2
    refine pl_real (hf.comp m).lintegral_prod_right' (hg.comp m).lintegral_prod_right'
      (hh.comp m).lintegral_prod_right' fun a b => ih (by fun_prop) (by fun_prop) (by fun_prop)
      fun x y => (H _ _).trans (le_of_eq ?_)
    --> a b : ℝ;  x y : Fin n → ℝ
    --> ⊢ (h fun i => ((consEquiv n) (a, x) i + (consEquiv n) (b, y) i) / 2) ^ 2 = h ((consEquiv n) ((a + b) / 2, fun i => (x i + y i) / 2)) ^ 2
    congr 2
    --> ⊢ (fun i => …) = (consEquiv n) …
    ext i
    --> i : Fin (n + 1)  ⊢ … = (consEquiv n) … i
    cases i using Fin.cases <;> simp [consEquiv_apply]

/-- The Prékopa–Leindler inequality for integrable functions. -/
theorem pl_integral {n : ℕ} {f g h : (Fin n → ℝ) → ℝ} (hf : Measurable f) (hg : Measurable g)
    (hh : Measurable h) (f0 : ∀ x, 0 ≤ f x) (g0 : ∀ x, 0 ≤ g x) (h0 : ∀ x, 0 ≤ h x)
    (hi : Integrable h) (H : ∀ x y, f x * g y ≤ h (fun i => (x i + y i) / 2) ^ 2) :
    (∫ x, f x) * ∫ x, g x ≤ (∫ x, h x) ^ 2 := by
  rw [integral_eq_lintegral_of_nonneg_ae (.of_forall f0) hf.aestronglyMeasurable,
    integral_eq_lintegral_of_nonneg_ae (.of_forall g0) hg.aestronglyMeasurable,
    integral_eq_lintegral_of_nonneg_ae (.of_forall h0) hh.aestronglyMeasurable,
    ← ENNReal.toReal_mul, ← ENNReal.toReal_pow]
  --> ⊢ ((∫⁻ (a : Fin n → ℝ), ENNReal.ofReal (f a) ∂volume) * ∫⁻ (a : Fin n → ℝ), ENNReal.ofReal (g a) ∂volume).toReal ≤ ((∫⁻ (a : Fin n → ℝ), ENNReal.ofReal (h a) ∂volume) ^ 2).toReal
  refine ENNReal.toReal_mono (ENNReal.pow_ne_top hi.lintegral_lt_top.ne) ?_
  --> ⊢ (∫⁻ (a : Fin n → ℝ), ENNReal.ofReal (f a) ∂volume) * ∫⁻ (a : Fin n → ℝ), ENNReal.ofReal (g a) ∂volume ≤ (∫⁻ (a : Fin n → ℝ), ENNReal.ofReal (h a) ∂volume) ^ 2
  refine pl (by fun_prop) (by fun_prop) (by fun_prop) fun x y => ?_
  --> x y : Fin n → ℝ
  --> ⊢ ENNReal.ofReal (f x) * ENNReal.ofReal (g y) ≤ ENNReal.ofReal (h fun i => (x i + y i) / 2) ^ 2
  rw [← ENNReal.ofReal_mul (f0 x), ← ENNReal.ofReal_pow (h0 _)]
  --> ⊢ ENNReal.ofReal (f x * g y) ≤ ENNReal.ofReal ((h fun i => (x i + y i) / 2) ^ 2)
  exact ENNReal.ofReal_le_ofReal (H x y)

/-- A midpoint-concave function lies below its tangent. -/
theorem le_tangent {φ : ℝ → ℝ} {d : ℝ} (hd : HasDerivAt φ d 0)
    (H : ∀ s, φ 0 + φ (2 * s) ≤ 2 * φ s) : φ 1 ≤ φ 0 + d := by
  have h1 : Filter.Tendsto (fun k : ℕ => (1 / 2 : ℝ) ^ k) Filter.atTop (nhdsWithin 0 (Ioi 0)) :=
    tendsto_pow_atTop_nhdsWithin_zero_of_lt_one (by norm_num) (by norm_num)
  rw [← sub_le_iff_le_add']
  --> ⊢ φ 1 - φ 0 ≤ d
  refine ge_of_tendsto' (hd.tendsto_slope_zero_right.comp h1) fun k => ?_
  --> k : ℕ  ⊢ φ 1 - φ 0 ≤ ((fun t => t⁻¹ • (φ (0 + t) - φ 0)) ∘ fun k => (1 / 2) ^ k) k
  simp only [Function.comp, zero_add, smul_eq_mul]
  --> ⊢ φ 1 - φ 0 ≤ ((1 / 2) ^ k)⁻¹ * (φ ((1 / 2) ^ k) - φ 0)
  rw [le_inv_mul_iff₀ (by positivity)]
  --> ⊢ (1 / 2) ^ k * (φ 1 - φ 0) ≤ φ ((1 / 2) ^ k) - φ 0
  induction k with
  --> ⊢ (1 / 2) ^ 0 * (φ 1 - φ 0) ≤ φ ((1 / 2) ^ 0) - φ 0
  | zero => simp
  | succ k ih =>
    --> ih : (1 / 2) ^ k * (φ 1 - φ 0) ≤ φ ((1 / 2) ^ k) - φ 0
    --> ⊢ (1 / 2) ^ (k + 1) * (φ 1 - φ 0) ≤ φ ((1 / 2) ^ (k + 1)) - φ 0
    have := H ((1 / 2) ^ (k + 1))
    --> this : φ 0 + φ (2 * (1 / 2) ^ (k + 1)) ≤ 2 * φ ((1 / 2) ^ (k + 1))
    rw [show (2 : ℝ) * (1 / 2) ^ (k + 1) = (1 / 2) ^ k by ring] at this
    --> this : φ 0 + φ ((1 / 2) ^ k) ≤ 2 * φ ((1 / 2) ^ (k + 1))
    nth_rw 1 [pow_succ]
    --> ⊢ (1 / 2) ^ k * (1 / 2) * (φ 1 - φ 0) ≤ φ ((1 / 2) ^ (k + 1)) - φ 0
    linarith

end PE.Prekopa

end

section -- PE.Gibbs



/-! The chain in an arbitrary external field `w`. Its log-partition function is convex in `w`, and by
Prékopa's theorem its Hessian is at most `Q⁻¹`. -/

namespace PE.Gibbs

open MeasureTheory ProbabilityTheory Finset Matrix

noncomputable section

variable {q : ℕ → ℝ} {n : ℕ}

def mat (q : ℕ → ℝ) (n : ℕ) : Matrix (Fin n) (Fin n) ℝ := Matrix.of fun i j => q (Nat.dist i j)

theorem toep_eq (y : Fin n → ℝ) : toep q y = y ⬝ᵥ mat q n *ᵥ y := by
  simp [toep, dotProduct, mulVec, mat, mul_sum, mul_assoc]

theorem mat_symm (x y : Fin n → ℝ) : x ⬝ᵥ mat q n *ᵥ y = y ⬝ᵥ mat q n *ᵥ x := by
  simp only [dotProduct, mulVec, mat, mul_sum, of_apply]
  --> ⊢ ∑ i, ∑ i_1, x i * (q ((↑i).dist ↑i_1) * y i_1) = ∑ i, ∑ i_1, y i * (q ((↑i).dist ↑i_1) * x i_1)
  rw [sum_comm]
  --> ⊢ ∑ y_1, ∑ x_1, x x_1 * (q ((↑x_1).dist ↑y_1) * y y_1) = ∑ i, ∑ i_1, y i * (q ((↑i).dist ↑i_1) * x i_1)
  exact sum_congr rfl fun i _ => sum_congr rfl fun j _ => by rw [Nat.dist_comm]; /-> i : Fin n;  x✝¹ : i ∈ univ;  j : Fin n;  x✝ : j ∈ univ  ⊢ x j * (q ((↑i).dist ↑j) * y i) = y i * (q ((↑i).dist ↑j) * x j) -/ ring

theorem toep_add (x y : Fin n → ℝ) :
    toep q (x + y) = toep q x + 2 * (x ⬝ᵥ mat q n *ᵥ y) + toep q y := by
  simp only [toep_eq, mulVec_add, dotProduct_add, add_dotProduct, mat_symm y x]
  --> ⊢ x ⬝ᵥ mat q n *ᵥ x + x ⬝ᵥ mat q n *ᵥ y + (x ⬝ᵥ mat q n *ᵥ y + y ⬝ᵥ mat q n *ᵥ y) = x ⬝ᵥ mat q n *ᵥ x + 2 * x ⬝ᵥ mat q n *ᵥ y + y ⬝ᵥ mat q n *ᵥ y
  ring

theorem toep_sub (x y : Fin n → ℝ) :
    toep q (x - y) = toep q x - 2 * (x ⬝ᵥ mat q n *ᵥ y) + toep q y := by
  simp only [toep_eq, mulVec_sub, dotProduct_sub, sub_dotProduct, mat_symm y x]
  --> ⊢ x ⬝ᵥ mat q n *ᵥ x - x ⬝ᵥ mat q n *ᵥ y - (x ⬝ᵥ mat q n *ᵥ y - y ⬝ᵥ mat q n *ᵥ y) = x ⬝ᵥ mat q n *ᵥ x - 2 * x ⬝ᵥ mat q n *ᵥ y + y ⬝ᵥ mat q n *ᵥ y
  ring

theorem toep_smul (t : ℝ) (y : Fin n → ℝ) : toep q (t • y) = t ^ 2 * toep q y := by
  simp only [toep_eq, mulVec_smul, dotProduct_smul, smul_dotProduct, smul_eq_mul]
  --> ⊢ t * (t * y ⬝ᵥ mat q n *ᵥ y) = t ^ 2 * y ⬝ᵥ mat q n *ᵥ y
  ring

theorem toep_nonneg (hq : Coercive q) (y : Fin n → ℝ) : 0 ≤ toep q y := by
  obtain ⟨c, c0, hc⟩ := hq
  --> c : ℝ;  c0 : c > 0;  hc : ∀ (n : ℕ) (y : Fin n → ℝ), c * ∑ i, y i ^ 2 ≤ toep q y
  exact le_trans (by positivity) (hc n y)

theorem bound_smul (hq : Coercive q) {u : Fin n → ℝ} {v : ℝ}
    (hv : ∀ y, 2 * (u ⬝ᵥ y) - toep q y ≤ v) (t : ℝ) (y : Fin n → ℝ) :
    2 * ((t • u) ⬝ᵥ y) - toep q y ≤ t ^ 2 * v := by
  rcases eq_or_ne t 0 with rfl | ht
  --> ⊢ 2 * 0 • u ⬝ᵥ y - toep q y ≤ 0 ^ 2 * v
  · simpa using toep_nonneg hq y
  --> ht : t ≠ 0
  refine le_trans (le_of_eq ?_) (mul_le_mul_of_nonneg_left (hv (t⁻¹ • y)) (sq_nonneg t))
  --> ⊢ 2 * t • u ⬝ᵥ y - toep q y = t ^ 2 * (2 * u ⬝ᵥ t⁻¹ • y - toep q (t⁻¹ • y))
  simp only [toep_smul, dotProduct_smul, smul_dotProduct, smul_eq_mul]
  --> ⊢ 2 * (t * u ⬝ᵥ y) - toep q y = t ^ 2 * (2 * (t⁻¹ * u ⬝ᵥ y) - t⁻¹ ^ 2 * toep q y)
  field_simp

theorem bound_mulVec (hq : Coercive q) (z y : Fin n → ℝ) :
    2 * ((mat q n *ᵥ z) ⬝ᵥ y) - toep q y ≤ toep q z := by
  have := toep_nonneg hq (y - z)
  --> this : 0 ≤ toep q (y - z)
  rw [toep_sub, dotProduct_comm] at this
  --> this : 0 ≤ toep q y - 2 * mat q n *ᵥ z ⬝ᵥ y + toep q z
  linarith

def energy (q : ℕ → ℝ) (w y : Fin n → ℝ) : ℝ := -toep q y / 2 + w ⬝ᵥ y

def part (q : ℕ → ℝ) (μ : ℝ) (w : Fin n → ℝ) : ℝ := ∫ y in orth μ n, Real.exp (energy q w y)

def gibbs (q : ℕ → ℝ) (μ : ℝ) (w : Fin n → ℝ) : Measure (Fin n → ℝ) :=
  (volume.restrict (orth μ n)).tilted (energy q w)

def mean (q : ℕ → ℝ) (μ : ℝ) (w : Fin n → ℝ) (i : Fin n) : ℝ := ∫ y, y i ∂gibbs q μ w

theorem ham_eq (κ : ℝ) : ham q κ = energy q (fun _ : Fin n => -κ) := by
  ext y
  --> y : Fin n → ℝ  ⊢ ham q κ y = energy q (fun x => -κ) y
  simp [ham, energy, dotProduct, mul_sum, sub_eq_add_neg]

theorem chain_eq (μ κ : ℝ) : chain q μ κ n = gibbs q μ fun _ => -κ := by
  rw [chain, ham_eq, gibbs]

theorem partFn_eq (μ κ : ℝ) : partFn q μ κ n = part q μ fun _ : Fin n => -κ := by
  rw [partFn, ham_eq, part]

theorem energy_add (w u y : Fin n → ℝ) : energy q (w + u) y = energy q w y + u ⬝ᵥ y := by
  simp [energy, add_assoc]

theorem continuous_energy (q : ℕ → ℝ) (w : Fin n → ℝ) : Continuous (energy q w) := by
  unfold energy toep
  --> ⊢ Continuous fun y => (-∑ i, ∑ j, y i * q ((↑i).dist ↑j) * y j) / 2 + w ⬝ᵥ y
  fun_prop

theorem isOpen_orth (μ : ℝ) (n : ℕ) : IsOpen (orth μ n) := by
  convert isOpen_set_pi (ι := Fin n) Set.finite_univ fun _ _ => isOpen_Ioi (a := -μ)
  --> ⊢ orth μ n = Set.univ.pi fun x => Set.Ioi (-μ)
  ext
  --> x✝ : Fin n → ℝ  ⊢ x✝ ∈ orth μ n ↔ x✝ ∈ Set.univ.pi fun x => Set.Ioi (-μ)
  simp [orth]

theorem neZero_orth (μ : ℝ) (n : ℕ) : NeZero (volume.restrict (orth μ n)) :=
  ⟨by simpa using (isOpen_orth μ n).measure_ne_zero volume ⟨fun _ => -μ + 1, by simp [orth]⟩⟩

theorem integrable_exp_abs (hq : Coercive q) (w : Fin n → ℝ) (R : ℝ) :
    Integrable fun y : Fin n → ℝ => Real.exp (energy q w y + R * ∑ i, |y i|) := by
  obtain ⟨c, c0, hc⟩ := hq
  --> c : ℝ;  c0 : c > 0;  hc : ∀ (n : ℕ) (y : Fin n → ℝ), c * ∑ i, y i ^ 2 ≤ toep q y
  have h1 : Integrable fun y : Fin n → ℝ => ∏ i, Real.exp (-(c / 4) * y i ^ 2) :=
    Integrable.fintype_prod (f := fun _ x => Real.exp (-(c / 4) * x ^ 2))
      fun _ => integrable_exp_neg_mul_sq (by positivity)
  have := continuous_energy q w
  --> this : Continuous (energy q w)
  refine (h1.const_mul (Real.exp (∑ i, (|w i| + R) ^ 2 / c))).mono'
    (Continuous.aestronglyMeasurable (by fun_prop)) (.of_forall fun y => ?_)
  --> y : Fin n → ℝ  ⊢ ‖…‖ ≤ Real.exp (∑ i, (|w i| + R) ^ 2 / c) * ∏ i, Real.exp (-(c / 4) * y i ^ 2)
  rw [Real.norm_of_nonneg (Real.exp_pos _).le, ← Real.exp_sum, ← Real.exp_add, Real.exp_le_exp]
  --> ⊢ energy q w y + R * ∑ i, |y i| ≤ ∑ i, (|w i| + R) ^ 2 / c + ∑ x, -(c / 4) * y x ^ 2
  have h2 : ∑ i, (w i * y i + R * |y i|) ≤ ∑ i, ((|w i| + R) ^ 2 / c + c / 4 * y i ^ 2) := by
    refine sum_le_sum fun i _ => ?_
    --> i : Fin n;  x✝ : i ∈ univ  ⊢ w i * y i + R * |y i| ≤ (|w i| + R) ^ 2 / c + c / 4 * y i ^ 2
    have a1 : w i * y i ≤ |w i| * |y i| := abs_mul (w i) (y i) ▸ le_abs_self _
    have a2 : 0 ≤ (|w i| + R - c * |y i| / 2) ^ 2 / c := by positivity
    have a3 : (|w i| + R - c * |y i| / 2) ^ 2 / c =
        (|w i| + R) ^ 2 / c - (|w i| + R) * |y i| + c / 4 * |y i| ^ 2 := by
      field_simp
      --> ⊢ ((|w i| + R) * 2 - c * |y i|) ^ 2 * 4 = 2 ^ 2 * ((|w i| + R) * (|w i| + R - c * |y i|) * 4 + c ^ 2 * |y i| ^ 2)
      ring
    rw [a3, sq_abs] at a2
    --> a2 : 0 ≤ (|w i| + R) ^ 2 / c - (|w i| + R) * |y i| + c / 4 * y i ^ 2
    linarith
  simp only [sum_add_distrib, ← mul_sum, energy, dotProduct] at h2 ⊢
  --> h2 : ∑ x, w x * y x + R * ∑ i, |y i| ≤ ∑ x, (|w x| + R) ^ 2 / c + c / 4 * ∑ i, y i ^ 2
  --> ⊢ -toep q y / 2 + ∑ i, w i * y i + R * ∑ i, |y i| ≤ ∑ i, (|w i| + R) ^ 2 / c + -(c / 4) * ∑ i, y i ^ 2
  linarith [hc n y]

theorem integrable_exp (hq : Coercive q) (w : Fin n → ℝ) :
    Integrable fun y : Fin n → ℝ => Real.exp (energy q w y) := by
  simpa using integrable_exp_abs hq w 0

theorem part_pos (hq : Coercive q) (μ : ℝ) (w : Fin n → ℝ) : 0 < part q μ w :=
  have := neZero_orth μ n
  integral_exp_pos (integrable_exp hq w).integrableOn

theorem gibbs_prob (hq : Coercive q) (μ : ℝ) (w : Fin n → ℝ) : IsProbabilityMeasure (gibbs q μ w) :=
  have := neZero_orth μ n
  isProbabilityMeasure_tilted (integrable_exp hq w).integrableOn

theorem gibbs_integral (hq : Coercive q) (μ : ℝ) (w : Fin n → ℝ) (f : (Fin n → ℝ) → ℝ) :
    part q μ w * ∫ y, f y ∂gibbs q μ w = ∫ y in orth μ n, f y * Real.exp (energy q w y) := by
  have := part_pos hq μ w
  --> this : 0 < part q μ w
  rw [gibbs, integral_tilted, ← integral_const_mul, ← part]
  --> ⊢ ∫ (a : Fin n → ℝ) in orth μ n, part q μ w * (Real.exp (energy q w a) / part q μ w) • f a ∂ℙ = …
  congr 1 with y
  --> y : Fin n → ℝ
  --> ⊢ part q μ w * (Real.exp (energy q w y) / part q μ w) • f y = f y * Real.exp (energy q w y)
  rw [smul_eq_mul]
  --> ⊢ part q μ w * (Real.exp (energy q w y) / part q μ w * f y) = f y * Real.exp (energy q w y)
  field_simp

theorem gibbs_integrable_iff (hq : Coercive q) (μ : ℝ) (w : Fin n → ℝ) (f : (Fin n → ℝ) → ℝ) :
    Integrable f (gibbs q μ w) ↔ IntegrableOn (fun y => f y * Real.exp (energy q w y)) (orth μ n) := by
  rw [gibbs, integrable_tilted_iff (integrable_exp hq w).integrableOn]
  --> ⊢ Integrable (fun x => Real.exp (energy q w x) • f x) (ℙ.restrict (orth μ n)) ↔ …
  simp only [smul_eq_mul, mul_comm, IntegrableOn]

theorem gibbs_integrable (hq : Coercive q) (μ : ℝ) (w : Fin n → ℝ) {f : (Fin n → ℝ) → ℝ}
    (hf : Measurable f) (K R : ℝ) (hb : ∀ y, |f y| ≤ K * Real.exp (R * ∑ i, |y i|)) :
    Integrable f (gibbs q μ w) := by
  have := (continuous_energy q w).measurable
  --> this : Measurable (energy q w)
  rw [gibbs_integrable_iff hq]
  --> ⊢ IntegrableOn (fun y => f y * Real.exp (energy q w y)) (orth μ n) ℙ
  refine (((integrable_exp_abs hq w R).const_mul K).mono'
    (Measurable.aestronglyMeasurable (by fun_prop)) (.of_forall fun y => ?_)).integrableOn
  --> y : Fin n → ℝ  ⊢ ‖f y * Real.exp (energy q w y)‖ ≤ K * Real.exp (energy q w y + R * ∑ i, |y i|)
  rw [norm_mul, Real.norm_of_nonneg (Real.exp_pos _).le, add_comm, Real.exp_add, ← mul_assoc]
  --> ⊢ ‖f y‖ * Real.exp (energy q w y) ≤ K * Real.exp (R * ∑ i, |y i|) * Real.exp (energy q w y)
  exact mul_le_mul_of_nonneg_right (hb y) (Real.exp_pos _).le

theorem integrable_exp_dot (hq : Coercive q) (μ : ℝ) (w u : Fin n → ℝ) :
    Integrable (fun y => Real.exp (u ⬝ᵥ y)) (gibbs q μ w) := by
  rw [gibbs_integrable_iff hq]
  --> ⊢ IntegrableOn (fun y => Real.exp (u ⬝ᵥ y) * Real.exp (energy q w y)) (orth μ n) ℙ
  simpa only [energy_add, Real.exp_add, mul_comm] using (integrable_exp hq (w + u)).integrableOn

theorem mem_interior_expSet (hq : Coercive q) (μ : ℝ) (w u : Fin n → ℝ) (t : ℝ) :
    t ∈ interior (integrableExpSet (u ⬝ᵥ ·) (gibbs q μ w)) := by
  rw [Set.eq_univ_of_forall (s := integrableExpSet _ _) fun s => by
    --> s : ℝ  ⊢ s ∈ integrableExpSet (fun x => u ⬝ᵥ x) (gibbs q μ w)
    simpa [integrableExpSet] using integrable_exp_dot hq μ w (s • u)]
  --> ⊢ t ∈ interior Set.univ
  simp

theorem integrable_dot (hq : Coercive q) (μ : ℝ) (w u : Fin n → ℝ) :
    Integrable (u ⬝ᵥ ·) (gibbs q μ w) :=
  integrable_of_mem_interior_integrableExpSet (mem_interior_expSet hq μ w u 0)

theorem integral_dot (hq : Coercive q) (μ : ℝ) (w u : Fin n → ℝ) :
    ∫ y, u ⬝ᵥ y ∂gibbs q μ w = u ⬝ᵥ mean q μ w := by
  simp only [dotProduct, mean, ← integral_const_mul]
  --> ⊢ ∫ (y : Fin n → ℝ), ∑ i, u i * y i ∂gibbs q μ w = ∑ i, ∫ (a : Fin n → ℝ), u i * a i ∂gibbs q μ w
  exact integral_finsetSum _ fun i _ => by simpa using integrable_dot hq μ w (Pi.single i (u i))

theorem integral_mul_exp_dot (hq : Coercive q) (μ : ℝ) (w u : Fin n → ℝ) (f : (Fin n → ℝ) → ℝ) :
    ∫ y, f y * Real.exp (u ⬝ᵥ y) ∂gibbs q μ w =
      (∫ y, f y ∂gibbs q μ (w + u)) * (part q μ (w + u) / part q μ w) := by
  rw [← mul_div_assoc, eq_div_iff (part_pos hq μ w).ne', mul_comm, gibbs_integral hq, mul_comm,
    gibbs_integral hq]
  --> ⊢ ∫ (y : Fin n → ℝ) in orth μ n, f y * Real.exp (u ⬝ᵥ y) * Real.exp (energy q w y) = ∫ (y : Fin n → ℝ) in orth μ n, f y * Real.exp (energy q (w + u) y)
  congr 1 with y
  --> y : Fin n → ℝ
  --> ⊢ f y * Real.exp (u ⬝ᵥ y) * Real.exp (energy q w y) = f y * Real.exp (energy q (w + u) y)
  rw [energy_add, Real.exp_add]
  --> ⊢ f y * Real.exp (u ⬝ᵥ y) * Real.exp (energy q w y) = f y * (Real.exp (energy q w y) * Real.exp (u ⬝ᵥ y))
  ring

theorem integral_exp_dot (hq : Coercive q) (μ : ℝ) (w u : Fin n → ℝ) :
    ∫ y, Real.exp (u ⬝ᵥ y) ∂gibbs q μ w = part q μ (w + u) / part q μ w := by
  have := gibbs_prob hq μ (w + u)
  --> this : IsProbabilityMeasure (gibbs q μ (w + u))
  simpa using integral_mul_exp_dot hq μ w u fun _ => 1

theorem integral_exp_dot' (hq : Coercive q) (μ : ℝ) (w u : Fin n → ℝ) :
    ∫ y, Real.exp (u ⬝ᵥ y) ∂gibbs q μ w =
      Real.exp (Real.log (part q μ (w + u)) - Real.log (part q μ w)) := by
  rw [integral_exp_dot hq, Real.exp_sub, Real.exp_log (part_pos hq _ _), Real.exp_log (part_pos hq _ _)]

/-- Jensen's inequality. -/
theorem log_part_ge (hq : Coercive q) (μ : ℝ) (w u : Fin n → ℝ) :
    Real.log (part q μ w) + u ⬝ᵥ mean q μ w ≤ Real.log (part q μ (w + u)) := by
  have := gibbs_prob hq μ w
  --> this : IsProbabilityMeasure (gibbs q μ w)
  have := convexOn_exp.map_integral_le Real.continuousOn_exp isClosed_univ (by simp)
    (integrable_dot hq μ w u) (integrable_exp_dot hq μ w u)
  --> this : Real.exp (∫ (x : Fin n → ℝ), u ⬝ᵥ x ∂gibbs q μ w) ≤ ∫ (x : Fin n → ℝ), Real.exp (u ⬝ᵥ x) ∂gibbs q μ w
  rw [integral_exp_dot' hq, integral_dot hq, Real.exp_le_exp] at this
  --> this : u ⬝ᵥ mean q μ w ≤ Real.log (part q μ (w + u)) - Real.log (part q μ w)
  linarith

theorem log_part_midpoint (hq : Coercive q) (μ : ℝ) (w : Fin n → ℝ) {u : Fin n → ℝ} {v : ℝ}
    (hv : ∀ y, 2 * (u ⬝ᵥ y) - toep q y ≤ v) :
    Real.log (part q μ w) + Real.log (part q μ (w + u + u)) ≤ 2 * Real.log (part q μ (w + u)) + v := by
  have ms := (isOpen_orth μ n).measurableSet
  --> ms : MeasurableSet (orth μ n)
  let F (w : Fin n → ℝ) := (orth μ n).indicator fun y => Real.exp (energy q w y)
  have m (w) : Measurable (F w) := (continuous_energy q w).measurable.exp.indicator ms
  have p (w y) : 0 ≤ F w y := Set.indicator_nonneg (fun _ _ => (Real.exp_pos _).le) _
  have e (w) : ∫ y, F w y = part q μ w := integral_indicator ms
  have key := Prekopa.pl_integral (m w) (m (w + u + u)) ((m (w + u)).const_mul (Real.exp (v / 2)))
    (p _) (p _) (fun y => mul_nonneg (Real.exp_pos _).le (p _ y))
    (((integrable_exp hq _).indicator ms).const_mul _) fun x y => by
      --> x y : Fin n → ℝ
      --> ⊢ F w x * F (w + u + u) y ≤ (Real.exp (v / 2) * F (w + u) fun i => (x i + y i) / 2) ^ 2
      by_cases hx : x ∈ orth μ n; swap
      --> hx : x ∉ orth μ n
      · simp [F, hx, sq_nonneg]
      --> hx : x ∈ orth μ n
      by_cases hy : y ∈ orth μ n; swap
      --> hy : y ∉ orth μ n
      · simp [F, hy, sq_nonneg]
      --> hy : y ∈ orth μ n
      have hz : (fun i => (x i + y i) / 2) ∈ orth μ n := fun i => by linarith [hx i, hy i]
      simp only [F, Set.indicator_of_mem, hx, hy, hz, sq, ← Real.exp_add, Real.exp_le_exp]
      --> ⊢ energy q w x + energy q (w + u + u) y ≤ (v / 2 + energy q (w + u) fun i => (x i + y i) / 2) + (v / 2 + energy q (w + u) fun i => (x i + y i) / 2)
      generalize ez : (fun i => (x i + y i) / 2) = z
      --> z : Fin n → ℝ;  ez : (fun i => (x i + y i) / 2) = z
      --> ⊢ energy q w x + energy q (w + u + u) y ≤ v / 2 + energy q (w + u) z + (v / 2 + energy q (w + u) z)
      obtain ⟨d, rfl, rfl⟩ : ∃ d, x = z - d ∧ y = z + d :=
        ⟨y - z, by ext; simp [← ez]; ring, by simp⟩
      --> ⊢ energy q w (z - d) + energy q (w + u + u) (z + d) ≤ v / 2 + energy q (w + u) z + (v / 2 + energy q (w + u) z)
      simp only [energy, toep_add, toep_sub, dotProduct_add, dotProduct_sub, add_dotProduct]
      --> ⊢ -(toep q z - 2 * z ⬝ᵥ mat q n *ᵥ d + toep q d) / 2 + (w ⬝ᵥ z - w ⬝ᵥ d) + (-(toep q z + 2 * z ⬝ᵥ mat q n *ᵥ d + toep q d) / 2 + (w ⬝ᵥ z + u ⬝ᵥ z + u ⬝ᵥ z + (w ⬝ᵥ d + u ⬝ᵥ d + u ⬝ᵥ d))) ≤ v / 2 + (-toep q z / 2 + (w ⬝ᵥ z + u ⬝ᵥ z)) + (v / 2 + (-toep q z / 2 + (w ⬝ᵥ z + u ⬝ᵥ z)))
      linarith [hv d]
  --> key : (∫ (x : Fin n → ℝ), F w x) * ∫ (x : Fin n → ℝ), F (w + u + u) x ≤ (∫ (x : Fin n → ℝ), Real.exp (v / 2) * F (w + u) x) ^ 2
  rw [integral_const_mul, e, e, e] at key
  --> key : part q μ w * part q μ (w + u + u) ≤ (Real.exp (v / 2) * part q μ (w + u)) ^ 2
  have z := part_pos (n := n) hq μ
  --> z : ∀ (w : Fin n → ℝ), 0 < part q μ w
  have := Real.log_le_log (mul_pos (z _) (z _)) key
  --> this : Real.log (part q μ w * part q μ (w + u + u)) ≤ Real.log ((Real.exp (v / 2) * part q μ (w + u)) ^ 2)
  rw [Real.log_pow, Real.log_mul (z _).ne' (z _).ne', Real.log_mul (by positivity) (z _).ne',
    Real.log_exp] at this
  --> this : Real.log (part q μ w) + Real.log (part q μ (w + u + u)) ≤ ↑2 * (v / 2 + Real.log (part q μ (w + u)))
  push_cast at this
  --> this : Real.log (part q μ w) + Real.log (part q μ (w + u + u)) ≤ 2 * (v / 2 + Real.log (part q μ (w + u)))
  linarith

theorem log_part_le (hq : Coercive q) (μ : ℝ) (w : Fin n → ℝ) {u : Fin n → ℝ} {v : ℝ}
    (hv : ∀ y, 2 * (u ⬝ᵥ y) - toep q y ≤ v) :
    Real.log (part q μ (w + u)) ≤ Real.log (part q μ w) + u ⬝ᵥ mean q μ w + v / 2 := by
  have := gibbs_prob hq μ w
  --> this : IsProbabilityMeasure (gibbs q μ w)
  have e (s : ℝ) : Real.log (mgf (u ⬝ᵥ ·) (gibbs q μ w) s) =
      Real.log (part q μ (w + s • u)) - Real.log (part q μ w) := by
    simpa [mgf] using congrArg Real.log (integral_exp_dot' hq μ w (s • u))
  have d := ((hasDerivAt_mgf (mem_interior_expSet hq μ w u 0)).log (by simp)).fun_sub
    ((hasDerivAt_pow 2 (0 : ℝ)).mul_const (v / 2))
  --> d : HasDerivAt (fun i => Real.log (mgf (fun x => u ⬝ᵥ x) (gibbs q μ w) i) - i ^ 2 * (v / 2)) ((∫ (x : Fin n → ℝ), (fun ω => u ⬝ᵥ ω * Real.exp (0 * u ⬝ᵥ ω)) x ∂gibbs q μ w) / mgf (fun x => u ⬝ᵥ x) (gibbs q μ w) 0 - ↑2 * 0 ^ (2 - 1) * (v / 2)) 0
  have := Prekopa.le_tangent d fun s => by
    --> s : ℝ
    --> ⊢ Real.log (mgf (fun x => u ⬝ᵥ x) (gibbs q μ w) 0) - 0 ^ 2 * (v / 2) + (Real.log (mgf (fun x => u ⬝ᵥ x) (gibbs q μ w) (2 * s)) - (2 * s) ^ 2 * (v / 2)) ≤ 2 * (Real.log (mgf (fun x => u ⬝ᵥ x) (gibbs q μ w) s) - s ^ 2 * (v / 2))
    have := log_part_midpoint hq μ w (bound_smul hq hv s)
    --> this : Real.log (part q μ w) + Real.log (part q μ (w + s • u + s • u)) ≤ 2 * Real.log (part q μ (w + s • u)) + s ^ 2 * v
    simp only [e, two_mul s, add_smul, zero_smul, add_zero, ← add_assoc]
    --> ⊢ Real.log (part q μ w) - Real.log (part q μ w) - 0 ^ 2 * (v / 2) + (Real.log (part q μ (w + s • u + s • u)) - Real.log (part q μ w) - (s + s) ^ 2 * (v / 2)) ≤ 2 * (Real.log (part q μ (w + s • u)) - Real.log (part q μ w) - s ^ 2 * (v / 2))
    linarith
  --> this : Real.log (mgf (fun x => u ⬝ᵥ x) (gibbs q μ w) 1) - 1 ^ 2 * (v / 2) ≤ Real.log (mgf (fun x => u ⬝ᵥ x) (gibbs q μ w) 0) - 0 ^ 2 * (v / 2) + ((∫ (x : Fin n → ℝ), (fun ω => u ⬝ᵥ ω * Real.exp (0 * u ⬝ᵥ ω)) x ∂gibbs q μ w) / mgf (fun x => u ⬝ᵥ x) (gibbs q μ w) 0 - ↑2 * 0 ^ (2 - 1) * (v / 2))
  simp [e, integral_dot hq] at this
  --> this : Real.log (part q μ (w + u)) ≤ u ⬝ᵥ mean q μ w + v / 2 + Real.log (part q μ w)
  linarith

theorem bregman_ge (hq : Coercive q) (μ : ℝ) (w w' : Fin n → ℝ) :
    Real.log (part q μ w') + (w - w') ⬝ᵥ mean q μ w' + toep q (mean q μ w' - mean q μ w) / 2 ≤
      Real.log (part q μ w) := by
  set D := mean q μ w' - mean q μ w
  --> ⊢ Real.log (part q μ w') + (w - w') ⬝ᵥ mean q μ w' + toep q D / 2 ≤ Real.log (part q μ w)
  have h1 := log_part_le hq μ w (bound_mulVec hq D)
  --> h1 : Real.log (part q μ (w + mat q n *ᵥ D)) ≤ Real.log (part q μ w) + mat q n *ᵥ D ⬝ᵥ mean q μ w + toep q D / 2
  have h2 := log_part_ge hq μ w' (w - w' + mat q n *ᵥ D)
  --> h2 : Real.log (part q μ w') + (w - w' + mat q n *ᵥ D) ⬝ᵥ mean q μ w' ≤ Real.log (part q μ (w' + (w - w' + mat q n *ᵥ D)))
  rw [← add_assoc, add_sub_cancel, add_dotProduct] at h2
  --> h2 : Real.log (part q μ w') + ((w - w') ⬝ᵥ mean q μ w' + mat q n *ᵥ D ⬝ᵥ mean q μ w') ≤ Real.log (part q μ (w + mat q n *ᵥ D))
  have h3 : toep q D = (mat q n *ᵥ D) ⬝ᵥ mean q μ w' - (mat q n *ᵥ D) ⬝ᵥ mean q μ w := by
    rw [← dotProduct_sub, dotProduct_comm, toep_eq]
  linarith

/-- Co-coercivity of the map from the field to the mean. -/
theorem cocoercive (hq : Coercive q) (μ : ℝ) (w φ : Fin n → ℝ) :
    toep q (mean q μ (w + φ) - mean q μ w) ≤ φ ⬝ᵥ (mean q μ (w + φ) - mean q μ w) := by
  have h1 := bregman_ge hq μ w (w + φ)
  --> h1 : Real.log (part q μ (w + φ)) + (w - (w + φ)) ⬝ᵥ mean q μ (w + φ) + toep q (mean q μ (w + φ) - mean q μ w) / 2 ≤ Real.log (part q μ w)
  have h2 := bregman_ge hq μ (w + φ) w
  --> h2 : Real.log (part q μ w) + (w + φ - w) ⬝ᵥ mean q μ w + toep q (mean q μ w - mean q μ (w + φ)) / 2 ≤ Real.log (part q μ (w + φ))
  simp only [toep_sub, sub_dotProduct, add_dotProduct, dotProduct_sub, mat_symm (mean q μ w)] at h1 h2 ⊢
  --> h1 : Real.log (part q μ (w + φ)) + (w ⬝ᵥ mean q μ (w + φ) - (w ⬝ᵥ mean q μ (w + φ) + φ ⬝ᵥ mean q μ (w + φ))) + (toep q (mean q μ (w + φ)) - 2 * mean q μ (w + φ) ⬝ᵥ mat q n *ᵥ mean q μ w + toep q (mean q μ w)) / 2 ≤ Real.log (part q μ w)
  --> h2 : Real.log (part q μ w) + (w ⬝ᵥ mean q μ w + φ ⬝ᵥ mean q μ w - w ⬝ᵥ mean q μ w) + (toep q (mean q μ w) - 2 * mean q μ (w + φ) ⬝ᵥ mat q n *ᵥ mean q μ w + toep q (mean q μ (w + φ))) / 2 ≤ Real.log (part q μ (w + φ))
  --> ⊢ toep q (mean q μ (w + φ)) - 2 * mean q μ (w + φ) ⬝ᵥ mat q n *ᵥ mean q μ w + toep q (mean q μ w) ≤ φ ⬝ᵥ mean q μ (w + φ) - φ ⬝ᵥ mean q μ w
  linarith

theorem tilt_mean (hq : Coercive q) (μ : ℝ) (w u φ : Fin n → ℝ) {v : ℝ}
    (hv : ∀ y, 2 * (u ⬝ᵥ y - φ ⬝ᵥ y) - toep q y ≤ v) :
    u ⬝ᵥ mean q μ w - v / 4 ≤ u ⬝ᵥ mean q μ (w + φ) := by
  have h1 := cocoercive hq μ w φ
  --> h1 : toep q (mean q μ (w + φ) - mean q μ w) ≤ φ ⬝ᵥ (mean q μ (w + φ) - mean q μ w)
  have h2 := hv ((-2 : ℝ) • (mean q μ (w + φ) - mean q μ w))
  --> h2 : 2 * (u ⬝ᵥ -2 • (mean q μ (w + φ) - mean q μ w) - φ ⬝ᵥ -2 • (mean q μ (w + φ) - mean q μ w)) - toep q (-2 • (mean q μ (w + φ) - mean q μ w)) ≤ v
  simp only [toep_smul, dotProduct_smul, dotProduct_sub, smul_eq_mul] at h1 h2
  --> h1 : toep q (mean q μ (w + φ) - mean q μ w) ≤ φ ⬝ᵥ mean q μ (w + φ) - φ ⬝ᵥ mean q μ w
  --> h2 : 2 * (-2 * (u ⬝ᵥ mean q μ (w + φ) - u ⬝ᵥ mean q μ w) - -2 * (φ ⬝ᵥ mean q μ (w + φ) - φ ⬝ᵥ mean q μ w)) - (-2) ^ 2 * toep q (mean q μ (w + φ) - mean q μ w) ≤ v
  linarith

theorem lin_eq (u : ℕ → ℝ) (y : Fin n → ℝ) : lin u y = (fun i : Fin n => u i) ⬝ᵥ y := rfl

theorem ham_cons (κ x : ℝ) (y : Fin n → ℝ) : ham q κ (Fin.cons x y : Fin (n + 1) → ℝ) =
    -q 0 * x ^ 2 / 2 - κ * x - x * lin (fun k => q (k + 1)) y + ham q κ y := by
  simp only [ham, toep_cons, Fin.sum_cons]
  --> ⊢ -(q 0 * x ^ 2 + 2 * x * lin (fun k => q (k + 1)) y + toep q y) / 2 - κ * (x + ∑ i, y i) = … + (-toep q y / 2 - κ * ∑ i, y i)
  ring

theorem consEquiv_orth (μ : ℝ) (n : ℕ) : MeasurePreserving (Prekopa.consEquiv n)
    ((volume.restrict (Set.Ioi (-μ))).prod (volume.restrict (orth μ n)))
    (volume.restrict (orth μ (n + 1))) := by
  rw [Measure.prod_restrict]
  --> ⊢ MeasurePreserving (⇑(Prekopa.consEquiv n)) ((ℙ.prod ℙ).restrict (Set.Ioi (-μ) ×ˢ orth μ n)) (ℙ.restrict (orth μ (n + 1)))
  convert (Prekopa.consEquiv_preserving n).restrict_preimage (isOpen_orth μ (n + 1)).measurableSet
  --> ⊢ Set.Ioi (-μ) ×ˢ orth μ n = ⇑(Prekopa.consEquiv n) ⁻¹' orth μ (n + 1)
  ext p
  --> p : ℝ × (Fin n → ℝ)  ⊢ p ∈ Set.Ioi (-μ) ×ˢ orth μ n ↔ p ∈ ⇑(Prekopa.consEquiv n) ⁻¹' orth μ (n + 1)
  simp [orth, Prekopa.consEquiv_apply, Fin.forall_fin_succ]

end

end PE.Gibbs

end

section -- PE.Chain


/-! Basic facts about the chain measure, and its concentration (from Prékopa's theorem). -/

namespace PE

open MeasureTheory Finset

variable {q : ℕ → ℝ}

theorem integrable_exp_ham (hq : Coercive q) (κ R : ℝ) (n : ℕ) :
    Integrable fun y : Fin n → ℝ => Real.exp (ham q κ y + R * ∑ i, |y i|) := by
  rw [Gibbs.ham_eq]
  --> ⊢ Integrable (fun y => Real.exp (Gibbs.energy q (fun x => -κ) y + R * ∑ i, |y i|)) volume
  exact Gibbs.integrable_exp_abs hq _ R

theorem partFn_pos (hq : Coercive q) (μ κ : ℝ) (n : ℕ) : 0 < partFn q μ κ n := by
  rw [Gibbs.partFn_eq]
  --> ⊢ 0 < Gibbs.part q μ fun x => -κ
  exact Gibbs.part_pos hq μ _

theorem chain_prob (hq : Coercive q) (μ κ : ℝ) (n : ℕ) : IsProbabilityMeasure (chain q μ κ n) := by
  rw [Gibbs.chain_eq]
  --> ⊢ IsProbabilityMeasure (Gibbs.gibbs q μ fun x => -κ)
  exact Gibbs.gibbs_prob hq μ _

theorem chain_integral (hq : Coercive q) (μ κ : ℝ) {n : ℕ} (f : (Fin n → ℝ) → ℝ) :
    partFn q μ κ n * ∫ y, f y ∂chain q μ κ n = ∫ y in orth μ n, f y * Real.exp (ham q κ y) := by
  rw [Gibbs.partFn_eq, Gibbs.chain_eq, Gibbs.ham_eq, Gibbs.gibbs_integral hq]

theorem chain_integrable (hq : Coercive q) (μ κ : ℝ) {n : ℕ} {f : (Fin n → ℝ) → ℝ}
    (hf : Measurable f) (K R : ℝ) (hb : ∀ y, |f y| ≤ K * Real.exp (R * ∑ i, |y i|)) :
    Integrable f (chain q μ κ n) := by
  rw [Gibbs.chain_eq]
  --> ⊢ Integrable f (Gibbs.gibbs q μ fun x => -κ)
  exact Gibbs.gibbs_integrable hq μ _ hf K R hb

/-- Linear functionals are sub-Gaussian around their mean. -/
theorem chain_mgf (hq : Coercive q) (μ κ : ℝ) (n : ℕ) (u : ℕ → ℝ) (v : ℝ)
    (hv : ∀ y : Fin n → ℝ, 2 * lin u y - toep q y ≤ v) :
    ∫ y, Real.exp (lin u y) ∂chain q μ κ n ≤ Real.exp (∫ y, lin u y ∂chain q μ κ n + v / 2) := by
  simp only [Gibbs.chain_eq, Gibbs.lin_eq] at hv ⊢
  --> hv : ∀ (y : Fin n → ℝ), 2 * (fun i => u ↑i) ⬝ᵥ y - toep q y ≤ v
  --> ⊢ (∫ (y : Fin n → ℝ), Real.exp ((fun i => u ↑i) ⬝ᵥ y) ∂Gibbs.gibbs q μ fun x => -κ) ≤ Real.exp ((∫ (y : Fin n → ℝ), (fun i => u ↑i) ⬝ᵥ y ∂Gibbs.gibbs q μ fun x => -κ) + v / 2)
  rw [Gibbs.integral_exp_dot' hq, Gibbs.integral_dot hq, Real.exp_le_exp]
  --> ⊢ Real.log (Gibbs.part q μ ((fun x => -κ) + fun i => u ↑i)) - Real.log (Gibbs.part q μ fun x => -κ) ≤ ((fun i => u ↑i) ⬝ᵥ Gibbs.mean q μ fun x => -κ) + v / 2
  linarith [Gibbs.log_part_le hq μ (fun _ => -κ) hv]

theorem chain_subG (hq : Coercive q) (μ κ : ℝ) (n : ℕ) {u : ℕ → ℝ} {a v : ℝ}
    (hv : NormSqLE q u (v ^ 2)) (ha : |∫ y, lin u y ∂chain q μ κ n| ≤ a) :
    SubG (chain q μ κ n) (fun y => lin u y) a v := by
  refine ⟨by unfold lin; fun_prop, fun t => ?_⟩
  --> t : ℝ
  --> ⊢ Integrable (fun ω => Real.exp (t * (fun y => lin u y) ω)) (chain q μ κ n) ∧ ∫ (ω : Fin n → ℝ), Real.exp (t * (fun y => lin u y) ω) ∂chain q μ κ n ≤ Real.exp (|t| * a + t ^ 2 * v ^ 2 / 2)
  have e (y : Fin n → ℝ) : t * lin u y = lin (t • u) y := by simp [lin, mul_sum, mul_assoc]
  simp only [e]
  --> ⊢ Integrable (fun ω => Real.exp (lin (t • u) ω)) (chain q μ κ n) ∧ ∫ (ω : Fin n → ℝ), Real.exp (lin (t • u) ω) ∂chain q μ κ n ≤ …
  refine ⟨Gibbs.chain_eq μ κ ▸ Gibbs.integrable_exp_dot hq μ _ _, ?_⟩
  --> ⊢ ∫ (ω : Fin n → ℝ), Real.exp (lin (t • u) ω) ∂chain q μ κ n ≤ Real.exp (|t| * a + t ^ 2 * v ^ 2 / 2)
  refine (chain_mgf hq μ κ n (t • u) _ (Gibbs.bound_smul hq (u := fun i : Fin n => u i) (hv n) t)).trans ?_
  --> ⊢ Real.exp (∫ (y : Fin n → ℝ), lin (t • u) y ∂chain q μ κ n + t ^ 2 * v ^ 2 / 2) ≤ …
  simp only [← e, integral_const_mul]
  --> ⊢ Real.exp (t * ∫ (a : Fin n → ℝ), lin u a ∂chain q μ κ n + t ^ 2 * v ^ 2 / 2) ≤ …
  gcongr Real.exp (?_ + _)
  --> ⊢ t * ∫ (a : Fin n → ℝ), lin u a ∂chain q μ κ n ≤ |t| * a
  exact (le_abs_self _).trans (by rw [abs_mul]; /-> ⊢ |t| * |∫ (a : Fin n → ℝ), lin u a ∂chain q μ κ n| ≤ |t| * a -/ gcongr)

/-- Co-coercivity of the map from an external field `φ` to the mean. -/
theorem chain_tilt_mean (hq : Coercive q) (μ κ : ℝ) (n : ℕ) (u φ : ℕ → ℝ) (v : ℝ)
    (hv : ∀ y : Fin n → ℝ, 2 * (lin u y - lin φ y) - toep q y ≤ v) :
    (∫ y, lin u y ∂chain q μ κ n - v / 4) * ∫ y, Real.exp (lin φ y) ∂chain q μ κ n ≤
      ∫ y, lin u y * Real.exp (lin φ y) ∂chain q μ κ n := by
  simp only [Gibbs.chain_eq, Gibbs.lin_eq] at hv ⊢
  --> hv : ∀ (y : Fin n → ℝ), 2 * ((fun i => u ↑i) ⬝ᵥ y - (fun i => φ ↑i) ⬝ᵥ y) - toep q y ≤ v
  --> ⊢ (((∫ (y : Fin n → ℝ), (fun i => u ↑i) ⬝ᵥ y ∂Gibbs.gibbs q μ fun x => -κ) - v / 4) * ∫ (y : Fin n → ℝ), Real.exp ((fun i => φ ↑i) ⬝ᵥ y) ∂Gibbs.gibbs q μ fun x => -κ) ≤ ∫ (y : Fin n → ℝ), (fun i => u ↑i) ⬝ᵥ y * Real.exp ((fun i => φ ↑i) ⬝ᵥ y) ∂Gibbs.gibbs q μ fun x => -κ
  rw [Gibbs.integral_mul_exp_dot hq, Gibbs.integral_exp_dot hq, Gibbs.integral_dot hq,
    Gibbs.integral_dot hq]
  --> ⊢ (((fun i => u ↑i) ⬝ᵥ Gibbs.mean q μ fun x => -κ) - v / 4) * (Gibbs.part q μ ((fun x => -κ) + fun i => φ ↑i) / Gibbs.part q μ fun x => -κ) ≤ (fun i => u ↑i) ⬝ᵥ Gibbs.mean q μ ((fun x => -κ) + fun i => φ ↑i) * (Gibbs.part q μ ((fun x => -κ) + fun i => φ ↑i) / Gibbs.part q μ fun x => -κ)
  exact mul_le_mul_of_nonneg_right (Gibbs.tilt_mean hq μ _ _ _ hv)
    (div_pos (Gibbs.part_pos hq μ _) (Gibbs.part_pos hq μ _)).le

/-- The transfer operator. -/
theorem chain_succ (hq : Coercive q) (μ κ : ℝ) {n : ℕ} {f : (Fin (n + 1) → ℝ) → ℝ}
    (hf : Integrable f (chain q μ κ (n + 1))) :
    partFn q μ κ (n + 1) * ∫ y, f y ∂chain q μ κ (n + 1) =
      partFn q μ κ n * ∫ y, (∫ x in Set.Ioi (-μ), f (Fin.cons x y) *
        Real.exp (-q 0 * x ^ 2 / 2 - κ * x - x * lin (fun k => q (k + 1)) y)) ∂chain q μ κ n := by
  have mp := Gibbs.consEquiv_orth μ n
  --> mp : MeasurePreserving (⇑(Prekopa.consEquiv n)) ((volume.restrict (Set.Ioi (-μ))).prod (volume.restrict (orth μ n))) (volume.restrict (orth μ (n + 1)))
  rw [Gibbs.chain_eq, Gibbs.gibbs_integrable_iff hq, ← Gibbs.ham_eq] at hf
  --> hf : IntegrableOn (fun y => f y * Real.exp (ham q κ y)) (orth μ (n + 1)) volume
  rw [chain_integral hq, chain_integral hq, ← mp.integral_comp']
  --> ⊢ ∫ (x : ℝ × (Fin n → ℝ)), f ((Prekopa.consEquiv n) x) * Real.exp (ham q κ ((Prekopa.consEquiv n) x)) ∂(volume.restrict (Set.Ioi (-μ))).prod (volume.restrict (orth μ n)) = ∫ (y : Fin n → ℝ) in orth μ n, (∫ (x : ℝ) in Set.Ioi (-μ), …) * Real.exp (ham q κ y)
  refine (integral_prod_symm _ (mp.integrable_comp_of_integrable hf)).trans ?_
  --> ⊢ ∫ (y : Fin n → ℝ) in orth μ n, ∫ (x : ℝ) in Set.Ioi (-μ), ((fun y => f y * Real.exp (ham q κ y)) ∘ ⇑(Prekopa.consEquiv n)) (x, y) = …
  simp only [Function.comp, Prekopa.consEquiv_apply, Gibbs.ham_cons, Real.exp_add, ← mul_assoc,
    integral_mul_const]

end PE

end

section -- PE.MeanAlg


/-! The deterministic part of `mean_bound`: the dual norm, the field on a window, and averages. -/

namespace PE.MeanAux

open Finset Filter Topology

noncomputable section

variable {q : ℕ → ℝ} {n L : ℕ} {γ : ℝ}

/-- The bilinear form of `toep`. -/
def bil (q : ℕ → ℝ) (x y : Fin n → ℝ) : ℝ := ∑ i : Fin n, ∑ j : Fin n, x i * q (Nat.dist i j) * y j

theorem bil_comm (q : ℕ → ℝ) (x y : Fin n → ℝ) : bil q x y = bil q y x := by
  rw [bil, sum_comm]
  --> ⊢ ∑ y_1, ∑ x_1, x x_1 * q ((↑x_1).dist ↑y_1) * y y_1 = bil q y x
  exact sum_congr rfl fun i _ => sum_congr rfl fun j _ => by rw [Nat.dist_comm]; /-> i : Fin n;  x✝¹ : i ∈ univ;  j : Fin n;  x✝ : j ∈ univ  ⊢ x j * q ((↑i).dist ↑j) * y i = y i * q ((↑i).dist ↑j) * x j -/ ring

theorem toep_smul' (a : ℝ) (y : Fin n → ℝ) : toep q (a • y) = a ^ 2 * toep q y := by
  simp only [toep, mul_sum, Pi.smul_apply, smul_eq_mul]
  exact sum_congr rfl fun i _ => sum_congr rfl fun j _ => by ring

theorem toep_add_smul' (q : ℕ → ℝ) (x y : Fin n → ℝ) (a : ℝ) :
    toep q (x + a • y) = toep q x + 2 * a * bil q y x + a ^ 2 * toep q y := by
  have : toep q (x + a • y) = toep q x + a * bil q x y + a * bil q y x + a ^ 2 * toep q y := by
    simp only [toep, bil, mul_sum, ← sum_add_distrib, Pi.add_apply, Pi.smul_apply, smul_eq_mul]
    --> ⊢ ∑ x_1, ∑ x_2, (x x_1 + a * y x_1) * q ((↑x_1).dist ↑x_2) * (x x_2 + a * y x_2) = ∑ x_1, ∑ x_2, (x x_1 * q ((↑x_1).dist ↑x_2) * x x_2 + a * (x x_1 * q ((↑x_1).dist ↑x_2) * y x_2) + a * (y x_1 * q ((↑x_1).dist ↑x_2) * x x_2) + a ^ 2 * (y x_1 * q ((↑x_1).dist ↑x_2) * y x_2))
    exact sum_congr rfl fun i _ => sum_congr rfl fun j _ => by ring
  rw [this, bil_comm q x y]
  --> ⊢ toep q x + a * bil q y x + a * bil q y x + a ^ 2 * toep q y = toep q x + 2 * a * bil q y x + a ^ 2 * toep q y
  ring

theorem toep_nonneg' (hq : Coercive q) (y : Fin n → ℝ) : 0 ≤ toep q y := by
  obtain ⟨c, hc, h⟩ := hq
  exact le_trans (by positivity) (h n y)

def qmat (q : ℕ → ℝ) (n : ℕ) : Matrix (Fin n) (Fin n) ℝ := .of fun i j => q (Nat.dist i j)

def qsolve (q : ℕ → ℝ) (w : Fin n → ℝ) : Fin n → ℝ := (qmat q n)⁻¹.mulVec w

/-- The squared dual norm `wᵀ Q⁻¹ w`. -/
def dualSq (q : ℕ → ℝ) (w : Fin n → ℝ) : ℝ := toep q (qsolve q w)

theorem bil_eq_qmat (x y : Fin n → ℝ) : bil q x y = x ⬝ᵥ (qmat q n).mulVec y := by
  simp only [bil, dotProduct, Matrix.mulVec, qmat, Matrix.of_apply, mul_sum, mul_assoc]

theorem bil_qsolve (hq : Coercive q) (w y : Fin n → ℝ) : bil q (qsolve q w) y = w ⬝ᵥ y := by
  have hd : (qmat q n).det ≠ 0 := by
    intro h0
    --> h0 : (qmat q n).det = 0  ⊢ False
    obtain ⟨v, hv, hv0⟩ := Matrix.exists_mulVec_eq_zero_iff.2 h0
    --> v : Fin n → ℝ;  hv : v ≠ 0;  hv0 : (qmat q n).mulVec v = 0
    obtain ⟨c, hc, h⟩ := hq
    --> c : ℝ;  hc : c > 0;  h : ∀ (n : ℕ) (y : Fin n → ℝ), c * ∑ i, y i ^ 2 ≤ toep q y
    obtain ⟨i, hi⟩ := Function.ne_iff.1 hv
    --> i : Fin n;  hi : v i ≠ 0 i
    have h1 : c * ∑ i, v i ^ 2 ≤ bil q v v := h n v
    rw [bil_eq_qmat, hv0, dotProduct_zero] at h1
    --> h1 : c * ∑ i, v i ^ 2 ≤ 0
    have h2 : 0 < ∑ i, v i ^ 2 :=
      sum_pos' (fun _ _ => sq_nonneg _) ⟨i, mem_univ _, sq_pos_iff.2 hi⟩
    exact absurd h1 (mul_pos hc h2).not_ge
  rw [bil_comm, bil_eq_qmat, qsolve, Matrix.mulVec_mulVec, Matrix.mul_nonsing_inv _ hd.isUnit,
    Matrix.one_mulVec, dotProduct_comm]

theorem le_dualSq (hq : Coercive q) (w y : Fin n → ℝ) : 2 * (w ⬝ᵥ y) - toep q y ≤ dualSq q w := by
  have := toep_nonneg' hq (y + (-1 : ℝ) • qsolve q w)
  --> this : 0 ≤ toep q (y + -1 • qsolve q w)
  rw [toep_add_smul', bil_qsolve hq] at this
  --> this : 0 ≤ toep q y + 2 * -1 * w ⬝ᵥ y + (-1) ^ 2 * toep q (qsolve q w)
  rw [dualSq]
  --> ⊢ 2 * w ⬝ᵥ y - toep q y ≤ toep q (qsolve q w)
  linarith

theorem dualSq_le (hq : Coercive q) {w : Fin n → ℝ} {v : ℝ}
    (h : ∀ y, 2 * (w ⬝ᵥ y) - toep q y ≤ v) : dualSq q w ≤ v := by
  have h1 : toep q (qsolve q w) = _ := bil_qsolve hq w (qsolve q w)
  --> h1 : toep q (qsolve q w) = w ⬝ᵥ qsolve q w
  have h2 := h (qsolve q w)
  --> h2 : 2 * w ⬝ᵥ qsolve q w - toep q (qsolve q w) ≤ v
  rw [dualSq]
  --> ⊢ toep q (qsolve q w) ≤ v
  linarith

theorem dualSq_add_le (hq : Coercive q) (a b : Fin n → ℝ) :
    dualSq q (a + b) ≤ 2 * dualSq q a + 2 * dualSq q b := by
  refine dualSq_le hq fun y => ?_
  --> y : Fin n → ℝ  ⊢ 2 * (a + b) ⬝ᵥ y - toep q y ≤ 2 * dualSq q a + 2 * dualSq q b
  have h1 := le_dualSq hq a ((1 / 2 : ℝ) • y)
  --> h1 : 2 * a ⬝ᵥ (1 / 2) • y - toep q ((1 / 2) • y) ≤ dualSq q a
  have h2 := le_dualSq hq b ((1 / 2 : ℝ) • y)
  --> h2 : 2 * b ⬝ᵥ (1 / 2) • y - toep q ((1 / 2) • y) ≤ dualSq q b
  rw [toep_smul', dotProduct_smul, smul_eq_mul] at h1 h2
  --> h1 : 2 * (1 / 2 * a ⬝ᵥ y) - (1 / 2) ^ 2 * toep q y ≤ dualSq q a
  --> h2 : 2 * (1 / 2 * b ⬝ᵥ y) - (1 / 2) ^ 2 * toep q y ≤ dualSq q b
  rw [add_dotProduct]
  --> ⊢ 2 * (a ⬝ᵥ y + b ⬝ᵥ y) - toep q y ≤ 2 * dualSq q a + 2 * dualSq q b
  linarith

theorem toep_rev' (q : ℕ → ℝ) (y : Fin n → ℝ) : toep q (fun i : Fin n => y i.rev) = toep q y := by
  refine Fintype.sum_equiv Fin.revPerm _ _ fun i => Fintype.sum_equiv Fin.revPerm _ _ fun j => ?_
  --> i j : Fin n
  --> ⊢ (fun i => y i.rev) i * q ((↑i).dist ↑j) * (fun i => y i.rev) j = y (Fin.revPerm i) * q ((↑(Fin.revPerm i)).dist ↑(Fin.revPerm j)) * y (Fin.revPerm j)
  have : Nat.dist i.rev j.rev = Nat.dist i j := by
    simp only [Nat.dist, Fin.val_rev]
    --> ⊢ n - (↑i + 1) - (n - (↑j + 1)) + (n - (↑j + 1) - (n - (↑i + 1))) = ↑i - ↑j + (↑j - ↑i)
    omega
  simp only [Fin.revPerm_apply, this]

theorem dualSq_rev_le (hq : Coercive q) (w : Fin n → ℝ) :
    dualSq q (fun i : Fin n => w i.rev) ≤ dualSq q w := by
  refine dualSq_le hq fun y => le_trans (le_of_eq ?_) (le_dualSq hq w fun i => y i.rev)
  --> y : Fin n → ℝ
  --> ⊢ 2 * (fun i => w i.rev) ⬝ᵥ y - toep q y = (2 * w ⬝ᵥ fun i => y i.rev) - toep q fun i => y i.rev
  rw [toep_rev']
  --> ⊢ 2 * (fun i => w i.rev) ⬝ᵥ y - toep q y = (2 * w ⬝ᵥ fun i => y i.rev) - toep q y
  congr 2
  --> ⊢ (fun i => w i.rev) ⬝ᵥ y = w ⬝ᵥ fun i => y i.rev
  exact Fintype.sum_equiv Fin.revPerm _ _ fun i => by simp

/-- The kernel `K`, translated to the site `p`, applied to `y`. -/
def kconv (K : ℤ → ℝ) (y : Fin L → ℝ) (p : ℕ) : ℝ := ∑ j : Fin L, K ((j : ℕ) - p) * y j

def outKer (q : ℕ → ℝ) (n i : ℕ) (k : ℤ) : ℝ := if 0 ≤ k ∧ k < n then 0 else -q (k - i).natAbs

/-- The field that the other sites exert on the window `[p, p + n)`. -/
def winField (q : ℕ → ℝ) (n : ℕ) (y : Fin L → ℝ) (p : ℕ) (i : Fin n) : ℝ :=
  kconv (outKer q n i) y p

/-- The window `[p, p + n)` of `y`. -/
def win (n : ℕ) (y : Fin L → ℝ) (p : ℕ) (i : Fin n) : ℝ :=
  kconv (fun k => if k = (i : ℕ) then 1 else 0) y p

def cutField (q : ℕ → ℝ) (n L : ℕ) (Y : ℕ → ℝ) (p : ℕ) (i : Fin n) : ℝ :=
  -∑ j ∈ range (L - p), q (i + j + 1) * Y (p + j)

theorem sum_cutField_le (hq : Coercive q) (hf : FieldBound q γ) (n L : ℕ) (Y : ℕ → ℝ)
    (s : Finset ℕ) :
    ∑ p ∈ s, dualSq q (cutField q n L Y p) ≤ γ ^ 2 * toep q fun j : Fin L => Y j := by
  obtain ⟨v, hv, hsum⟩ := hf L Y
  --> v : ℕ → ℝ;  hv : ∀ p < L, NormSqLE q (field q fun j => Y (p + ↑j)) (v p)
  --> hsum : ∑ p ∈ range L, v p ≤ γ ^ 2 * toep q fun j => Y ↑j
  calc ∑ p ∈ s, dualSq q (cutField q n L Y p)
      ≤ ∑ p ∈ s ∪ range L, dualSq q (cutField q n L Y p) :=
        sum_le_sum_of_subset_of_nonneg subset_union_left fun _ _ _ => toep_nonneg' hq _
    _ = ∑ p ∈ range L, dualSq q (cutField q n L Y p) := by
        refine (sum_subset subset_union_right fun p _ hp => ?_).symm
        --> p : ℕ;  x✝ : p ∈ s ∪ range L;  hp : p ∉ range L  ⊢ dualSq q (cutField q n L Y p) = 0
        have : L - p = 0 := by rw [mem_range] at hp; /-> hp : ¬p < L -/ omega
        refine le_antisymm (dualSq_le hq fun y => ?_) (toep_nonneg' hq _)
        --> y : Fin n → ℝ  ⊢ 2 * cutField q n L Y p ⬝ᵥ y - toep q y ≤ 0
        simpa [cutField, dotProduct, this] using toep_nonneg' hq y
    _ ≤ ∑ p ∈ range L, v p := by
        refine sum_le_sum fun p hp => dualSq_le hq fun y => ?_
        --> p : ℕ;  hp : p ∈ range L;  y : Fin n → ℝ  ⊢ 2 * cutField q n L Y p ⬝ᵥ y - toep q y ≤ v p
        simpa only [cutField, dotProduct, lin, field, sum_range] using hv p (mem_range.1 hp) n y
    _ ≤ _ := hsum

theorem winField_eq (Y : ℕ → ℝ) {p : ℕ} (hp : p + n ≤ L) :
    winField q n (fun j : Fin L => Y j) p = cutField q n L (fun j => Y (L - (j + 1))) (L - p) +
      fun i : Fin n => cutField q n L Y (p + n) i.rev := by
  funext i
  --> i : Fin n  ⊢ winField q n (fun j => Y ↑j) p i = (… + …) i
  obtain ⟨b, rfl⟩ := Nat.exists_eq_add_of_le hp
  --> b : ℕ;  hp : p + n ≤ p + n + b
  --> ⊢ winField q n (fun j => Y ↑j) p i = (cutField q n (p + n + b) (fun j => Y (p + n + b - (j + 1))) (p + n + b - p) + fun i => cutField q n (p + n + b) Y (p + n) i.rev) i
  have hi := i.2
  --> hi : ↑i < n
  simp only [winField, kconv, Pi.add_apply, cutField, Fin.val_rev, ← sum_neg_distrib]
  --> ⊢ ∑ x, outKer q n (↑i) (↑↑x - ↑p) * Y ↑x = ∑ x ∈ range (p + n + b - (p + n + b - p)), -(q (↑i + x + 1) * Y (p + n + b - (p + n + b - p + x + 1))) + ∑ x ∈ range (p + n + b - (p + n)), -(q (n - (↑i + 1) + x + 1) * Y (p + n + x))
  rw [Fin.sum_univ_eq_sum_range fun j => outKer q n i (j - p) * Y j, sum_range_add, sum_range_add,
    show p + n + b - (p + n + b - p) = p by omega, Nat.add_sub_cancel_left,
    sum_eq_zero (s := range n), add_zero, ← sum_range_reflect _ p]
  --> ⊢ ∑ j ∈ range p, outKer q n (↑i) (↑(p - 1 - j) - ↑p) * Y (p - 1 - j) + ∑ x ∈ range b, outKer q n (↑i) (↑(p + n + x) - ↑p) * Y (p + n + x) = ∑ x ∈ range p, … + ∑ x ∈ range b, …
  · congr 1 <;> refine sum_congr rfl fun j hj => ?_ <;> rw [mem_range] at hj
    --> j : ℕ;  hj : j < p  ⊢ … = -(q (↑i + j + 1) * Y (p + n + b - (p + n + b - p + j + 1)))
    all_goals
      rw [outKer, if_neg (by omega), neg_mul]
      congr 3 <;> omega
  --> ⊢ ∀ x ∈ range n, outKer q n (↑i) (↑(p + x) - ↑p) * Y (p + x) = 0
  · intro j hj
    --> j : ℕ;  hj : j ∈ range n  ⊢ outKer q n (↑i) (↑(p + j) - ↑p) * Y (p + j) = 0
    rw [mem_range] at hj
    --> hj : j < n
    rw [outKer, if_pos (by omega), zero_mul]

theorem sum_winField_le (hq : Coercive q) (hf : FieldBound q γ) (n : ℕ) (y : Fin L → ℝ) :
    ∑ p ∈ range (L - n), dualSq q (winField q n y p) ≤ 4 * γ ^ 2 * toep q y := by
  obtain ⟨Y, rfl⟩ : ∃ Y : ℕ → ℝ, y = fun j : Fin L => Y j :=
    ⟨fun j => if h : j < L then y ⟨j, h⟩ else 0, by simp⟩
  --> ⊢ ∑ p ∈ range (L - n), dualSq q (winField q n (fun j => Y ↑j) p) ≤ 4 * γ ^ 2 * toep q fun j => Y ↑j
  have h1 := sum_cutField_le hq hf n L Y ((range (L - n)).image (· + n))
  --> h1 : ∑ p ∈ image (fun x => x + n) (range (L - n)), dualSq q (cutField q n L Y p) ≤ γ ^ 2 * toep q fun j => Y ↑j
  have h2 := sum_cutField_le hq hf n L (fun j => Y (L - (j + 1))) ((range (L - n)).image (L - ·))
  --> h2 : ∑ p ∈ image (fun x => L - x) (range (L - n)), dualSq q (cutField q n L (fun j => Y (L - (j + 1))) p) ≤ γ ^ 2 * toep q fun j => Y (L - (↑j + 1))
  have h3 : toep q (fun j : Fin L => Y (L - (j + 1))) = _ := toep_rev' q fun j : Fin L => Y j
  --> h3 : (toep q fun j => Y (L - (↑j + 1))) = toep q fun j => Y ↑j
  rw [sum_image (fun a _ b _ h => by simpa using h)] at h1
  --> h1 : ∑ x ∈ range (L - n), dualSq q (cutField q n L Y (x + n)) ≤ γ ^ 2 * toep q fun j => Y ↑j
  rw [sum_image (fun a ha b hb h => by simp only [mem_coe, mem_range] at *; omega), h3] at h2
  --> h2 : ∑ x ∈ range (L - n), dualSq q (cutField q n L (fun j => Y (L - (j + 1))) (L - x)) ≤ γ ^ 2 * toep q fun j => Y ↑j
  have h4 : ∑ p ∈ range (L - n), dualSq q (winField q n (fun j : Fin L => Y j) p) ≤
      ∑ p ∈ range (L - n), (2 * dualSq q (cutField q n L (fun j => Y (L - (j + 1))) (L - p)) +
        2 * dualSq q (cutField q n L Y (p + n))) := by
    refine sum_le_sum fun p hp => ?_
    --> p : ℕ;  hp : p ∈ range (L - n)
    --> ⊢ dualSq q (winField q n (fun j => Y ↑j) p) ≤ 2 * dualSq q (cutField q n L (fun j => Y (L - (j + 1))) (L - p)) + 2 * dualSq q (cutField q n L Y (p + n))
    rw [mem_range] at hp
    --> hp : p < L - n
    rw [winField_eq Y (by omega)]
    --> ⊢ dualSq q (cutField q n L (fun j => Y (L - (j + 1))) (L - p) + fun i => cutField q n L Y (p + n) i.rev) ≤ …
    refine (dualSq_add_le hq _ _).trans ?_
    --> ⊢ (… + 2 * dualSq q fun i => cutField q n L Y (p + n) i.rev) ≤ 2 * dualSq q (cutField q n L (fun j => Y (L - (j + 1))) (L - p)) + …
    linarith [dualSq_rev_le hq (cutField q n L Y (p + n))]
  rw [sum_add_distrib, ← mul_sum, ← mul_sum] at h4
  --> h4 : … ≤ 2 * ∑ i ∈ range (L - n), dualSq q (cutField q n L (fun j => Y (L - (j + 1))) (L - i)) + 2 * ∑ i ∈ range (L - n), dualSq q (cutField q n L Y (i + n))
  linarith

theorem hasSum_natAbs (hs : Summable q) : HasSum (fun k : ℤ => q k.natAbs) (qsum q) := by
  have h := ((summable_nat_add_iff 1).2 hs).hasSum
  --> h : HasSum (fun n => q (n + 1)) (∑' (b : ℕ), q (b + 1))
  have e : qsum q = ∑' k, q (k + 1) + q (0 : ℤ).natAbs + ∑' k, q (k + 1) := by
    rw [qsum, Int.natAbs_zero]; /-> ⊢ q 0 + 2 * ∑' (k : ℕ), q (k + 1) = ∑' (k : ℕ), q (k + 1) + q 0 + ∑' (k : ℕ), q (k + 1) -/ ring
  rw [e]
  --> ⊢ HasSum (fun k => q k.natAbs) (∑' (k : ℕ), q (k + 1) + q (Int.natAbs 0) + ∑' (k : ℕ), q (k + 1))
  exact HasSum.of_add_one_of_neg_add_one (f := fun k : ℤ => q k.natAbs) h h

theorem summable_outKer (hs : Summable q) (n i : ℕ) : Summable (outKer q n i) := by
  refine ((hasSum_natAbs hs).summable.comp_injective
    (sub_left_injective (b := (i : ℤ)))).norm.of_norm_bounded fun k => ?_
  --> k : ℤ  ⊢ ‖outKer q n i k‖ ≤ ‖((fun k => q k.natAbs) ∘ fun a => a - ↑i) k‖
  rw [outKer]
  --> ⊢ ‖if 0 ≤ k ∧ k < ↑n then 0 else -q (k - ↑i).natAbs‖ ≤ ‖((fun k => q k.natAbs) ∘ fun a => a - ↑i) k‖
  split_ifs <;> simp

theorem sum_shift_eq_image (K : ℤ → ℝ) (j : ℤ) (s : Finset ℕ) :
    ∑ p ∈ s, K (j - p) = ∑ k ∈ s.image fun p : ℕ => j - p, K k :=
  (sum_image fun a _ b _ h => by simpa using h).symm

theorem abs_sum_shift_le {K : ℤ → ℝ} (hK : Summable K) (j : ℤ) (s : Finset ℕ) :
    |∑ p ∈ s, K (j - p)| ≤ ∑' k, |K k| := by
  rw [sum_shift_eq_image]
  --> ⊢ |∑ k ∈ image (fun p => j - ↑p) s, K k| ≤ ∑' (k : ℤ), |K k|
  exact (abs_sum_le_sum_abs _ _).trans (hK.abs.sum_le_tsum _ fun _ _ => abs_nonneg _)

theorem bulk_le {K : ℤ → ℝ} {a δ : ℝ} (hK : HasSum K a) (hδ : 0 < δ) (n : ℕ) :
    ∃ D, ∀ L : ℕ, ∑ j ∈ range L, (∑ p ∈ range (L - n), K (j - p) - a) ^ 2 ≤ δ * L + D := by
  have hK' : Tendsto (fun s => ∑ k ∈ s, K k) atTop (𝓝 a) := hK
  obtain ⟨S, hS⟩ := eventually_atTop.1
    (((hK'.sub_const a).pow 2).eventually_le_const (u := δ) (by simpa using hδ))
  --> S : Finset ℤ;  hS : ∀ (b : Finset ℤ), S ⊆ b → (∑ k ∈ b, K k - a) ^ 2 ≤ δ
  obtain ⟨N, hN⟩ : ∃ N, ∀ k ∈ S, k.natAbs ≤ N := ⟨S.sup Int.natAbs, fun k hk => le_sup hk⟩
  set B := (∑' k, |K k| + |a|) ^ 2
  refine ⟨(N + (n + N) : ℕ) * B, fun L => ?_⟩
  --> L : ℕ  ⊢ ∑ j ∈ range L, (∑ p ∈ range (L - n), K (↑j - ↑p) - a) ^ 2 ≤ δ * ↑L + ↑(N + (n + N)) * B
  have h1 : ∀ j ∈ range L, (∑ p ∈ range (L - n), K (j - p) - a) ^ 2 ≤
      δ + if j ∈ range N ∪ Ico (L - (n + N)) L then B else 0 := by
    intro j hj
    --> j : ℕ;  hj : j ∈ range L
    split_ifs with h
    --> h : j ∈ range N ∪ Ico (L - (n + N)) L  ⊢ (∑ p ∈ range (L - n), K (↑j - ↑p) - a) ^ 2 ≤ δ + B
    · refine le_add_of_nonneg_of_le hδ.le ?_
      --> ⊢ (∑ p ∈ range (L - n), K (↑j - ↑p) - a) ^ 2 ≤ B
      rw [← sq_abs]
      --> ⊢ |∑ p ∈ range (L - n), K (↑j - ↑p) - a| ^ 2 ≤ B
      refine pow_le_pow_left₀ (abs_nonneg _) ((abs_sub _ _).trans ?_) 2
      --> ⊢ |∑ p ∈ range (L - n), K (↑j - ↑p)| + |a| ≤ ∑' (k : ℤ), |K k| + |a|
      linarith [abs_sum_shift_le hK.summable j (range (L - n))]
    --> h : j ∉ range N ∪ Ico (L - (n + N)) L  ⊢ (∑ p ∈ range (L - n), K (↑j - ↑p) - a) ^ 2 ≤ δ + 0
    · rw [add_zero, sum_shift_eq_image]
      --> ⊢ (∑ k ∈ image (fun p => ↑j - ↑p) (range (L - n)), K k - a) ^ 2 ≤ δ
      refine hS _ fun k hk => mem_image.2 ⟨(j - k).toNat, ?_⟩
      --> k : ℤ;  hk : k ∈ S  ⊢ (↑j - k).toNat ∈ range (L - n) ∧ ↑j - ↑(↑j - k).toNat = k
      have := hN k hk
      --> this : k.natAbs ≤ N
      simp only [mem_union, mem_range, mem_Ico] at h hj ⊢
      --> h : ¬(j < N ∨ L - (n + N) ≤ j ∧ j < L);  hj : j < L
      --> ⊢ (↑j - k).toNat < L - n ∧ ↑j - ↑(↑j - k).toNat = k
      omega
  refine (sum_le_sum h1).trans ?_
  --> ⊢ ∑ i ∈ range L, (δ + if i ∈ range N ∪ Ico (L - (n + N)) L then B else 0) ≤ δ * ↑L + ↑(N + (n + N)) * B
  rw [sum_add_distrib, sum_ite_mem, sum_const, sum_const, card_range, nsmul_eq_mul, nsmul_eq_mul,
    mul_comm]
  --> ⊢ δ * ↑L + ↑(#(range L ∩ (range N ∪ Ico (L - (n + N)) L))) * B ≤ δ * ↑L + ↑(N + (n + N)) * B
  gcongr
  --> ⊢ #(range L ∩ (range N ∪ Ico (L - (n + N)) L)) ≤ N + (n + N)
  refine (card_le_card inter_subset_right).trans ((card_union_le _ _).trans ?_)
  --> ⊢ #(range N) + #(Ico (L - (n + N)) L) ≤ N + (n + N)
  rw [card_range, Nat.card_Ico]
  --> ⊢ N + (L - (L - (n + N))) ≤ N + (n + N)
  omega

theorem tendsto_bulk {K : ℤ → ℝ} {a : ℝ} (hK : HasSum K a) (n : ℕ) :
    Tendsto (fun L : ℕ => (∑ j ∈ range L, (∑ p ∈ range (L - n), K (j - p) - a) ^ 2) / L) atTop
      (𝓝 0) := by
  refine tendsto_order.2 ⟨fun b hb => .of_forall fun L => hb.trans_le (by positivity),
    fun b hb => ?_⟩
  --> b : ℝ;  hb : b > 0
  --> ⊢ ∀ᶠ (b_1 : ℕ) in atTop, (∑ j ∈ range b_1, (∑ p ∈ range (b_1 - n), K (↑j - ↑p) - a) ^ 2) / ↑b_1 < b
  obtain ⟨D, hD⟩ := bulk_le hK (half_pos hb) n
  --> D : ℝ;  hD : ∀ (L : ℕ), ∑ j ∈ range L, (∑ p ∈ range (L - n), K (↑j - ↑p) - a) ^ 2 ≤ b / 2 * ↑L + D
  filter_upwards [(tendsto_natCast_atTop_atTop.const_mul_atTop (half_pos hb)).eventually_gt_atTop D,
    eventually_gt_atTop 0] with L h1 h2
  --> L : ℕ;  h1 : D < b / 2 * ↑L;  h2 : 0 < L
  --> ⊢ (∑ j ∈ range L, (∑ p ∈ range (L - n), K (↑j - ↑p) - a) ^ 2) / ↑L < b
  rw [div_lt_iff₀ (by positivity)]
  --> ⊢ ∑ j ∈ range L, (∑ p ∈ range (L - n), K (↑j - ↑p) - a) ^ 2 < b * ↑L
  linarith [hD L]

theorem sum_kconv (K : ℤ → ℝ) (y : Fin L → ℝ) (s : Finset ℕ) :
    ∑ p ∈ s, kconv K y p = ∑ j : Fin L, (∑ p ∈ s, K ((j : ℕ) - p)) * y j := by
  simp only [kconv, sum_mul]
  --> ⊢ ∑ p ∈ s, ∑ j, K (↑↑j - ↑p) * y j = ∑ x, ∑ i ∈ s, K (↑↑x - ↑i) * y x
  exact sum_comm

/-- The vectors `M L` have bounded mean square, and their averages tend to `c` along `F`. -/
structure Averages (M : ∀ L, Fin L → ℝ) (F : Filter ℕ) (c : ℝ) : Prop where
  le : F ≤ atTop
  sq : ∃ C : ℝ, ∀ L, (∑ j, M L j ^ 2) / L ≤ C
  avg : Tendsto (fun L => (∑ j, M L j) / L) F (𝓝 c)

variable {M : ∀ L, Fin L → ℝ} {F : Filter ℕ} {c : ℝ}

theorem Averages.conv (h : Averages M F c) {K : ℤ → ℝ} {a : ℝ} (hK : HasSum K a) (n : ℕ) :
    Tendsto (fun L => (∑ p ∈ range (L - n), kconv K (M L) p) / L) F (𝓝 (a * c)) := by
  obtain ⟨C, hC⟩ := h.sq
  --> C : ℝ;  hC : ∀ (L : ℕ), (∑ j, M L j ^ 2) / ↑L ≤ C
  have h1 : Tendsto (fun L => (∑ j : Fin L, (∑ p ∈ range (L - n), K ((j : ℕ) - p) - a) * M L j) / L)
      atTop (𝓝 0) := by
    have h2 := ((tendsto_bulk hK n).mul_const C).sqrt
    --> h2 : Tendsto (fun x => √((∑ j ∈ range x, (∑ p ∈ range (x - n), K (↑j - ↑p) - a) ^ 2) / ↑x * C)) atTop (𝓝 √(0 * C))
    rw [zero_mul, Real.sqrt_zero] at h2
    --> h2 : Tendsto (fun x => √((∑ j ∈ range x, (∑ p ∈ range (x - n), K (↑j - ↑p) - a) ^ 2) / ↑x * C)) atTop (𝓝 0)
    refine squeeze_zero_norm (fun L => Real.abs_le_sqrt ?_) h2
    --> L : ℕ  ⊢ (… / ↑L) ^ 2 ≤ (∑ j ∈ range L, (∑ p ∈ range (L - n), K (↑j - ↑p) - a) ^ 2) / ↑L * C
    refine le_trans ?_ (mul_le_mul_of_nonneg_left (hC L) (by positivity))
    --> ⊢ … ≤ … * ((∑ j, M L j ^ 2) / ↑L)
    rw [div_pow, div_mul_div_comm, ← pow_two, sum_range]
    --> ⊢ … ^ 2 / ↑L ^ 2 ≤ ((∑ i, (∑ p ∈ range (L - n), K (↑↑i - ↑p) - a) ^ 2) * ∑ j, M L j ^ 2) / ↑L ^ 2
    gcongr
    --> ⊢ … ≤ … * ∑ j, M L j ^ 2
    exact sum_mul_sq_le_sq_mul_sq _ _ _
  have h2 := (h1.mono_left h.le).add (h.avg.const_mul a)
  --> h2 : Tendsto (fun x => (∑ j, (∑ p ∈ range (x - n), K (↑↑j - ↑p) - a) * M x j) / ↑x + a * ((∑ j, M x j) / ↑x)) F (𝓝 (0 + a * c))
  rw [zero_add] at h2
  --> h2 : Tendsto … F (𝓝 (a * c))
  refine h2.congr fun L => ?_
  --> L : ℕ  ⊢ (∑ j, (∑ p ∈ range (L - n), K (↑↑j - ↑p) - a) * M L j) / ↑L + a * ((∑ j, M L j) / ↑L) = …
  simp only [sum_kconv, sub_mul, sum_sub_distrib, ← mul_sum]
  --> ⊢ (∑ x, (∑ p ∈ range (L - n), K (↑↑x - ↑p)) * M L x - a * ∑ i, M L i) / ↑L + a * ((∑ i, M L i) / ↑L) = (∑ j, (∑ p ∈ range (L - n), K (↑↑j - ↑p)) * M L j) / ↑L
  ring

theorem Averages.conv_dot (h : Averages M F c) {K : Fin n → ℤ → ℝ} {a : Fin n → ℝ}
    (hK : ∀ i, HasSum (K i) (a i)) (z : Fin n → ℝ) :
    Tendsto (fun L => (∑ p ∈ range (L - n), ∑ i, z i * kconv (K i) (M L) p) / L) F
      (𝓝 ((∑ i, z i * a i) * c)) := by
  simp only [sum_mul, mul_assoc]
  --> ⊢ Tendsto (fun L => (∑ p ∈ range (L - n), ∑ i, z i * kconv (K i) (M L) p) / ↑L) F (𝓝 (∑ x, z x * (a x * c)))
  refine (tendsto_finsetSum _ fun i _ => (h.conv (hK i) n).const_mul (z i)).congr fun L => ?_
  --> L : ℕ  ⊢ ∑ c, z c * ((∑ p ∈ range (L - n), kconv (K c) (M L) p) / ↑L) = …
  rw [sum_comm, sum_div]
  --> ⊢ … = ∑ i, (∑ x ∈ range (L - n), z i * kconv (K i) (M L) x) / ↑L
  simp only [← mul_div_assoc, mul_sum]

theorem bil_one (y : Fin L → ℝ) : bil q 1 y = ∑ p ∈ range L, kconv (fun k => q k.natAbs) y p := by
  rw [sum_range]
  --> ⊢ bil q 1 y = ∑ i, kconv (fun k => q k.natAbs) y ↑i
  refine sum_congr rfl fun i _ => sum_congr rfl fun j _ => ?_
  --> i : Fin L;  x✝¹ : i ∈ univ;  j : Fin L;  x✝ : j ∈ univ
  --> ⊢ 1 i * q ((↑i).dist ↑j) * y j = (fun k => q k.natAbs) (↑↑j - ↑↑i) * y j
  simp only [Pi.one_apply, one_mul, Nat.dist]
  --> ⊢ q (↑i - ↑j + (↑j - ↑i)) * y j = q (↑↑j - ↑↑i).natAbs * y j
  congr 2
  --> ⊢ ↑i - ↑j + (↑j - ↑i) = (↑↑j - ↑↑i).natAbs
  omega

theorem Averages.row (h : Averages M F c) (hs : Summable q) :
    Tendsto (fun L => bil q 1 (M L) / L) F (𝓝 (qsum q * c)) := by
  simpa only [bil_one, Nat.sub_zero] using h.conv (hasSum_natAbs hs) 0

theorem tendsto_count (n : ℕ) : Tendsto (fun L : ℕ => ((L - n : ℕ) : ℝ) / L) atTop (𝓝 1) := by
  have h := (tendsto_const_div_atTop_nhds_zero_nat (n : ℝ)).const_sub 1
  rw [sub_zero] at h
  refine h.congr' ?_
  filter_upwards [eventually_gt_atTop n] with L hL
  rw [Nat.cast_sub hL.le, sub_div, div_self (Nat.cast_ne_zero.2 (by omega))]

theorem averages_one : Averages (fun _ => 1) atTop 1 :=
  ⟨le_rfl, ⟨1, fun L => by simpa using div_self_le_one (L : ℝ)⟩, by simpa using tendsto_count 0⟩

/-- The field on a window when all the other sites are `1`. -/
def bulkField (q : ℕ → ℝ) (n : ℕ) (i : Fin n) : ℝ := ∑' k, outKer q n i k

theorem Averages.fld (h : Averages M F c) (hs : Summable q) (z : Fin n → ℝ) :
    Tendsto (fun L => (∑ p ∈ range (L - n), z ⬝ᵥ winField q n (M L) p) / L) F
      (𝓝 (z ⬝ᵥ bulkField q n * c)) :=
  h.conv_dot (fun i => (summable_outKer hs n i).hasSum) z

theorem Averages.window (h : Averages M F c) (u : ℕ → ℝ) (n : ℕ) :
    Tendsto (fun L => (∑ p ∈ range (L - n), lin u (win n (M L) p)) / L) F
      (𝓝 ((∑ i ∈ range n, u i) * c)) := by
  have := h.conv_dot (fun i : Fin n => hasSum_ite_eq ((i : ℕ) : ℤ) (1 : ℝ)) fun i => u i
  --> this : Tendsto (fun L => (∑ p ∈ range (L - n), ∑ i, u ↑i * kconv (fun b' => if b' = ↑↑i then 1 else 0) (M L) p) / ↑L) F (𝓝 ((∑ i, u ↑i * 1) * c))
  simp only [mul_one] at this
  --> this : Tendsto … F (𝓝 ((∑ x, u ↑x) * c))
  rwa [sum_range]

theorem bulkField_le (hs : Summable q) (hq : Coercive q) (hf : FieldBound q γ) (z : Fin n → ℝ) :
    2 * (z ⬝ᵥ bulkField q n) - toep q z ≤ 4 * γ ^ 2 * qsum q := by
  have h1 := ((averages_one.fld hs z).const_mul 2).sub ((tendsto_count n).const_mul (toep q z))
  --> h1 : Tendsto (fun x => 2 * ((∑ p ∈ range (x - n), z ⬝ᵥ winField q n 1 p) / ↑x) - toep q z * (↑(x - n) / ↑x)) atTop (𝓝 (2 * (z ⬝ᵥ bulkField q n * 1) - toep q z * 1))
  have h2 := (averages_one.row hs).const_mul (4 * γ ^ 2)
  --> h2 : Tendsto (fun x => 4 * γ ^ 2 * (bil q 1 1 / ↑x)) atTop (𝓝 (4 * γ ^ 2 * (qsum q * 1)))
  simp only [mul_one] at h1 h2
  --> h1 : Tendsto … atTop (𝓝 (2 * z ⬝ᵥ bulkField q n - toep q z))
  --> h2 : Tendsto (fun x => 4 * γ ^ 2 * (bil q 1 1 / ↑x)) atTop (𝓝 (4 * γ ^ 2 * qsum q))
  refine le_of_tendsto_of_tendsto' h1 h2 fun L => ?_
  --> L : ℕ
  --> ⊢ 2 * ((∑ p ∈ range (L - n), z ⬝ᵥ winField q n 1 p) / ↑L) - toep q z * (↑(L - n) / ↑L) ≤ 4 * γ ^ 2 * (bil q 1 1 / ↑L)
  have h3 : _ ≤ 4 * γ ^ 2 * bil q 1 1 := (sum_le_sum fun p _ => le_dualSq hq _ z).trans
    (sum_winField_le hq hf n (1 : Fin L → ℝ))
  --> h3 : ∑ i ∈ range (L - n), (2 * winField q n 1 i ⬝ᵥ z - toep q z) ≤ 4 * γ ^ 2 * bil q 1 1
  simp only [sum_sub_distrib, ← mul_sum, sum_const, card_range, nsmul_eq_mul,
    dotProduct_comm _ z] at h3
  --> h3 : 2 * ∑ i ∈ range (L - n), z ⬝ᵥ winField q n 1 i - ↑(L - n) * toep q z ≤ 4 * γ ^ 2 * bil q 1 1
  simp only [← mul_div_assoc, ← sub_div]
  --> ⊢ (2 * ∑ p ∈ range (L - n), z ⬝ᵥ winField q n 1 p - toep q z * ↑(L - n)) / ↑L ≤ 4 * γ ^ 2 * bil q 1 1 / ↑L
  exact div_le_div_of_nonneg_right (by linarith) L.cast_nonneg

theorem exists_averages (h : ∃ C : ℝ, ∀ L, (∑ j, M L j ^ 2) / L ≤ C) :
    ∃ F c, F.NeBot ∧ Averages M F c := by
  obtain ⟨C, hC⟩ := id h
  --> C : ℝ;  hC : ∀ (L : ℕ), (∑ j, M L j ^ 2) / ↑L ≤ C
  have hb : ∀ L, (∑ j, M L j) / L ∈ Set.Icc (-√C) √C := fun L =>
    abs_le.1 <| Real.abs_le_sqrt <| le_trans
      (by simpa using sum_div_card_sq_le_sum_sq_div_card (s := univ) (f := M L)) (hC L)
  obtain ⟨c, -, φ, hφ, hc⟩ := isCompact_Icc.tendsto_subseq hb
  --> c : ℝ;  φ : ℕ → ℕ;  hφ : StrictMono φ;  hc : Tendsto ((fun n => (∑ j, M n j) / ↑n) ∘ φ) atTop (𝓝 c)
  exact ⟨map φ atTop, c, inferInstance, hφ.tendsto_atTop, h, hc⟩

theorem abs_le_of_quadratic {x a b : ℝ} (ha : 0 ≤ a) (hb : 0 ≤ b)
    (h : ∀ t : ℝ, 2 * t * x ≤ t ^ 2 * a ^ 2 + b ^ 2) : |x| ≤ a * b := by
  have := discrim_le_zero (a := a ^ 2) (b := -2 * x) (c := b ^ 2) fun t => by linarith [h t]
  --> this : discrim (a ^ 2) (-2 * x) (b ^ 2) ≤ 0
  rw [discrim] at this
  --> this : (-2 * x) ^ 2 - 4 * a ^ 2 * b ^ 2 ≤ 0
  exact abs_le_of_sq_le_sq (by linarith) (by positivity)

end

end PE.MeanAux

end

section -- PE.MeanProb



/-! The probabilistic part of `mean_bound`: the virial identity, and windows of a long chain. -/

namespace PE.MeanAux

open MeasureTheory Finset Filter Topology

noncomputable section

section HasMean

variable {Ω : Type} [MeasurableSpace Ω] {ν : Measure Ω} {f g : Ω → ℝ} {a b : ℝ}

structure HasMean (ν : Measure Ω) (f : Ω → ℝ) (a : ℝ) : Prop where
  integrable : Integrable f ν
  eq : ∫ ω, f ω ∂ν = a

theorem HasMean.self (h : Integrable f ν) : HasMean ν f (∫ ω, f ω ∂ν) := ⟨h, rfl⟩

theorem HasMean.const [IsProbabilityMeasure ν] (a : ℝ) : HasMean ν (fun _ => a) a :=
  ⟨integrable_const a, by simp⟩

theorem HasMean.add (hf : HasMean ν f a) (hg : HasMean ν g b) :
    HasMean ν (fun ω => f ω + g ω) (a + b) :=
  ⟨hf.1.add hg.1, by rw [integral_add hf.1 hg.1, hf.2, hg.2]⟩

theorem HasMean.sub (hf : HasMean ν f a) (hg : HasMean ν g b) :
    HasMean ν (fun ω => f ω - g ω) (a - b) :=
  ⟨hf.1.sub hg.1, by rw [integral_sub hf.1 hg.1, hf.2, hg.2]⟩

theorem HasMean.const_mul (hf : HasMean ν f a) (c : ℝ) : HasMean ν (fun ω => c * f ω) (c * a) :=
  ⟨hf.1.const_mul c, by rw [integral_const_mul, hf.2]⟩

theorem HasMean.sum {ι : Type} (s : Finset ι) {f : ι → Ω → ℝ} {a : ι → ℝ}
    (h : ∀ i, HasMean ν (f i) (a i)) : HasMean ν (fun ω => ∑ i ∈ s, f i ω) (∑ i ∈ s, a i) :=
  ⟨integrable_finsetSum s fun i _ => (h i).1,
    (integral_finsetSum s fun i _ => (h i).1).trans (sum_congr rfl fun i _ => (h i).2)⟩

theorem HasMean.le (hf : HasMean ν f a) (hg : HasMean ν g b) (h : ∀ ω, f ω ≤ g ω) : a ≤ b :=
  hf.2 ▸ hg.2 ▸ integral_mono hf.1 hg.1 h

theorem integrable_toep_comp (q : ℕ → ℝ) {n : ℕ} {z : Ω → Fin n → ℝ}
    (h : ∀ i, MemLp (fun ω => z ω i) 2 ν) : Integrable (fun ω => toep q (z ω)) ν :=
  integrable_finsetSum _ fun i _ => integrable_finsetSum _ fun j _ =>
    ((h i).mul_const _).integrable_mul (h j)

theorem memLp_dot {n : ℕ} (a : Fin n → ℝ) {z : Ω → Fin n → ℝ}
    (h : ∀ i, MemLp (fun ω => z ω i) 2 ν) : MemLp (fun ω => ∑ i, a i * z ω i) 2 ν :=
  memLp_finsetSum _ fun i _ => (h i).const_mul _

end HasMean

variable {q : ℕ → ℝ} {n L : ℕ} {γ : ℝ}

theorem memLp_of_le_exp (hq : Coercive q) (μ κ R : ℝ) {f : (Fin L → ℝ) → ℝ} (hf : Measurable f)
    (h : ∀ y, |f y| ≤ Real.exp (R * ∑ i, |y i|)) : MemLp f 2 (chain q μ κ L) := by
  refine (memLp_two_iff_integrable_sq hf.aestronglyMeasurable).2
    (chain_integrable hq μ κ (hf.pow_const 2) 1 (R + R) fun y => ?_)
  --> y : Fin L → ℝ  ⊢ |f y ^ 2| ≤ 1 * Real.exp ((R + R) * ∑ i, |y i|)
  rw [one_mul, add_mul, Real.exp_add, pow_two, abs_mul]
  --> ⊢ |f y| * |f y| ≤ Real.exp (R * ∑ i, |y i|) * Real.exp (R * ∑ i, |y i|)
  exact mul_self_le_mul_self (abs_nonneg _) (h y)

theorem abs_site_le (y : Fin L → ℝ) (j : Fin L) : |y j| ≤ ∑ i, |y i| :=
  single_le_sum (fun i _ => abs_nonneg (y i)) (mem_univ j)

theorem memLp_site (hq : Coercive q) (μ κ : ℝ) (j : Fin L) :
    MemLp (fun y : Fin L → ℝ => y j) 2 (chain q μ κ L) :=
  memLp_of_le_exp hq μ κ 1 (measurable_pi_apply j) fun y =>
    le_trans (by linarith [abs_site_le y j]) (Real.add_one_le_exp _)

theorem memLp_exp_lin (hq : Coercive q) (μ κ : ℝ) (L : ℕ) (φ : ℕ → ℝ) :
    MemLp (fun y : Fin L → ℝ => Real.exp (lin φ y)) 2 (chain q μ κ L) := by
  refine memLp_of_le_exp hq μ κ (∑ i : Fin L, |φ i|) (by unfold lin; fun_prop) fun y => ?_
  --> y : Fin L → ℝ  ⊢ |Real.exp (lin φ y)| ≤ Real.exp ((∑ i, |φ ↑i|) * ∑ i, |y i|)
  rw [Real.abs_exp, Real.exp_le_exp, sum_mul]
  --> ⊢ lin φ y ≤ ∑ i, |φ ↑i| * ∑ i, |y i|
  refine sum_le_sum fun i _ => (le_abs_self _).trans ?_
  --> i : Fin L;  x✝ : i ∈ univ  ⊢ |φ ↑i * y i| ≤ |φ ↑i| * ∑ i, |y i|
  rw [abs_mul]
  --> ⊢ |φ ↑i| * |y i| ≤ |φ ↑i| * ∑ i, |y i|
  exact mul_le_mul_of_nonneg_left (abs_site_le y i) (abs_nonneg _)

def meanVec (q : ℕ → ℝ) (μ κ : ℝ) (L : ℕ) (j : Fin L) : ℝ := ∫ y, y j ∂chain q μ κ L

def meanEnergy (q : ℕ → ℝ) (μ κ : ℝ) (L : ℕ) : ℝ := ∫ y, toep q y ∂chain q μ κ L

theorem hasMean_site (hq : Coercive q) (μ κ : ℝ) (j : Fin L) :
    HasMean (chain q μ κ L) (fun y => y j) (meanVec q μ κ L j) :=
  have := chain_prob hq μ κ L
  .self ((memLp_site hq μ κ j).integrable one_le_two)

theorem hasMean_toep (hq : Coercive q) (μ κ : ℝ) (L : ℕ) :
    HasMean (chain q μ κ L) (fun y => toep q y) (meanEnergy q μ κ L) :=
  .self (integrable_toep_comp q (memLp_site hq μ κ))

theorem hasMean_kconv (hq : Coercive q) (μ κ : ℝ) (L : ℕ) (K : ℤ → ℝ) (p : ℕ) :
    HasMean (chain q μ κ L) (fun y => kconv K y p) (kconv K (meanVec q μ κ L) p) :=
  .sum _ fun j => (hasMean_site hq μ κ j).const_mul _

theorem orth_measurable (μ : ℝ) (L : ℕ) : MeasurableSet (orth μ L) := by
  rw [orth, Set.ofPred_forall]
  --> ⊢ MeasurableSet (⋂ i, {x | -μ < x i})
  exact .iInter fun i => measurableSet_lt measurable_const (measurable_pi_apply i)

theorem integral_dilate (μ : ℝ) (f : (Fin L → ℝ) → ℝ) {s : ℝ} (hs : 0 < 1 + s) :
    ∫ y in orth μ L, f (y + s • (y + μ • 1)) = ((1 + s) ^ L)⁻¹ * ∫ y in orth μ L, f y := by
  have h := Measure.integral_comp_smul_of_nonneg volume
    (fun y => (orth μ L).indicator f (y + (s * μ) • 1)) (1 + s) (hR := hs.le)
  --> h : ∫ (x : Fin L → ℝ), (orth μ L).indicator f ((1 + s) • x + (s * μ) • 1) = ((1 + s) ^ Module.finrank ℝ (Fin L → ℝ))⁻¹ • ∫ (x : Fin L → ℝ), (orth μ L).indicator f (x + (s * μ) • 1)
  rw [integral_add_right_eq_self, Module.finrank_fin_fun, integral_indicator (orth_measurable μ L),
    smul_eq_mul] at h
  --> h : … = ((1 + s) ^ L)⁻¹ * ∫ (x : Fin L → ℝ) in orth μ L, f x ∂volume
  rw [← h, ← integral_indicator (orth_measurable μ L)]
  --> ⊢ ∫ (x : Fin L → ℝ), (orth μ L).indicator (fun y => f (y + s • (y + μ • 1))) x ∂volume = ∫ (x : Fin L → ℝ), (orth μ L).indicator f ((1 + s) • x + (s * μ) • 1)
  congr 1 with y
  --> y : Fin L → ℝ
  --> ⊢ (orth μ L).indicator (fun y => f (y + s • (y + μ • 1))) y = (orth μ L).indicator f ((1 + s) • y + (s * μ) • 1)
  have h1 : (1 + s) • y + (s * μ) • 1 = y + s • (y + μ • 1) := by module
  have h2 : y + s • (y + μ • 1) ∈ orth μ L ↔ y ∈ orth μ L := forall_congr' fun i => by
    --> i : Fin L  ⊢ -μ < (y + s • (y + μ • 1)) i ↔ -μ < y i
    simp only [Pi.add_apply, Pi.smul_apply, Pi.one_apply, smul_eq_mul]
    --> ⊢ -μ < y i + s * (y i + μ * 1) ↔ -μ < y i
    constructor <;> intro h <;> nlinarith
  classical
  simp only [h1, Set.indicator_apply, h2]

theorem ham_dilate (μ κ s : ℝ) (y : Fin L → ℝ) :
    ham q κ (y + s • (y + μ • 1)) = ham q κ y - s * (toep q y + μ * bil q 1 y + κ * ∑ i, y i +
      κ * μ * L) - s ^ 2 / 2 * toep q (y + μ • 1) := by
  rw [ham, toep_add_smul', bil_eq_qmat, add_dotProduct, smul_dotProduct, ← bil_eq_qmat,
    ← bil_eq_qmat, show bil q y y = toep q y from rfl, ham]
  --> ⊢ -(toep q y + 2 * s * (toep q y + μ • bil q 1 y) + s ^ 2 * toep q (y + μ • 1)) / 2 - κ * ∑ i, (y + s • (y + μ • 1)) i = -toep q y / 2 - κ * ∑ i, y i - … - s ^ 2 / 2 * toep q (y + μ • 1)
  simp only [Pi.add_apply, Pi.smul_apply, Pi.one_apply, smul_eq_mul, sum_add_distrib, ← mul_sum,
    sum_const, card_univ, Fintype.card_fin, nsmul_eq_mul]
  --> ⊢ -(toep q y + 2 * s * (toep q y + μ * bil q 1 y) + s ^ 2 * toep q (y + μ • 1)) / 2 - κ * (∑ x, y x + s * (∑ x, y x + μ * (↑L * 1))) = -toep q y / 2 - κ * ∑ x, y x - s * (toep q y + μ * bil q 1 y + κ * ∑ x, y x + κ * μ * ↑L) - s ^ 2 / 2 * toep q (y + μ • 1)
  ring

/-- The virial identity. -/
theorem virial (hq : Coercive q) (μ κ : ℝ) (L : ℕ) :
    meanEnergy q μ κ L + μ * bil q 1 (meanVec q μ κ L) + κ * ∑ i, meanVec q μ κ L i + κ * μ * L =
      L := by
  have := chain_prob hq μ κ L
  --> this : IsProbabilityMeasure (chain q μ κ L)
  have h1 : HasMean (chain q μ κ L) (fun y => bil q 1 y) (bil q 1 (meanVec q μ κ L)) :=
    .sum _ fun i => .sum _ fun j => (hasMean_site hq μ κ j).const_mul _
  have hA := (((hasMean_toep hq μ κ L).add (h1.const_mul μ)).add
    ((HasMean.sum univ (hasMean_site hq μ κ)).const_mul κ)).add (.const (κ * μ * L))
  --> hA : HasMean (chain q μ κ L) (fun ω => toep q ω + μ * bil q 1 ω + κ * ∑ i, ω i + κ * μ * ↑L) (meanEnergy q μ κ L + μ * bil q 1 (meanVec q μ κ L) + κ * ∑ i, meanVec q μ κ L i + κ * μ * ↑L)
  have hL (j : Fin L) : MemLp (fun y : Fin L → ℝ => y j + μ * 1) 2 (chain q μ κ L) :=
    (memLp_site hq μ κ j).add (memLp_const (μ * 1))
  obtain ⟨B, hB⟩ : ∃ B, HasMean (chain q μ κ L) (fun y => toep q (y + μ • 1)) B :=
    ⟨_, .self (integrable_toep_comp q (z := fun y : Fin L → ℝ => y + μ • 1) hL)⟩
  generalize meanEnergy q μ κ L + μ * bil q 1 (meanVec q μ κ L) + κ * ∑ i, meanVec q μ κ L i +
    κ * μ * L = A at hA ⊢
  --> A : ℝ;  hA : HasMean (chain q μ κ L) (fun ω => toep q ω + μ * bil q 1 ω + κ * ∑ i, ω i + κ * μ * ↑L) A
  --> ⊢ A = ↑L
  have key (s : ℝ) (hs : 0 < 1 + s) : (1 + s) ^ L * (1 - s * A - s ^ 2 / 2 * B) ≤ 1 := by
    have h2 : ∫ y, Real.exp (ham q κ (y + s • (y + μ • 1)) - ham q κ y) ∂chain q μ κ L =
        ((1 + s) ^ L)⁻¹ := by
      refine mul_left_cancel₀ (partFn_pos hq μ κ L).ne' ?_
      --> ⊢ partFn q μ κ L * … = partFn q μ κ L * ((1 + s) ^ L)⁻¹
      simp only [chain_integral hq, ← Real.exp_add, sub_add_cancel]
      --> ⊢ ∫ (y : Fin L → ℝ) in orth μ L, Real.exp (ham q κ (y + s • (y + μ • 1))) = partFn q μ κ L * ((1 + s) ^ L)⁻¹
      rw [integral_dilate μ (fun y => Real.exp (ham q κ y)) hs, mul_comm, partFn]
    rw [← le_inv_mul_iff₀ (pow_pos hs L), mul_one]
    --> ⊢ 1 - s * A - s ^ 2 / 2 * B ≤ ((1 + s) ^ L)⁻¹
    refine (((HasMean.const 1).sub (hA.const_mul s)).sub (hB.const_mul _)).le
      ⟨.of_integral_ne_zero (by rw [h2]; positivity), h2⟩ fun y => ?_
    --> y : Fin L → ℝ
    --> ⊢ 1 - s * (toep q y + μ * bil q 1 y + κ * ∑ i, y i + κ * μ * ↑L) - s ^ 2 / 2 * toep q (y + μ • 1) ≤ Real.exp (ham q κ (y + s • (y + μ • 1)) - ham q κ y)
    refine le_trans ?_ (Real.add_one_le_exp _)
    --> ⊢ … ≤ ham q κ (y + s • (y + μ • 1)) - ham q κ y + 1
    rw [ham_dilate]
    --> ⊢ … ≤ ham q κ y - s * (toep q y + μ * bil q 1 y + κ * ∑ i, y i + κ * μ * ↑L) - s ^ 2 / 2 * toep q (y + μ • 1) - ham q κ y + 1
    linarith
  have hmax : IsLocalMax (fun s : ℝ => (1 + s) ^ L * (1 - s * A - s ^ 2 / 2 * B)) 0 := by
    filter_upwards [Ioi_mem_nhds (show (-1 : ℝ) < 0 by norm_num)] with s (hs : -1 < s)
    --> s : ℝ;  hs : -1 < s
    --> ⊢ (1 + s) ^ L * (1 - s * A - s ^ 2 / 2 * B) ≤ (1 + 0) ^ L * (1 - 0 * A - 0 ^ 2 / 2 * B)
    simpa using key s (by linarith)
  have hid := hasDerivAt_id' (0 : ℝ)
  --> hid : HasDerivAt (fun x => x) 1 0
  have hd := hmax.hasDerivAt_eq_zero (((hid.const_add 1).fun_pow L).fun_mul
    (((hid.mul_const A).const_sub 1).fun_sub (((hid.fun_pow 2).div_const 2).mul_const B)))
  --> hd : ↑L * (1 + 0) ^ (L - 1) * 1 * (1 - 0 * A - 0 ^ 2 / 2 * B) + (1 + 0) ^ L * (-(1 * A) - ↑2 * 0 ^ (2 - 1) * 1 / 2 * B) = 0
  norm_num at hd
  --> hd : ↑L + -A = 0
  linarith

theorem meanVec_sq (hs : Summable q) (hq : Coercive q) (μ κ : ℝ) :
    ∃ C : ℝ, ∀ L, (∑ j, meanVec q μ κ L j ^ 2) / L ≤ C := by
  obtain ⟨c, hc, h⟩ := id hq
  --> c : ℝ;  hc : c > 0;  h : ∀ (n : ℕ) (y : Fin n → ℝ), c * ∑ i, y i ^ 2 ≤ toep q y
  set D := |μ| * ∑' k : ℤ, |q k.natAbs| + |κ| with hD
  refine ⟨|(2 * c * (1 - κ * μ) + D ^ 2) / c ^ 2|, fun L => ?_⟩
  --> L : ℕ  ⊢ (∑ j, meanVec q μ κ L j ^ 2) / ↑L ≤ |(2 * c * (1 - κ * μ) + D ^ 2) / c ^ 2|
  rcases L.eq_zero_or_pos with rfl | hL
  --> ⊢ (∑ j, meanVec q μ κ 0 j ^ 2) / ↑0 ≤ |(2 * c * (1 - κ * μ) + D ^ 2) / c ^ 2|
  · simp
  --> hL : L > 0
  have := chain_prob hq μ κ L
  --> this : IsProbabilityMeasure (chain q μ κ L)
  have h0 := virial hq μ κ L
  --> h0 : meanEnergy q μ κ L + μ * bil q 1 (meanVec q μ κ L) + κ * ∑ i, meanVec q μ κ L i + κ * μ * ↑L = ↑L
  have h1 := ((HasMean.sum univ fun j => ((hasMean_site hq μ κ j).const_mul
    (2 * meanVec q μ κ L j)).sub (.const (meanVec q μ κ L j ^ 2))).const_mul c).le
    (hasMean_toep hq μ κ L) fun y => le_trans (mul_le_mul_of_nonneg_left
      (sum_le_sum fun j _ => by linarith [sq_nonneg (y j - meanVec q μ κ L j)]) hc.le) (h L y)
  --> h1 : c * ∑ i, (2 * meanVec q μ κ L i * meanVec q μ κ L i - meanVec q μ κ L i ^ 2) ≤ meanEnergy q μ κ L
  generalize meanVec q μ κ L = M at h0 h1 ⊢
  --> M : Fin L → ℝ;  h0 : meanEnergy q μ κ L + μ * bil q 1 M + κ * ∑ i, M i + κ * μ * ↑L = ↑L
  --> h1 : c * ∑ i, (2 * M i * M i - M i ^ 2) ≤ meanEnergy q μ κ L
  --> ⊢ (∑ j, M j ^ 2) / ↑L ≤ |(2 * c * (1 - κ * μ) + D ^ 2) / c ^ 2|
  simp only [show ∀ x : ℝ, 2 * x * x - x ^ 2 = x ^ 2 from fun x => by ring] at h1
  --> h1 : c * ∑ x, M x ^ 2 ≤ meanEnergy q μ κ L
  rw [bil_one, sum_kconv] at h0
  --> h0 : meanEnergy q μ κ L + μ * ∑ j, (∑ p ∈ range L, q (↑↑j - ↑p).natAbs) * M j + κ * ∑ i, M i + κ * μ * ↑L = ↑L
  have h2 (j : Fin L) : 0 ≤ c ^ 2 * M j ^ 2 + D ^ 2 +
      2 * c * (μ * ((∑ p ∈ range L, q (((j : ℕ) : ℤ) - p).natAbs) * M j) + κ * M j) := by
    have h3 := abs_sum_shift_le (hasSum_natAbs hs).summable (j : ℕ) (range L)
    --> h3 : |∑ p ∈ range L, q (↑↑j - ↑p).natAbs| ≤ ∑' (k : ℤ), |q k.natAbs|
    generalize ∑ p ∈ range L, q (((j : ℕ) : ℤ) - p).natAbs = r at h3 ⊢
    --> r : ℝ;  h3 : |r| ≤ ∑' (k : ℤ), |q k.natAbs|
    --> ⊢ 0 ≤ c ^ 2 * M j ^ 2 + D ^ 2 + 2 * c * (μ * (r * M j) + κ * M j)
    have h4 : |μ * r + κ| ^ 2 ≤ D ^ 2 := by
      refine pow_le_pow_left₀ (abs_nonneg _) ((abs_add_le _ _).trans ?_) 2
      --> ⊢ |μ * r| + |κ| ≤ D
      rw [abs_mul, hD]
      --> ⊢ |μ| * |r| + |κ| ≤ |μ| * ∑' (k : ℤ), |q k.natAbs| + |κ|
      gcongr
    rw [sq_abs] at h4
    --> h4 : (μ * r + κ) ^ 2 ≤ D ^ 2
    linarith [sq_nonneg (c * M j + (μ * r + κ))]
  have h3 := sum_nonneg fun j (_ : j ∈ univ) => h2 j
  --> h3 : 0 ≤ ∑ i, (c ^ 2 * M i ^ 2 + D ^ 2 + 2 * c * (μ * ((∑ p ∈ range L, q (↑↑i - ↑p).natAbs) * M i) + κ * M i))
  simp only [sum_add_distrib, ← mul_sum, sum_const, card_univ, Fintype.card_fin, nsmul_eq_mul] at h3
  --> h3 : 0 ≤ c ^ 2 * ∑ i, M i ^ 2 + ↑L * D ^ 2 + 2 * c * (μ * ∑ i, … * M i + κ * ∑ i, M i)
  refine le_trans ?_ (le_abs_self _)
  --> ⊢ (∑ j, M j ^ 2) / ↑L ≤ (2 * c * (1 - κ * μ) + D ^ 2) / c ^ 2
  rw [div_le_div_iff₀ (by positivity) (by positivity)]
  --> ⊢ (∑ j, M j ^ 2) * c ^ 2 ≤ (2 * c * (1 - κ * μ) + D ^ 2) * ↑L
  linear_combination 2 * c * h0 + 2 * c * h1 + h3

theorem Averages.energy {F : Filter ℕ} {c μ κ : ℝ} (h : Averages (meanVec q μ κ) F c)
    (hs : Summable q) (hq : Coercive q) (hκ : κ = μ * qsum q) :
    Tendsto (fun L => meanEnergy q μ κ L / L) F (𝓝 (1 - κ * μ - 2 * κ * c)) := by
  convert ((((tendsto_count 0).mono_left h.le).const_mul (1 - κ * μ)).sub
    ((h.row hs).const_mul μ)).sub (h.avg.const_mul κ) using 2 with L
  --> L : ℕ
  --> ⊢ meanEnergy q μ κ L / ↑L = (1 - κ * μ) * (↑(L - 0) / ↑L) - μ * (bil q 1 (meanVec q μ κ L) / ↑L) - κ * ((∑ j, meanVec q μ κ L j) / ↑L)
  · rw [Nat.sub_zero]
    --> ⊢ meanEnergy q μ κ L / ↑L = (1 - κ * μ) * (↑L / ↑L) - … - κ * ((∑ j, meanVec q μ κ L j) / ↑L)
    linear_combination virial hq μ κ L / L
  --> ⊢ 1 - κ * μ - 2 * κ * c = (1 - κ * μ) * 1 - μ * (qsum q * c) - κ * c
  · linear_combination -c * hκ

section Window

variable {K : Type} [Fintype K] (e : Fin n ⊕ K ≃ Fin L)

def glue (w : Fin n → ℝ) (z : K → ℝ) (j : Fin L) : ℝ := Sum.elim w z (e.symm j)

omit [Fintype K] in
theorem glue_inl (w : Fin n → ℝ) (z : K → ℝ) (i : Fin n) : glue e w z (e (.inl i)) = w i := by
  simp [glue]

omit [Fintype K] in
theorem glue_inr (w : Fin n → ℝ) (z : K → ℝ) (k : K) : glue e w z (e (.inr k)) = z k := by
  simp [glue]

theorem integral_nonneg_of_slices (f : (Fin L → ℝ) → ℝ) (h : ∀ z, 0 ≤ ∫ w, f (glue e w z)) :
    0 ≤ ∫ y, f y := by
  rw [← (volume_preserving_arrowCongr' e (.refl ℝ) (.id _)).integral_comp',
    ← (volume_measurePreserving_sumPiEquivProdPi_symm fun _ : Fin n ⊕ K => ℝ).integral_comp']
  --> ⊢ 0 ≤ ∫ (x : (Fin n → ℝ) × (K → ℝ)), f ((MeasurableEquiv.arrowCongr' e (MeasurableEquiv.refl ℝ)) ((MeasurableEquiv.sumPiEquivProdPi fun x => ℝ).symm x))
  change 0 ≤ ∫ x : (Fin n → ℝ) × (K → ℝ), f (glue e x.1 x.2) ∂volume.prod volume
  by_cases hi : Integrable (fun x : (Fin n → ℝ) × (K → ℝ) => f (glue e x.1 x.2)) (volume.prod volume)
  --> hi : Integrable (fun x => f (glue e x.1 x.2)) (volume.prod volume)
  · rw [integral_prod_symm _ hi]
    --> ⊢ 0 ≤ ∫ (y : K → ℝ) (x : Fin n → ℝ), f (glue e (x, y).1 (x, y).2)
    exact integral_nonneg h
  --> hi : ¬Integrable (fun x => f (glue e x.1 x.2)) (volume.prod volume)
  · rw [integral_undef hi]

/-- `e` splits the sites into the window `[p, p + n)` and the rest. -/
structure Splits (p : ℕ) : Prop where
  inl : ∀ i, (e (.inl i) : ℕ) = p + i
  inr : ∀ k, ¬(p ≤ (e (.inr k) : ℕ) ∧ (e (.inr k) : ℕ) < p + n)

theorem exists_splits {p : ℕ} (hp : p + n ≤ L) :
    ∃ (K : Type) (_ : Fintype K) (e : Fin n ⊕ K ≃ Fin L), Splits e p := by
  let e : Fin n ≃ {j : Fin L // p ≤ (j : ℕ) ∧ (j : ℕ) < p + n} :=
    { toFun i := ⟨⟨p + i, by omega⟩, by simp⟩
      invFun j := ⟨(j.1 : ℕ) - p, by have := j.2; /-> j : { j // p ≤ ↑j ∧ ↑j < p + n };  this : p ≤ ↑↑j ∧ ↑↑j < p + n  ⊢ ↑↑j - p < n -/ omega⟩
      left_inv i := by simp
      right_inv j := by simp [j.2.1] }
  exact ⟨_, inferInstance, (e.sumCongr (.refl _)).trans (.sumCompl _), fun _ => rfl, fun k => k.2⟩

variable {e} {p : ℕ}

omit [Fintype K] in
theorem Splits.win_eq (h : Splits e p) (w : Fin n → ℝ) (z : K → ℝ) : win n (glue e w z) p = w := by
  funext i
  --> i : Fin n  ⊢ win n (glue e w z) p i = w i
  have := h.inl i
  --> this : ↑(e (Sum.inl i)) = p + ↑i
  rw [win, kconv, Fintype.sum_eq_single (e (.inl i)), if_pos (by omega), one_mul, glue_inl]
  --> ⊢ ∀ (x : Fin L), x ≠ e (Sum.inl i) → (if ↑↑x - ↑p = ↑↑i then 1 else 0) * glue e w z x = 0
  intro j hj
  --> j : Fin L;  hj : j ≠ e (Sum.inl i)  ⊢ (if ↑↑j - ↑p = ↑↑i then 1 else 0) * glue e w z j = 0
  rw [if_neg (by omega), zero_mul]

theorem Splits.field_eq (h : Splits e p) (w : Fin n → ℝ) (z : K → ℝ) :
    winField q n (glue e w z) p = fun i : Fin n => -∑ k, q (Nat.dist (p + i) (e (.inr k))) * z k := by
  funext i
  --> i : Fin n  ⊢ winField q n (glue e w z) p i = -∑ k, q ((p + ↑i).dist ↑(e (Sum.inr k))) * z k
  rw [winField, kconv, ← e.sum_comp, Fintype.sum_sum_type, sum_eq_zero, zero_add, ← sum_neg_distrib]
  --> ⊢ ∑ a₂, outKer q n (↑i) (↑↑(e (Sum.inr a₂)) - ↑p) * glue e w z (e (Sum.inr a₂)) = ∑ x, -(q ((p + ↑i).dist ↑(e (Sum.inr x))) * z x)
  · refine sum_congr rfl fun k _ => ?_
    --> k : K;  x✝ : k ∈ univ
    --> ⊢ outKer q n (↑i) (↑↑(e (Sum.inr k)) - ↑p) * glue e w z (e (Sum.inr k)) = -(q ((p + ↑i).dist ↑(e (Sum.inr k))) * z k)
    have := h.inr k
    --> this : ¬(p ≤ ↑(e (Sum.inr k)) ∧ ↑(e (Sum.inr k)) < p + n)
    rw [outKer, if_neg (by omega), glue_inr, neg_mul, Nat.dist]
    --> ⊢ -(q (↑↑(e (Sum.inr k)) - ↑p - ↑↑i).natAbs * z k) = -(q (p + ↑i - ↑(e (Sum.inr k)) + (↑(e (Sum.inr k)) - (p + ↑i))) * z k)
    congr 3
    --> ⊢ (↑↑(e (Sum.inr k)) - ↑p - ↑↑i).natAbs = p + ↑i - ↑(e (Sum.inr k)) + (↑(e (Sum.inr k)) - (p + ↑i))
    omega
  --> ⊢ ∀ x ∈ univ, outKer q n (↑i) (↑↑(e (Sum.inl x)) - ↑p) * glue e w z (e (Sum.inl x)) = 0
  · intro j _
    --> j : Fin n;  a✝ : j ∈ univ
    --> ⊢ outKer q n (↑i) (↑↑(e (Sum.inl j)) - ↑p) * glue e w z (e (Sum.inl j)) = 0
    rw [outKer, h.inl, if_pos (by omega), zero_mul]

theorem Splits.ham_eq (h : Splits e p) (κ : ℝ) (w : Fin n → ℝ) (z : K → ℝ) :
    ham q κ (glue e w z) = ham q κ (glue e 0 z) +
      lin (fun i => -∑ k, q (Nat.dist (p + i) (e (.inr k))) * z k) w + ham q κ w := by
  have h1 : ∑ i : Fin n, ∑ k, w i * q (Nat.dist (p + i) (e (.inr k))) * z k =
      ∑ i : Fin n, (∑ k, q (Nat.dist (p + i) (e (.inr k))) * z k) * w i := by
    simp only [sum_mul]
    --> ⊢ … = ∑ x, ∑ i, q ((p + ↑x).dist ↑(e (Sum.inr i))) * z i * w x
    exact sum_congr rfl fun i _ => sum_congr rfl fun j _ => by ring
  have h2 : ∑ k, ∑ i : Fin n, z k * q (Nat.dist (e (.inr k)) (p + i)) * w i =
      ∑ i : Fin n, ∑ k, w i * q (Nat.dist (p + i) (e (.inr k))) * z k := by
    rw [sum_comm]
    --> ⊢ ∑ y, ∑ x, z x * q ((↑(e (Sum.inr x))).dist (p + ↑y)) * w y = …
    exact sum_congr rfl fun i _ => sum_congr rfl fun j _ => by rw [Nat.dist_comm]; /-> i : Fin n;  x✝¹ : i ∈ univ;  j : K;  x✝ : j ∈ univ  ⊢ z j * q ((p + ↑i).dist ↑(e (Sum.inr j))) * w i = w i * q ((p + ↑i).dist ↑(e (Sum.inr j))) * z j -/ ring
  simp only [ham, toep, lin, ← e.sum_comp, Fintype.sum_sum_type, sum_add_distrib, glue_inl, glue_inr,
    h.inl, Nat.dist_add_add_left, Pi.zero_apply, zero_mul, mul_zero, sum_const_zero, h1, h2, neg_mul,
    sum_neg_distrib]
  ring

omit [Fintype K] in
theorem glue_mem (μ : ℝ) (w : Fin n → ℝ) (z : K → ℝ) :
    glue e w z ∈ orth μ L ↔ w ∈ orth μ n ∧ ∀ k, -μ < z k := by
  simp only [orth, Set.mem_ofPred_eq]
  --> ⊢ (∀ (i : Fin L), -μ < glue e w z i) ↔ (∀ (i : Fin n), -μ < w i) ∧ ∀ (k : K), -μ < z k
  rw [← e.forall_congr_right]
  --> ⊢ (∀ (a : Fin n ⊕ K), -μ < glue e w z (e a)) ↔ (∀ (i : Fin n), -μ < w i) ∧ ∀ (k : K), -μ < z k
  simp only [Sum.forall, glue_inl, glue_inr]

end Window

/-- Given the other sites, a window has the law of a short chain tilted by their field. -/
theorem window_nonneg (hq : Coercive q) {μ κ : ℝ} {p : ℕ} (hp : p + n ≤ L)
    (G : (Fin n → ℝ) → (Fin n → ℝ) → ℝ)
    (hG : ∀ φ : ℕ → ℝ, 0 ≤ ∫ w, G w (fun i => φ i) * Real.exp (lin φ w) ∂chain q μ κ n) :
    0 ≤ ∫ y, G (win n y p) (winField q n y p) ∂chain q μ κ L := by
  classical
  obtain ⟨K, _, e, he⟩ := exists_splits hp
  --> K : Type;  w✝ : Fintype K;  e : Fin n ⊕ K ≃ Fin L;  he : Splits e p
  refine nonneg_of_mul_nonneg_right ?_ (partFn_pos hq μ κ L)
  --> ⊢ 0 ≤ partFn q μ κ L * ∫ (y : Fin L → ℝ), G (win n y p) (winField q n y p) ∂chain q μ κ L
  rw [chain_integral hq, ← integral_indicator (orth_measurable μ L)]
  --> ⊢ 0 ≤ ∫ (x : Fin L → ℝ), (orth μ L).indicator (fun y => G (win n y p) (winField q n y p) * Real.exp (ham q κ y)) x ∂volume
  refine integral_nonneg_of_slices e _ fun z => ?_
  --> z : K → ℝ  ⊢ 0 ≤ ∫ (w : Fin n → ℝ), (orth μ L).indicator … (glue e w z)
  by_cases hz : ∀ k, -μ < z k
  --> hz : ∀ (k : K), -μ < z k
  · have h := mul_nonneg (Real.exp_pos (ham q κ (glue e 0 z))).le (mul_nonneg
      (partFn_pos hq μ κ n).le (hG fun i => -∑ k, q (Nat.dist (p + i) (e (.inr k))) * z k))
    --> h : 0 ≤ Real.exp (ham q κ (glue e 0 z)) * (partFn q μ κ n * ∫ (w : Fin n → ℝ), (G w fun i => -∑ k, q ((p + ↑i).dist ↑(e (Sum.inr k))) * z k) * Real.exp (lin (fun i => -∑ k, q ((p + i).dist ↑(e (Sum.inr k))) * z k) w) ∂chain q μ κ n)
    rw [chain_integral hq, ← integral_const_mul, ← integral_indicator (orth_measurable μ n)] at h
    --> h : 0 ≤ ∫ (x : Fin n → ℝ), (orth μ n).indicator (fun a => Real.exp (ham q κ (glue e 0 z)) * ((G a …) * Real.exp (lin … a) * Real.exp (ham q κ a))) x ∂volume
    refine h.trans_eq (integral_congr_ae (.of_forall fun w => ?_))
    --> w : Fin n → ℝ
    --> ⊢ (orth μ n).indicator (fun a => Real.exp (ham q κ (glue e 0 z)) * ((G a fun i => -∑ k, q ((p + ↑i).dist ↑(e (Sum.inr k))) * z k) * Real.exp (lin (fun i => -∑ k, q ((p + i).dist ↑(e (Sum.inr k))) * z k) a) * Real.exp (ham q κ a))) w = (fun w => …) w
    simp only [Set.indicator_apply, glue_mem, eq_true hz, and_true, he.win_eq, he.field_eq]
    --> ⊢ (if w ∈ orth μ n then Real.exp (ham q κ (glue e 0 z)) * ((G w …) * Real.exp (lin … w) * Real.exp (ham q κ w)) else 0) = if w ∈ orth μ n then (G w fun i => -∑ k, q ((p + ↑i).dist ↑(e (Sum.inr k))) * z k) * Real.exp (ham q κ (glue e w z)) else 0
    rw [he.ham_eq κ w, Real.exp_add, Real.exp_add]
    --> ⊢ … = if w ∈ orth μ n then … * (Real.exp (ham q κ (glue e 0 z)) * Real.exp (lin (fun i => -∑ k, q ((p + i).dist ↑(e (Sum.inr k))) * z k) w) * Real.exp (ham q κ w)) else 0
    exact if_congr Iff.rfl (by ring) rfl
  --> hz : ¬∀ (k : K), -μ < z k
  · simp only [Set.indicator_apply, glue_mem, hz, and_false, if_false, integral_zero, le_rfl]

theorem tilt_nonneg (hq : Coercive q) (μ κ t : ℝ) (u φ : ℕ → ℝ) {z : Fin n → ℝ}
    (hz : ∀ y, bil q z y = lin u y) :
    0 ≤ ∫ w, (t * lin u w - (t * ∫ y, lin u y ∂chain q μ κ n - t ^ 2 / 4 * toep q z +
      t / 2 * (z ⬝ᵥ fun i => φ i) - 1 / 4 * dualSq q fun i : Fin n => φ i)) *
        Real.exp (lin φ w) ∂chain q μ κ n := by
  have := chain_prob hq μ κ n
  --> this : IsProbabilityMeasure (chain q μ κ n)
  have hl (y : Fin n → ℝ) : lin (fun i => t * u i) y = t * lin u y := by
    simp only [lin, mul_sum, mul_assoc]
  have h := chain_tilt_mean hq μ κ n (fun i => t * u i) φ
    (t ^ 2 * toep q z - 2 * t * (z ⬝ᵥ fun i => φ i) + dualSq q fun i : Fin n => φ i) fun y => by
      --> y : Fin n → ℝ
      --> ⊢ 2 * (lin (fun i => t * u i) y - lin φ y) - toep q y ≤ (t ^ 2 * toep q z - 2 * t * z ⬝ᵥ fun i => φ ↑i) + dualSq q fun i => φ ↑i
      have h := le_dualSq hq (fun i : Fin n => φ i) ((-1 : ℝ) • (y + (-t) • z))
      --> h : 2 * (fun i => φ ↑i) ⬝ᵥ -1 • (y + -t • z) - toep q (-1 • (y + -t • z)) ≤ dualSq q fun i => φ ↑i
      simp only [toep_smul', toep_add_smul', hz, dotProduct_smul, dotProduct_add, smul_eq_mul] at h
      --> h : 2 * (-1 * ((fun i => φ ↑i) ⬝ᵥ y + -t * (fun i => φ ↑i) ⬝ᵥ z)) - (-1) ^ 2 * (toep q y + 2 * -t * lin u y + (-t) ^ 2 * toep q z) ≤ dualSq q fun i => φ ↑i
      rw [hl, dotProduct_comm, show lin φ y = (fun i : Fin n => φ i) ⬝ᵥ y from rfl]
      --> ⊢ 2 * (t * lin u y - (fun i => φ ↑i) ⬝ᵥ y) - toep q y ≤ t ^ 2 * toep q z - 2 * t * (fun i => φ ↑i) ⬝ᵥ z + dualSq q fun i => φ ↑i
      linarith
  --> h : (∫ (y : Fin n → ℝ), lin (fun i => t * u i) y ∂chain q μ κ n - ((t ^ 2 * toep q z - 2 * t * z ⬝ᵥ fun i => φ ↑i) + dualSq q fun i => φ ↑i) / 4) * ∫ (y : Fin n → ℝ), Real.exp (lin φ y) ∂chain q μ κ n ≤ ∫ (y : Fin n → ℝ), lin (fun i => t * u i) y * Real.exp (lin φ y) ∂chain q μ κ n
  have h1 := memLp_exp_lin hq μ κ n φ
  --> h1 : MemLp (fun y => Real.exp (lin φ y)) 2 (chain q μ κ n)
  have h2 : Integrable (fun y => lin u y * Real.exp (lin φ y)) (chain q μ κ n) :=
    (memLp_dot _ (memLp_site hq μ κ)).integrable_mul h1
  simp only [hl, mul_assoc t, integral_const_mul] at h
  --> h : (t * ∫ (a : Fin n → ℝ), lin u a ∂chain q μ κ n - …) * … ≤ t * ∫ (a : Fin n → ℝ), lin u a * Real.exp (lin φ a) ∂chain q μ κ n
  simp only [sub_mul (t * lin u _), mul_assoc t]
  --> ⊢ 0 ≤ ∫ (w : Fin n → ℝ), t * (lin u w * Real.exp (lin φ w)) - … * Real.exp (lin φ w) ∂chain q μ κ n
  rw [(((HasMean.self h2).const_mul t).sub ((HasMean.self (h1.integrable one_le_two)).const_mul _)).2]
  --> ⊢ 0 ≤ t * ∫ (ω : Fin n → ℝ), lin u ω * Real.exp (lin φ ω) ∂chain q μ κ n - … * ∫ (ω : Fin n → ℝ), Real.exp (lin φ ω) ∂chain q μ κ n
  linarith

theorem windows_le (hq : Coercive q) (hf : FieldBound q γ) (μ κ t : ℝ) (u : ℕ → ℝ) {z : Fin n → ℝ}
    (hz : ∀ y, bil q z y = lin u y) (L : ℕ) :
    (t * ∫ y, lin u y ∂chain q μ κ n - t ^ 2 / 4 * toep q z) * (L - n : ℕ) +
        t / 2 * ∑ p ∈ range (L - n), z ⬝ᵥ winField q n (meanVec q μ κ L) p ≤
      t * ∑ p ∈ range (L - n), lin u (win n (meanVec q μ κ L) p) + γ ^ 2 * meanEnergy q μ κ L := by
  have := chain_prob hq μ κ L
  --> this : IsProbabilityMeasure (chain q μ κ L)
  set a := t * ∫ y, lin u y ∂chain q μ κ n - t ^ 2 / 4 * toep q z
  --> ⊢ a * ↑(L - n) + … ≤ …
  have h1 (p : ℕ) : HasMean (chain q μ κ L) (fun y => lin u (win n y p))
      (lin u (win n (meanVec q μ κ L) p)) :=
    .sum _ fun i => (hasMean_kconv hq μ κ L _ p).const_mul _
  have h2 (p : ℕ) : HasMean (chain q μ κ L) (fun y => z ⬝ᵥ winField q n y p)
      (z ⬝ᵥ winField q n (meanVec q μ κ L) p) :=
    .sum _ fun i => (hasMean_kconv hq μ κ L _ p).const_mul _
  have h3 (p : ℕ) : ∃ b, HasMean (chain q μ κ L) (fun y => dualSq q (winField q n y p)) b :=
    ⟨_, .self (integrable_toep_comp q fun i => memLp_dot _ fun j => memLp_dot _ (memLp_site hq μ κ))⟩
  choose b h3 using h3
  --> b : ℕ → ℝ;  h3 : ∀ (p : ℕ), HasMean (chain q μ κ L) (fun y => dualSq q (winField q n y p)) (b p)
  have h4 := (HasMean.sum (range (L - n)) h3).le ((hasMean_toep hq μ κ L).const_mul _)
    (sum_winField_le hq hf n)
  --> h4 : ∑ i ∈ range (L - n), b i ≤ 4 * γ ^ 2 * meanEnergy q μ κ L
  have h5 := sum_nonneg fun p (hp : p ∈ range (L - n)) =>
    (window_nonneg hq (n := n) (L := L) (p := p) (by rw [mem_range] at hp; /-> p : ℕ;  hp : p < L - n  ⊢ p + n ≤ L -/ omega)
      (fun w φ => t * lin u w - (a + t / 2 * (z ⬝ᵥ φ) - 1 / 4 * dualSq q φ))
      fun φ => tilt_nonneg hq μ κ t u φ hz).trans_eq
    (((h1 p).const_mul t).sub (((HasMean.const a).add ((h2 p).const_mul (t / 2))).sub
      ((h3 p).const_mul (1 / 4)))).2
  --> h5 : 0 ≤ ∑ i ∈ range (L - n), (t * lin u (win n (meanVec q μ κ L) i) - (a + t / 2 * z ⬝ᵥ winField q n (meanVec q μ κ L) i - 1 / 4 * b i))
  simp only [sum_sub_distrib, sum_add_distrib, ← mul_sum, sum_const, card_range, nsmul_eq_mul] at h5
  --> h5 : 0 ≤ t * ∑ i ∈ range (L - n), lin u (win n (meanVec q μ κ L) i) - (↑(L - n) * a + t / 2 * ∑ i ∈ range (L - n), … - 1 / 4 * ∑ i ∈ range (L - n), b i)
  linarith

end

end PE.MeanAux

end

section -- PE.Mean


/-! The mean of the chain is a constant, up to an error of bounded energy. -/

namespace PE

open MeasureTheory Finset

theorem mean_bound {q : ℕ → ℝ} {γ μ κ : ℝ} (hs : Summable q) (hq : Coercive q) (hγ : 0 ≤ γ)
    (hf : FieldBound q γ) (hμ : 0 < μ) (h0 : 0 < qsum q) (hκ : κ = μ * qsum q) :
    ∃ c, ∀ (n : ℕ) (u : ℕ → ℝ) (v : ℝ), 0 ≤ v →
      (∀ y : Fin n → ℝ, 2 * lin u y - toep q y ≤ v ^ 2) →
      |∫ y, lin u y ∂chain q μ κ n - c * ∑ i ∈ range n, u i| ≤
        v * (γ * (√(1 - κ * μ - 2 * κ * c) + √(qsum q) * |c|)) := by
  obtain ⟨F, c, _, h⟩ := MeanAux.exists_averages (MeanAux.meanVec_sq hs hq μ κ)
  --> F : Filter ℕ;  c : ℝ;  left✝ : F.NeBot;  h : MeanAux.Averages (MeanAux.meanVec q μ κ) F c
  refine ⟨c, fun n u v hv hu => ?_⟩
  --> n : ℕ;  u : ℕ → ℝ;  v : ℝ;  hv : 0 ≤ v;  hu : ∀ (y : Fin n → ℝ), 2 * lin u y - toep q y ≤ v ^ 2
  have hE := h.energy hs hq hκ
  --> hE : Filter.Tendsto (fun L => MeanAux.meanEnergy q μ κ L / ↑L) F (nhds (1 - κ * μ - 2 * κ * c))
  generalize 1 - κ * μ - 2 * κ * c = e at hE ⊢
  --> e : ℝ;  hE : Filter.Tendsto (fun L => MeanAux.meanEnergy q μ κ L / ↑L) F (nhds e)
  --> ⊢ |∫ (y : Fin n → ℝ), lin u y ∂chain q μ κ n - c * ∑ i ∈ range n, u i| ≤ v * (γ * (√e + √(qsum q) * |c|))
  have he : 0 ≤ e := ge_of_tendsto' hE fun L =>
    div_nonneg (integral_nonneg (MeanAux.toep_nonneg' hq)) L.cast_nonneg
  obtain ⟨z, hz, hzv⟩ : ∃ z : Fin n → ℝ, (∀ y, MeanAux.bil q z y = lin u y) ∧ toep q z ≤ v ^ 2 :=
    ⟨MeanAux.qsolve q fun i => u i, MeanAux.bil_qsolve hq _, MeanAux.dualSq_le hq hu⟩
  have h1 : |z ⬝ᵥ MeanAux.bulkField q n| ≤ v * (2 * γ * √(qsum q)) := by
    refine MeanAux.abs_le_of_quadratic hv (by positivity) fun t => ?_
    --> t : ℝ  ⊢ 2 * t * z ⬝ᵥ MeanAux.bulkField q n ≤ t ^ 2 * v ^ 2 + (2 * γ * √(qsum q)) ^ 2
    have := MeanAux.bulkField_le hs hq hf (t • z)
    --> this : 2 * t • z ⬝ᵥ MeanAux.bulkField q n - toep q (t • z) ≤ 4 * γ ^ 2 * qsum q
    rw [smul_dotProduct, smul_eq_mul, MeanAux.toep_smul'] at this
    --> this : 2 * (t * z ⬝ᵥ MeanAux.bulkField q n) - t ^ 2 * toep q z ≤ 4 * γ ^ 2 * qsum q
    rw [mul_pow, Real.sq_sqrt h0.le]
    --> ⊢ 2 * t * z ⬝ᵥ MeanAux.bulkField q n ≤ t ^ 2 * v ^ 2 + (2 * γ) ^ 2 * qsum q
    linear_combination this + t ^ 2 * hzv
  have h2 : |∫ y, lin u y ∂chain q μ κ n - c * ∑ i ∈ range n, u i +
      z ⬝ᵥ MeanAux.bulkField q n * c / 2| ≤ v * (γ * √e) := by
    refine MeanAux.abs_le_of_quadratic hv (by positivity) fun t => ?_
    --> t : ℝ  ⊢ 2 * t * (… + z ⬝ᵥ MeanAux.bulkField q n * c / 2) ≤ t ^ 2 * v ^ 2 + (γ * √e) ^ 2
    have := le_of_tendsto_of_tendsto'
      ((((MeanAux.tendsto_count n).mono_left h.le).const_mul
        (2 * t * ∫ y, lin u y ∂chain q μ κ n - (2 * t) ^ 2 / 4 * toep q z)).add
        ((h.fld hs z).const_mul (2 * t / 2)))
      (((h.window u n).const_mul (2 * t)).add (hE.const_mul (γ ^ 2))) fun L => by
        --> L : ℕ
        --> ⊢ (2 * t * … - (2 * t) ^ 2 / 4 * toep q z) * (↑(L - n) / ↑L) + 2 * t / 2 * ((∑ p ∈ range (L - n), z ⬝ᵥ MeanAux.winField q n (MeanAux.meanVec q μ κ L) p) / ↑L) ≤ 2 * t * ((∑ p ∈ range (L - n), lin u (MeanAux.win n (MeanAux.meanVec q μ κ L) p)) / ↑L) + γ ^ 2 * (MeanAux.meanEnergy q μ κ L / ↑L)
        simp only [← mul_div_assoc, ← add_div]
        --> ⊢ (… * ↑(L - n) + 2 * t / 2 * ∑ p ∈ range (L - n), …) / ↑L ≤ (2 * t * ∑ p ∈ range (L - n), … + γ ^ 2 * MeanAux.meanEnergy q μ κ L) / ↑L
        exact div_le_div_of_nonneg_right (MeanAux.windows_le hq hf μ κ _ u hz L) L.cast_nonneg
    --> this : (2 * t * ∫ (y : Fin n → ℝ), lin u y ∂chain q μ κ n - (2 * t) ^ 2 / 4 * toep q z) * 1 + 2 * t / 2 * (z ⬝ᵥ MeanAux.bulkField q n * c) ≤ 2 * t * ((∑ i ∈ range n, u i) * c) + γ ^ 2 * e
    rw [mul_pow, Real.sq_sqrt he]
    --> ⊢ … ≤ t ^ 2 * v ^ 2 + γ ^ 2 * e
    linear_combination this + t ^ 2 * hzv
  rw [← add_sub_cancel_right (_ - c * _) (z ⬝ᵥ MeanAux.bulkField q n * c / 2)]
  --> ⊢ |… + z ⬝ᵥ MeanAux.bulkField q n * c / 2 - z ⬝ᵥ MeanAux.bulkField q n * c / 2| ≤ v * (γ * (√e + √(qsum q) * |c|))
  refine (abs_sub _ _).trans ?_
  --> ⊢ |…| + |z ⬝ᵥ MeanAux.bulkField q n * c / 2| ≤ v * (γ * (√e + √(qsum q) * |c|))
  rw [abs_div, abs_mul, abs_two]
  --> ⊢ … + |z ⬝ᵥ MeanAux.bulkField q n| * |c| / 2 ≤ v * (γ * (√e + √(qsum q) * |c|))
  linear_combination h2 + |c| / 2 * h1

end PE

end

section -- PE.Mills


/-! A linear minorant and a quadratic majorant of the inverse Mills ratio `gauss z / cdf z`. The ratio
`B = cdf / gauss` solves `B' = 1 + z * B`, and we compare it with sub- and supersolutions. -/

namespace PE.Mills

open MeasureTheory Set Filter Topology

noncomputable section

def gauss (u : ℝ) : ℝ := Real.exp (-(1 / 2) * u ^ 2)

def cdf (z : ℝ) : ℝ := ∫ u in Ioi (-z), gauss u

def minorant (z : ℝ) : ℝ := 0.62 - 0.34 * z

def majorant (z : ℝ) : ℝ := 0.8 - 0.636 * z + 0.133 * z ^ 2

theorem gauss_pos (u : ℝ) : 0 < gauss u := Real.exp_pos _

theorem gauss_neg (u : ℝ) : gauss (-u) = gauss u := by simp [gauss]

theorem integrable_gauss : Integrable gauss := integrable_exp_neg_mul_sq (by norm_num)

theorem integrable_mul_gauss : Integrable fun u => u * gauss u :=
  integrable_mul_exp_neg_mul_sq (by norm_num)

theorem hasDerivAt_gauss (u : ℝ) : HasDerivAt gauss (-(u * gauss u)) u := by
  refine ((hasDerivAt_pow 2 u).const_mul (-(1 / 2))).exp.congr_deriv ?_
  --> ⊢ Real.exp (-(1 / 2) * u ^ 2) * (-(1 / 2) * (↑2 * u ^ (2 - 1))) = -(u * gauss u)
  simp only [gauss]
  --> ⊢ Real.exp (-(1 / 2) * u ^ 2) * (-(1 / 2) * (↑2 * u ^ (2 - 1))) = -(u * Real.exp (-(1 / 2) * u ^ 2))
  ring

theorem tendsto_gauss : Tendsto gauss atTop (𝓝 0) :=
  tendsto_zero_of_hasDerivAt_of_integrableOn_Ioi (a := 0) (fun u _ => hasDerivAt_gauss u)
    integrable_mul_gauss.neg.integrableOn integrable_gauss.integrableOn

theorem integral_sub_mul_gauss (z p : ℝ) :
    ∫ u in Ioi (-z), (u - p) * gauss u = gauss z - p * cdf z := by
  have h := integral_Ioi_of_hasDerivAt_of_tendsto' (a := -z) (fun u _ => hasDerivAt_gauss u)
    integrable_mul_gauss.neg.integrableOn tendsto_gauss
  --> h : ∫ (x : ℝ) in Ioi (-z), -(x * gauss x) = 0 - gauss (-z)
  rw [integral_neg, zero_sub, neg_inj, gauss_neg] at h
  --> h : ∫ (a : ℝ) in Ioi (-z), a * gauss a = gauss z
  simp only [sub_mul]
  --> ⊢ ∫ (u : ℝ) in Ioi (-z), u * gauss u - p * gauss u = gauss z - p * cdf z
  rw [integral_sub integrable_mul_gauss.integrableOn (integrable_gauss.const_mul p).integrableOn,
    h, integral_const_mul, cdf]

theorem cdf_nonneg (z : ℝ) : 0 ≤ cdf z := integral_nonneg fun u => (gauss_pos u).le

theorem hasDerivAt_cdf (z : ℝ) : HasDerivAt cdf (gauss z) z := by
  have hc : Continuous gauss := by unfold gauss; /-> ⊢ Continuous fun u => Real.exp (-(1 / 2) * u ^ 2) -/ fun_prop
  convert! (hc.integral_hasStrictDerivAt 0 z).hasDerivAt.add_const (cdf 0) using 1
  --> ⊢ cdf = fun x => (∫ (x : ℝ) in 0..x, gauss x) + cdf 0
  ext x
  --> x : ℝ  ⊢ cdf x = (∫ (x : ℝ) in 0..x, gauss x) + cdf 0
  have h := intervalIntegral.integral_comp_neg (a := 0) (b := x) gauss
  --> h : ∫ (x : ℝ) in 0..x, gauss (-x) = ∫ (x : ℝ) in -x..-0, gauss x
  simp only [gauss_neg] at h
  --> h : ∫ (x : ℝ) in 0..x, gauss x = ∫ (x : ℝ) in -x..-0, gauss x
  rw [h]
  --> ⊢ cdf x = (∫ (x : ℝ) in -x..-0, gauss x) + cdf 0
  exact (intervalIntegral.integral_interval_add_Ioi integrable_gauss.integrableOn
    integrable_gauss.integrableOn).symm

theorem cdf_zero_mem : cdf 0 ∈ Icc 1.253 1.254 := by
  have h : cdf 0 = √(Real.pi / (1 / 2)) / 2 := by rw [← integral_gaussian_Ioi, cdf, neg_zero]; /-> ⊢ ∫ (u : ℝ) in Ioi 0, gauss u = ∫ (x : ℝ) in Ioi 0, Real.exp (-(1 / 2) * x ^ 2) -/ rfl
  have h1 : 2.506 ≤ √(Real.pi / (1 / 2)) := Real.le_sqrt_of_sq_le (by linarith [Real.pi_gt_d4])
  have h2 : √(Real.pi / (1 / 2)) ≤ 2.508 :=
    Real.sqrt_le_iff.2 ⟨by norm_num, by linarith [Real.pi_lt_d4]⟩
  constructor <;> linarith

theorem compare {B B' : ℝ → ℝ} (hB : ∀ x, HasDerivAt B (B' x) x) (a z : ℝ) :
    ∃ t ∈ Ioo (0 : ℝ) 1, ∃ x, x = a + t * (z - a) ∧ cdf z - B z * gauss z =
      cdf a - B a * gauss a + (z - a) * (1 + x * B x - B' x) * gauss x := by
  have h (t : ℝ) := HasDerivAt.comp t ((hasDerivAt_cdf _).sub ((hB _).mul (hasDerivAt_gauss _)))
    (((hasDerivAt_id' t).mul_const (z - a)).const_add a)
  --> h : ∀ (t : ℝ), HasDerivAt ((cdf - B * gauss) ∘ fun x => a + x * (z - a)) ((gauss (a + t * (z - a)) - (B' (a + t * (z - a)) * gauss (a + t * (z - a)) + B (a + t * (z - a)) * -((a + t * (z - a)) * gauss (a + t * (z - a))))) * (1 * (z - a))) t
  obtain ⟨t, ht, e⟩ := exists_hasDerivAt_eq_slope _ _ zero_lt_one
    (HasDerivAt.continuousOn fun t _ => h t) fun t _ => h t
  --> t : ℝ;  ht : t ∈ Ioo 0 1
  --> e : (gauss (a + t * (z - a)) - (B' (a + t * (z - a)) * gauss (a + t * (z - a)) + B (a + t * (z - a)) * -((a + t * (z - a)) * gauss (a + t * (z - a))))) * (1 * (z - a)) = (((cdf - B * gauss) ∘ fun x => a + x * (z - a)) 1 - ((cdf - B * gauss) ∘ fun x => a + x * (z - a)) 0) / (1 - 0)
  refine ⟨t, ht, _, rfl, ?_⟩
  --> ⊢ cdf z - B z * gauss z = cdf a - B a * gauss a + (z - a) * (1 + (a + t * (z - a)) * B (a + t * (z - a)) - B' (a + t * (z - a))) * gauss (a + t * (z - a))
  simp only [Function.comp_apply, Pi.sub_apply, Pi.mul_apply, one_mul, zero_mul, add_zero,
    add_sub_cancel] at e
  --> e : … * (z - a) = (cdf z - B z * gauss z - (cdf a - B a * gauss a)) / (1 - 0)
  linear_combination -e

def horner : List ℝ → ℝ → ℝ
  | [], _ => 0
  | a :: l, x => a + x * horner l x

def horner' : List ℝ → ℝ → ℝ
  | [], _ => 0
  | _ :: l, x => 1 * horner l x + x * horner' l x

theorem hasDerivAt_horner (l : List ℝ) (x : ℝ) : HasDerivAt (horner l) (horner' l x) x := by
  induction l with
  --> ⊢ HasDerivAt (horner []) (horner' [] x) x
  | nil => exact hasDerivAt_const x (0 : ℝ)
  --> a : ℝ;  ih : HasDerivAt (horner l) (horner' l x) x
  --> ⊢ HasDerivAt (horner (a :: l)) (horner' (a :: l) x) x
  | cons a l ih => exact ((hasDerivAt_id' x).mul ih).const_add a

def subsolution : List ℝ :=
  [1.253, 1, 1.253 / 2, 1 / 3, 1.253 / 8, 1 / 15, 1.253 / 48, 1 / 105, 1.253 / 384, 1 / 945]

def supersolution : List ℝ :=
  [1.254, 1, 1.254 / 2, 1 / 3, 1.254 / 8, 1 / 15, 1.254 / 48, 1 / 105, 1.254 / 192, 1 / 525]

theorem subsolution_le {z : ℝ} (hz : -2 ≤ z) : horner subsolution z * gauss z ≤ cdf z := by
  obtain ⟨t, ⟨t0, t1⟩, x, hx, e⟩ := compare (hasDerivAt_horner subsolution) 0 z
  --> t : ℝ;  t0 : 0 < t;  t1 : t < 1;  x : ℝ;  hx : x = 0 + t * (z - 0)
  --> e : cdf z - horner subsolution z * gauss z = cdf 0 - horner subsolution 0 * gauss 0 + (z - 0) * (1 + x * horner subsolution x - horner' subsolution x) * gauss x
  have h0 : horner subsolution 0 * gauss 0 = 1.253 := by simp [subsolution, horner, gauss]
  have h1 : 0 ≤ 1.253 / 384 + x / 945 := by nlinarith
  have h2 : (z - 0) * (1 + x * horner subsolution x - horner' subsolution x) =
      t ^ 9 * z ^ 10 * (1.253 / 384 + x / 945) := by
    simp only [subsolution, horner, horner', hx]
    ring
  rw [h0, h2] at e
  --> e : cdf z - horner subsolution z * gauss z = cdf 0 - 1.253 + t ^ 9 * z ^ 10 * (1.253 / 384 + x / 945) * gauss x
  have := gauss_pos x
  --> this : 0 < gauss x
  have : 0 ≤ t ^ 9 * z ^ 10 * (1.253 / 384 + x / 945) * gauss x := by positivity
  linarith [cdf_zero_mem.1]

theorem le_supersolution {z : ℝ} (hz : -2 ≤ z) (hz' : z ≤ 2) :
    cdf z ≤ horner supersolution z * gauss z := by
  obtain ⟨t, ⟨t0, t1⟩, x, hx, e⟩ := compare (hasDerivAt_horner supersolution) 0 z
  --> t : ℝ;  t0 : 0 < t;  t1 : t < 1;  x : ℝ;  hx : x = 0 + t * (z - 0)
  --> e : cdf z - horner supersolution z * gauss z = cdf 0 - horner supersolution 0 * gauss 0 + (z - 0) * (1 + x * horner supersolution x - horner' supersolution x) * gauss x
  have h0 : horner supersolution 0 * gauss 0 = 1.254 := by simp [supersolution, horner, gauss]
  have x1 : 0 ≤ 2 + x := by nlinarith
  have x2 : 0 ≤ 2 - x := by nlinarith
  have h1 : 0 ≤ 1.254 / 192 + x / 525 := by linarith
  have h2 : (z - 0) * (1 + x * horner supersolution x - horner' supersolution x) =
      -(t ^ 7 * z ^ 8 * (2 + x) * (2 - x) * (1.254 / 192 + x / 525)) := by
    simp only [supersolution, horner, horner', hx]
    ring
  rw [h0, h2] at e
  --> e : … = cdf 0 - 1.254 + -(t ^ 7 * z ^ 8 * (2 + x) * (2 - x) * (1.254 / 192 + x / 525)) * gauss x
  have := gauss_pos x
  --> this : 0 < gauss x
  have : 0 ≤ t ^ 7 * z ^ 8 * (2 + x) * (2 - x) * (1.254 / 192 + x / 525) * gauss x := by positivity
  linarith [cdf_zero_mem.2]

theorem minorant_le (z : ℝ) : minorant z * cdf z ≤ gauss z := by
  rcases le_total (minorant z) 0 with hm | hm
  --> hm : minorant z ≤ 0
  · exact (mul_nonpos_of_nonpos_of_nonneg hm (cdf_nonneg z)).trans (gauss_pos z).le
  --> hm : 0 ≤ minorant z
  rcases le_total z (-1) with h1 | h1
  --> h1 : z ≤ -1
  · rw [← sub_nonneg, ← integral_sub_mul_gauss]
    --> ⊢ 0 ≤ ∫ (u : ℝ) in Ioi (-z), (u - minorant z) * gauss u
    refine setIntegral_nonneg measurableSet_Ioi fun u (hu : _ < u) =>
      mul_nonneg ?_ (gauss_pos u).le
    --> u : ℝ;  hu : -z < u  ⊢ 0 ≤ u - minorant z
    unfold minorant
    --> ⊢ 0 ≤ u - (0.62 - 0.34 * z)
    linarith
  --> h1 : -1 ≤ z
  have h2 : z ≤ 2 := by unfold minorant at hm; /-> hm : 0 ≤ 0.62 - 0.34 * z -/ linarith
  have key : minorant z * horner supersolution z ≤ 1 := by
    simp only [minorant, supersolution, horner]
    --> ⊢ (0.62 - 0.34 * z) * (1.254 + z * (1 + z * (1.254 / 2 + z * (1 / 3 + z * (1.254 / 8 + z * (1 / 15 + z * (1.254 / 48 + z * (1 / 105 + z * (1.254 / 192 + z * (1 / 525 + z * 0)))))))))) ≤ 1
    have B {a b : ℝ} (ha : a ≤ z) (hb : z ≤ b) (i j : ℕ) : 0 ≤ (z - a) ^ i * (b - z) ^ j :=
      mul_nonneg (pow_nonneg (sub_nonneg.2 ha) _) (pow_nonneg (sub_nonneg.2 hb) _)
    rcases (le_total z 1.15).imp (B h1) (B · h2) with H | H <;>
      linarith only [H 0 10, H 1 9, H 2 8, H 3 7, H 4 6, H 5 5, H 6 4, H 7 3, H 8 2, H 9 1, H 10 0]
  linarith [mul_le_mul_of_nonneg_left (le_supersolution (by linarith) h2) hm,
    mul_le_mul_of_nonneg_right key (gauss_pos z).le]

theorem majorant_ge (z : ℝ) : 1 / 100 ≤ majorant z := by
  unfold majorant
  --> ⊢ 1 / 100 ≤ 0.8 - 0.636 * z + 0.133 * z ^ 2
  linarith [sq_nonneg (0.266 * z - 0.636)]

theorem majorant_pos (z : ℝ) : 0 < majorant z := by linarith [majorant_ge z]

theorem le_majorant_tail {z : ℝ} (hz : z ≤ -1.2) : gauss z ≤ majorant z * cdf z := by
  have hd (x : ℝ) : HasDerivAt majorant (0.266 * x - 0.636) x :=
    ((((hasDerivAt_id' x).const_mul 0.636).const_sub 0.8).add
      ((hasDerivAt_pow 2 x).const_mul 0.133)).congr_deriv (by ring)
  rw [← inv_mul_le_iff₀ (majorant_pos z), ← sub_nonpos, ← mul_zero 100]
  --> ⊢ (majorant z)⁻¹ * gauss z - cdf z ≤ 100 * 0
  refine ge_of_tendsto (tendsto_gauss.const_mul 100) ?_
  --> ⊢ ∀ᶠ (c : ℝ) in atTop, (majorant z)⁻¹ * gauss z - cdf z ≤ 100 * gauss c
  filter_upwards [eventually_ge_atTop (-z)] with a ha
  --> a : ℝ;  ha : -z ≤ a  ⊢ (majorant z)⁻¹ * gauss z - cdf z ≤ 100 * gauss a
  obtain ⟨t, ⟨t0, t1⟩, x, hx, e⟩ := compare (fun x => (hd x).fun_inv (majorant_pos x).ne') (-a) z
  --> t : ℝ;  t0 : 0 < t;  t1 : t < 1;  x : ℝ;  hx : x = -a + t * (z - -a)
  --> e : cdf z - (majorant z)⁻¹ * gauss z = cdf (-a) - (majorant (-a))⁻¹ * gauss (-a) + (z - -a) * (1 + x * (majorant x)⁻¹ - -(0.266 * x - 0.636) / majorant x ^ 2) * gauss x
  have h0 : 0 ≤ z - -a := by linarith
  have h1 : 0 ≤ majorant x ^ 2 + x * majorant x + (0.266 * x - 0.636) := by
    have H : 0 ≤ -1.2 - x := by nlinarith only [hx, t1, h0, hz]
    unfold majorant
    --> ⊢ 0 ≤ (0.8 - 0.636 * x + 0.133 * x ^ 2) ^ 2 + x * (0.8 - 0.636 * x + 0.133 * x ^ 2) + (0.266 * x - 0.636)
    linarith only [H, pow_nonneg H 2, pow_nonneg H 3, pow_nonneg H 4]
  have h2 : 0 ≤ 1 + x * (majorant x)⁻¹ - -(0.266 * x - 0.636) / majorant x ^ 2 := by
    have := majorant_pos x
    --> this : 0 < majorant x
    refine (div_nonneg h1 (sq_nonneg (majorant x))).trans_eq ?_
    --> ⊢ (majorant x ^ 2 + x * majorant x + (0.266 * x - 0.636)) / majorant x ^ 2 = …
    field_simp
    --> ⊢ majorant x * (majorant x + x) + (x * 0.266 - 0.636) = majorant x * (majorant x + x) - -(x * 0.266 - 0.636)
    ring
  have h3 : (majorant (-a))⁻¹ ≤ 100 := inv_le_of_inv_le₀ (by norm_num) (by linarith [majorant_ge (-a)])
  rw [gauss_neg] at e
  --> e : cdf z - (majorant z)⁻¹ * gauss z = cdf (-a) - (majorant (-a))⁻¹ * gauss a + …
  linarith [cdf_nonneg (-a), mul_nonneg (mul_nonneg h0 h2) (gauss_pos x).le,
    mul_le_mul_of_nonneg_right h3 (gauss_pos a).le]

theorem le_majorant (z : ℝ) : gauss z ≤ majorant z * cdf z := by
  rcases le_total z (-1.2) with h1 | h1
  --> h1 : z ≤ -1.2
  · exact le_majorant_tail h1
  --> h1 : -1.2 ≤ z
  have key : 1 ≤ majorant z * horner subsolution z := by
    simp only [majorant, subsolution, horner]
    --> ⊢ 1 ≤ (0.8 - 0.636 * z + 0.133 * z ^ 2) * (1.253 + z * (1 + z * (1.253 / 2 + z * (1 / 3 + z * (1.253 / 8 + z * (1 / 15 + z * (1.253 / 48 + z * (1 / 105 + z * (1.253 / 384 + z * (1 / 945 + z * 0))))))))))
    rcases le_total z 2.15 with h2 | h2
    --> h2 : z ≤ 2.15
    · have B {a b : ℝ} (ha : a ≤ z) (hb : z ≤ b) (i j : ℕ) : 0 ≤ (z - a) ^ i * (b - z) ^ j :=
        mul_nonneg (pow_nonneg (sub_nonneg.2 ha) _) (pow_nonneg (sub_nonneg.2 hb) _)
      rcases (le_total z 0.55).imp (B h1) (B · h2) with H | H <;>
        linarith only [H 0 11, H 1 10, H 2 9, H 3 8, H 4 7, H 5 6, H 6 5, H 7 4, H 8 3, H 9 2,
          H 10 1, H 11 0]
    --> h2 : 2.15 ≤ z
    · have H := pow_nonneg (sub_nonneg.2 h2)
      --> H : ∀ (n : ℕ), 0 ≤ (z - 2.15) ^ n
      linarith only [H 1, H 2, H 3, H 4, H 5, H 6, H 7, H 8, H 9, H 10, H 11]
  linarith [mul_le_mul_of_nonneg_left (subsolution_le (z := z) (by linarith)) (majorant_pos z).le,
    mul_le_mul_of_nonneg_right key (gauss_pos z).le]

theorem le_majorant_of_le {x z : ℝ} (h : x ≤ z) : gauss z ≤ majorant x * cdf z := by
  rcases le_total z (318 / 133) with hz | hz
  --> hz : z ≤ 318 / 133
  · refine (le_majorant z).trans (mul_le_mul_of_nonneg_right ?_ (cdf_nonneg z))
    --> ⊢ majorant z ≤ majorant x
    unfold majorant
    --> ⊢ 0.8 - 0.636 * z + 0.133 * z ^ 2 ≤ 0.8 - 0.636 * x + 0.133 * x ^ 2
    linarith only [sq_nonneg (z - x), mul_nonneg (sub_nonneg.2 h) (sub_nonneg.2 hz)]
  --> hz : 318 / 133 ≤ z
  refine le_trans ?_ ((le_majorant (318 / 133)).trans (mul_le_mul ?_
    (monotone_of_hasDerivAt_nonneg hasDerivAt_cdf (fun u => (gauss_pos u).le) hz) (cdf_nonneg _)
    (majorant_pos x).le))
  --> ⊢ gauss z ≤ gauss (318 / 133)
  · exact Real.exp_le_exp.2 (by linarith only [hz, sq_nonneg (z - 318 / 133)])
  --> ⊢ majorant (318 / 133) ≤ majorant x
  · unfold majorant
    --> ⊢ 0.8 - 0.636 * (318 / 133) + 0.133 * (318 / 133) ^ 2 ≤ 0.8 - 0.636 * x + 0.133 * x ^ 2
    linarith only [sq_nonneg (x - 318 / 133)]

/-- The integral over one site, whose precision is `s ^ 2`, in the field `-b`. -/
theorem integral_site {s : ℝ} (hs : 0 < s) (μ b h p : ℝ) : ∃ C > 0,
    ∫ x in Ioi (-μ), (s * x + b / s - p) * Real.exp (h - s ^ 2 * x ^ 2 / 2 - b * x) =
      C * (gauss (s * μ - b / s) - p * cdf (s * μ - b / s)) := by
  refine ⟨Real.exp (h + (b / s) ^ 2 / 2) * s⁻¹, by positivity, ?_⟩
  --> ⊢ … = Real.exp (h + (b / s) ^ 2 / 2) * s⁻¹ * …
  have e : -(s * μ - b / s) - b / s = s * -μ := by ring
  rw [← integral_sub_mul_gauss, ← (measurePreserving_add_right volume (b / s)).setIntegral_preimage_emb
    (measurableEmbedding_addRight _) (fun u => (u - p) * gauss u), preimage_add_const_Ioi, e, mul_assoc,
    ← smul_eq_mul s⁻¹, ← integral_comp_mul_left_Ioi _ _ hs, ← integral_const_mul]
  --> ⊢ … = ∫ (a : ℝ) in Ioi (-μ), Real.exp (h + (b / s) ^ 2 / 2) * ((s * a + b / s - p) * gauss (s * a + b / s))
  congr 1 with x
  --> x : ℝ  ⊢ … = Real.exp (h + (b / s) ^ 2 / 2) * ((s * x + b / s - p) * gauss (s * x + b / s))
  rw [mul_left_comm, gauss, ← Real.exp_add]
  --> ⊢ … = (s * x + b / s - p) * Real.exp (h + (b / s) ^ 2 / 2 + -(1 / 2) * (s * x + b / s) ^ 2)
  congr 2
  --> ⊢ h - s ^ 2 * x ^ 2 / 2 - b * x = h + (b / s) ^ 2 / 2 + -(1 / 2) * (s * x + b / s) ^ 2
  field_simp
  --> ⊢ s ^ 2 * (h * 2 - s ^ 2 * x ^ 2 - x * 2 * b) = h * s ^ 2 * 2 + b ^ 2 + -(s ^ 2 * x + b) ^ 2
  ring

end

end PE.Mills

end

section -- PE.MeanFieldAux



/-! The inequalities that the mean obeys at each site, and the choice of a typical site. -/

namespace PE.MeanFieldAux

open MeasureTheory ProbabilityTheory Finset Matrix Filter Topology PE.Gibbs

noncomputable section

variable {q : ℕ → ℝ} {n : ℕ} {s : ℝ}

theorem integral_orth_nonneg {μ : ℝ} {F : (Fin n → ℝ) → ℝ} (j : Fin n)
    (h : ∀ y : Fin n → ℝ, y j = 0 → 0 ≤ ∫ x in Set.Ioi (-μ), F (Pi.single j x + y)) :
    0 ≤ ∫ y in orth μ n, F y := by
  obtain ⟨n, rfl⟩ := Nat.exists_eq_add_one.2 j.pos
  --> F : (Fin (n + 1) → ℝ) → ℝ;  j : Fin (n + 1)
  --> h : ∀ (y : Fin (n + 1) → ℝ), y j = 0 → 0 ≤ ∫ (x : ℝ) in Set.Ioi (-μ), F (Pi.single j x + y)
  --> ⊢ 0 ≤ ∫ (y : Fin (n + 1) → ℝ) in orth μ (n + 1), F y
  by_cases hF : IntegrableOn F (orth μ (n + 1)); swap
  --> hF : ¬IntegrableOn F (orth μ (n + 1)) ℙ
  · rw [integral_undef hF]
  --> hF : IntegrableOn F (orth μ (n + 1)) ℙ
  let e := (MeasurableEquiv.piFinSuccAbove (fun _ => ℝ) j).symm
  have he (p : ℝ × (Fin n → ℝ)) : e p = j.insertNth p.1 p.2 := rfl
  have mp0 : MeasurePreserving e (volume.prod volume) volume :=
    (volume_preserving_piFinSuccAbove (fun _ => ℝ) j).symm
  have mp := mp0.restrict_preimage (isOpen_orth μ (n + 1)).measurableSet
  --> mp : MeasurePreserving (⇑e) ((ℙ.prod ℙ).restrict (⇑e ⁻¹' orth μ (n + 1))) (ℙ.restrict (orth μ (n + 1)))
  have hs : e ⁻¹' orth μ (n + 1) = Set.Ioi (-μ) ×ˢ orth μ n := by
    ext p
    --> p : ℝ × (Fin n → ℝ)  ⊢ p ∈ ⇑e ⁻¹' orth μ (n + 1) ↔ p ∈ Set.Ioi (-μ) ×ˢ orth μ n
    simp [orth, he, Fin.forall_iff_succAbove j]
  rw [hs, ← Measure.prod_restrict] at mp
  --> mp : MeasurePreserving (⇑e) ((ℙ.restrict (Set.Ioi (-μ))).prod (ℙ.restrict (orth μ n))) (ℙ.restrict (orth μ (n + 1)))
  rw [← mp.integral_comp']
  --> ⊢ 0 ≤ ∫ (x : ℝ × (Fin n → ℝ)), F (e x) ∂(ℙ.restrict (Set.Ioi (-μ))).prod (ℙ.restrict (orth μ n))
  refine le_of_le_of_eq (integral_nonneg fun y => ?_)
    (integral_prod_symm _ (mp.integrable_comp_of_integrable hF)).symm
  --> y : Fin n → ℝ  ⊢ 0 y ≤ ∫ (x : ℝ) in Set.Ioi (-μ), (F ∘ ⇑e) (x, y)
  refine (h (j.insertNth 0 y) (by simp)).trans_eq ?_
  --> ⊢ ∫ (x : ℝ) in Set.Ioi (-μ), F (Pi.single j x + j.insertNth 0 y) = ∫ (x : ℝ) in Set.Ioi (-μ), (F ∘ ⇑e) (x, y)
  simp only [← Fin.insertNth_zero_right, ← Fin.insertNth_add, add_zero, zero_add, Function.comp, he]

theorem toep_single (j : Fin n) (x : ℝ) : toep q (Pi.single j x) = q 0 * x ^ 2 := by
  simp [toep_eq, mat]
  --> ⊢ x * (x * q 0) = q 0 * x ^ 2
  ring

/-- The pull of the other sites on site `j`, in units of its conditional deviation `1 / s`. -/
def cavity (q : ℕ → ℝ) (s : ℝ) (j : Fin n) : Fin n → ℝ := s⁻¹ • mat q n j - Pi.single j s

theorem cavity_dot (j : Fin n) (y : Fin n → ℝ) :
    cavity q s j ⬝ᵥ y = (mat q n *ᵥ y) j / s - s * y j := by
  rw [cavity, sub_dotProduct, smul_dotProduct, single_dotProduct, div_eq_inv_mul]
  --> ⊢ s⁻¹ • (mat q n j ⬝ᵥ y) - s * y j = s⁻¹ * (mat q n *ᵥ y) j - s * y j
  rfl

theorem site_integral (hq : Coercive q) (hs : 0 < s) (hs2 : q 0 = s ^ 2) (μ : ℝ) (w : Fin n → ℝ)
    (j : Fin n) {σ : ℝ} {P : ℝ → ℝ} (hP : ∀ z, 0 ≤ σ * (Mills.gauss z - P z * Mills.cdf z)) :
    0 ≤ σ * ∫ y, (s * y j + (cavity q s j ⬝ᵥ y - w j / s) -
      P (s * μ - (cavity q s j ⬝ᵥ y - w j / s))) ∂gibbs q μ w := by
  refine nonneg_of_mul_nonneg_right ?_ (part_pos hq μ w)
  --> ⊢ 0 ≤ part q μ w * (σ * …)
  rw [mul_left_comm, gibbs_integral hq, ← integral_const_mul]
  --> ⊢ 0 ≤ ∫ (a : Fin n → ℝ) in orth μ n, σ * ((s * a j + (cavity q s j ⬝ᵥ a - w j / s) - P (s * μ - (cavity q s j ⬝ᵥ a - w j / s))) * Real.exp (energy q w a))
  refine integral_orth_nonneg j fun y hy => ?_
  --> y : Fin n → ℝ;  hy : y j = 0
  --> ⊢ 0 ≤ ∫ (x : ℝ) in Set.Ioi (-μ), σ * ((s * (Pi.single j x + y) j + (cavity q s j ⬝ᵥ (Pi.single j x + y) - w j / s) - P (s * μ - (cavity q s j ⬝ᵥ (Pi.single j x + y) - w j / s))) * Real.exp (energy q w (Pi.single j x + y)))
  obtain ⟨C, hC, e⟩ := Mills.integral_site hs μ ((mat q n *ᵥ y) j - w j) (energy q w y)
    (P (s * μ - ((mat q n *ᵥ y) j - w j) / s))
  --> C : ℝ;  hC : C > 0
  --> e : ∫ (x : ℝ) in Set.Ioi (-μ), (s * x + ((mat q n *ᵥ y) j - w j) / s - P (s * μ - ((mat q n *ᵥ y) j - w j) / s)) * Real.exp (energy q w y - s ^ 2 * x ^ 2 / 2 - ((mat q n *ᵥ y) j - w j) * x) = C * (Mills.gauss (s * μ - ((mat q n *ᵥ y) j - w j) / s) - P (s * μ - ((mat q n *ᵥ y) j - w j) / s) * Mills.cdf (s * μ - ((mat q n *ᵥ y) j - w j) / s))
  have e0 (x : ℝ) : (Pi.single j x + y : Fin n → ℝ) j = x := by simp [hy]
  have e1 (x : ℝ) : cavity q s j ⬝ᵥ (Pi.single j x + y) - w j / s = ((mat q n *ᵥ y) j - w j) / s := by
    have : cavity q s j j = 0 := by simp [cavity, mat, hs2, sq, hs.ne']
    rw [dotProduct_add, dotProduct_single, this, cavity_dot, hy]
    --> ⊢ 0 * x + ((mat q n *ᵥ y) j / s - s * 0) - w j / s = ((mat q n *ᵥ y) j - w j) / s
    ring
  have e2 (x : ℝ) : energy q w (Pi.single j x + y) =
      energy q w y - s ^ 2 * x ^ 2 / 2 - ((mat q n *ᵥ y) j - w j) * x := by
    simp only [energy, toep_add, toep_single, hs2, single_dotProduct, dotProduct_add,
      dotProduct_single]
    --> ⊢ -(s ^ 2 * x ^ 2 + 2 * (x * (mat q n *ᵥ y) j) + toep q y) / 2 + (w j * x + w ⬝ᵥ y) = -toep q y / 2 + w ⬝ᵥ y - s ^ 2 * x ^ 2 / 2 - ((mat q n *ᵥ y) j - w j) * x
    ring
  simp only [e0, e1, e2]
  --> ⊢ 0 ≤ ∫ (x : ℝ) in Set.Ioi (-μ), σ * ((s * x + ((mat q n *ᵥ y) j - w j) / s - P (s * μ - ((mat q n *ᵥ y) j - w j) / s)) * Real.exp (energy q w y - s ^ 2 * x ^ 2 / 2 - ((mat q n *ᵥ y) j - w j) * x))
  rw [integral_const_mul, e, mul_left_comm]
  --> ⊢ 0 ≤ C * (σ * (Mills.gauss … - P (s * μ - ((mat q n *ᵥ y) j - w j) / s) * Mills.cdf (s * μ - ((mat q n *ᵥ y) j - w j) / s)))
  exact mul_nonneg hC.le (hP _)

theorem integrable_sq (hq : Coercive q) (μ : ℝ) (w u : Fin n → ℝ) (a : ℝ) :
    Integrable (fun y => (u ⬝ᵥ y - a) ^ 2) (gibbs q μ w) :=
  have := gibbs_prob hq μ w
  ((memLp_of_mem_interior_integrableExpSet (mem_interior_expSet hq μ w u 0) 2).sub
    (memLp_const a)).integrable_sq

def var (q : ℕ → ℝ) (μ : ℝ) (w u : Fin n → ℝ) : ℝ :=
  ∫ y, (u ⬝ᵥ y - u ⬝ᵥ mean q μ w) ^ 2 ∂gibbs q μ w

theorem integral_quadratic (hq : Coercive q) (μ : ℝ) (w u v : Fin n → ℝ) (a b : ℝ) :
    ∫ y, (a + v ⬝ᵥ y + b * (u ⬝ᵥ y - u ⬝ᵥ mean q μ w) ^ 2) ∂gibbs q μ w =
      a + v ⬝ᵥ mean q μ w + b * var q μ w u := by
  have := gibbs_prob hq μ w
  --> this : IsProbabilityMeasure (gibbs q μ w)
  rw [integral_add ((integrable_const a).fun_add (integrable_dot hq μ w v))
    ((integrable_sq hq μ w u _).const_mul b), integral_add (integrable_const a)
    (integrable_dot hq μ w v), integral_const_mul, integral_dot hq, var]
  --> ⊢ ∫ (a_1 : Fin n → ℝ), a ∂gibbs q μ w + v ⬝ᵥ mean q μ w + b * ∫ (a : Fin n → ℝ), (u ⬝ᵥ a - u ⬝ᵥ mean q μ w) ^ 2 ∂gibbs q μ w = a + v ⬝ᵥ mean q μ w + b * ∫ (y : Fin n → ℝ), (u ⬝ᵥ y - u ⬝ᵥ mean q μ w) ^ 2 ∂gibbs q μ w
  simp

theorem var_le (hq : Coercive q) (μ : ℝ) (w : Fin n → ℝ) {u : Fin n → ℝ} {v : ℝ}
    (hv : ∀ y, 2 * (u ⬝ᵥ y) - toep q y ≤ v) : var q μ w u ≤ v := by
  have i1 (t : ℝ) :
      Integrable (fun y => Real.exp (t * (u ⬝ᵥ y - u ⬝ᵥ mean q μ w))) (gibbs q μ w) := by
    simpa only [mul_sub, Real.exp_sub, smul_dotProduct, smul_eq_mul] using
      (integrable_exp_dot hq μ w (t • u)).div_const _
  have h1 (t : ℝ) : ∫ y, Real.exp (t * (u ⬝ᵥ y - u ⬝ᵥ mean q μ w)) ∂gibbs q μ w ≤
      Real.exp (t ^ 2 * v / 2) := by
    have a := integral_exp_dot' hq μ w (t • u)
    --> a : ∫ (y : Fin n → ℝ), Real.exp (t • u ⬝ᵥ y) ∂gibbs q μ w = Real.exp (Real.log (part q μ (w + t • u)) - Real.log (part q μ w))
    have b := log_part_le hq μ w (bound_smul hq hv t)
    --> b : Real.log (part q μ (w + t • u)) ≤ Real.log (part q μ w) + t • u ⬝ᵥ mean q μ w + t ^ 2 * v / 2
    simp only [smul_dotProduct, smul_eq_mul] at a b
    --> a : ∫ (y : Fin n → ℝ), Real.exp (t * u ⬝ᵥ y) ∂gibbs q μ w = …
    --> b : Real.log (part q μ (w + t • u)) ≤ Real.log (part q μ w) + t * u ⬝ᵥ mean q μ w + t ^ 2 * v / 2
    simp only [mul_sub, Real.exp_sub]
    --> ⊢ ∫ (y : Fin n → ℝ), Real.exp (t * u ⬝ᵥ y) / Real.exp (t * u ⬝ᵥ mean q μ w) ∂gibbs q μ w ≤ Real.exp (t ^ 2 * v / 2)
    rw [integral_div, a, ← Real.exp_sub, Real.exp_le_exp]
    --> ⊢ Real.log (part q μ (w + t • u)) - Real.log (part q μ w) - t * u ⬝ᵥ mean q μ w ≤ t ^ 2 * v / 2
    linarith only [b]
  have h2 (x : ℝ) : 2 + x ^ 2 ≤ Real.exp x + Real.exp (-x) := by
    have := sum_le_hasSum (range 2) (fun k _ => by rw [pow_mul]; positivity) (Real.hasSum_cosh x)
    --> this : ∑ i ∈ range 2, x ^ (2 * i) / ↑(2 * i).factorial ≤ Real.cosh x
    norm_num [sum_range_succ, Real.cosh_eq] at this
    --> this : 1 + x ^ 2 / 2 ≤ (Real.exp x + Real.exp (-x)) / 2
    linarith only [this]
  have h3 (t : ℝ) : 2 + t ^ 2 * var q μ w u ≤ 2 * Real.exp (t ^ 2 * v / 2) := by
    have a := integral_quadratic hq μ w u 0 2 (t ^ 2)
    --> a : ∫ (y : Fin n → ℝ), 2 + 0 ⬝ᵥ y + t ^ 2 * (u ⬝ᵥ y - u ⬝ᵥ mean q μ w) ^ 2 ∂gibbs q μ w = 2 + 0 ⬝ᵥ mean q μ w + t ^ 2 * var q μ w u
    simp only [zero_dotProduct, add_zero] at a
    --> a : ∫ (y : Fin n → ℝ), 2 + t ^ 2 * (u ⬝ᵥ y - u ⬝ᵥ mean q μ w) ^ 2 ∂gibbs q μ w = 2 + t ^ 2 * var q μ w u
    have b := add_le_add (h1 t) (h1 (-t))
    --> b : ∫ (y : Fin n → ℝ), Real.exp (t * (u ⬝ᵥ y - u ⬝ᵥ mean q μ w)) ∂gibbs q μ w + ∫ (y : Fin n → ℝ), Real.exp (-t * (u ⬝ᵥ y - u ⬝ᵥ mean q μ w)) ∂gibbs q μ w ≤ Real.exp (t ^ 2 * v / 2) + Real.exp ((-t) ^ 2 * v / 2)
    rw [← integral_add (i1 _) (i1 _), neg_sq, ← two_mul] at b
    --> b : ∫ (a : Fin n → ℝ), Real.exp (t * (u ⬝ᵥ a - u ⬝ᵥ mean q μ w)) + Real.exp (-t * (u ⬝ᵥ a - u ⬝ᵥ mean q μ w)) ∂gibbs q μ w ≤ 2 * Real.exp (t ^ 2 * v / 2)
    refine a.ge.trans (le_trans (integral_mono_of_nonneg (.of_forall fun y => ?_)
      ((i1 _).fun_add (i1 _)) (.of_forall fun y => ?_)) b)
    --> y : Fin n → ℝ  ⊢ 0 y ≤ (fun y => 2 + t ^ 2 * (u ⬝ᵥ y - u ⬝ᵥ mean q μ w) ^ 2) y
    · dsimp only [Pi.zero_apply]
      --> ⊢ 0 ≤ 2 + t ^ 2 * (u ⬝ᵥ y - u ⬝ᵥ mean q μ w) ^ 2
      positivity
    --> y : Fin n → ℝ
    --> ⊢ (fun y => 2 + t ^ 2 * (u ⬝ᵥ y - u ⬝ᵥ mean q μ w) ^ 2) y ≤ (fun i => Real.exp (t * (u ⬝ᵥ i - u ⬝ᵥ mean q μ w)) + Real.exp (-t * (u ⬝ᵥ i - u ⬝ᵥ mean q μ w))) y
    · simpa only [neg_mul, mul_pow] using h2 (t * (u ⬝ᵥ y - u ⬝ᵥ mean q μ w))
  have d := ((((hasDerivAt_id' (0 : ℝ)).mul_const v).div_const 2).exp.const_mul 2).congr_deriv
    (g' := v) (by simp; /-> ⊢ 2 * (v / 2) = v -/ ring)
  --> d : HasDerivAt (fun y => 2 * Real.exp (y * v / 2)) v 0
  refine ge_of_tendsto d.tendsto_slope_zero_right
    (eventually_nhdsWithin_of_forall fun t (ht : 0 < t) => ?_)
  --> t : ℝ;  ht : 0 < t  ⊢ var q μ w u ≤ t⁻¹ • (2 * Real.exp ((0 + t) * v / 2) - 2 * Real.exp (0 * v / 2))
  have := h3 √t
  --> this : 2 + √t ^ 2 * var q μ w u ≤ 2 * Real.exp (√t ^ 2 * v / 2)
  rw [Real.sq_sqrt ht.le] at this
  --> this : 2 + t * var q μ w u ≤ 2 * Real.exp (t * v / 2)
  simpa [le_inv_mul_iff₀ ht, le_sub_iff_add_le'] using this

theorem var_cavity_le (hq : Coercive q) (hs : 0 < s) (hs2 : q 0 = s ^ 2) (μ : ℝ) (w : Fin n → ℝ)
    (j : Fin n) (hsite : ∀ y : Fin n → ℝ, y j ^ 2 ≤ 1.001 * toep q y) :
    var q μ w (cavity q s j) ≤ 1.001 * q 0 - 1 := by
  refine var_le hq μ w fun y => ?_
  --> y : Fin n → ℝ  ⊢ 2 * cavity q s j ⬝ᵥ y - toep q y ≤ 1.001 * q 0 - 1
  have h := hsite (Pi.single j s⁻¹ - y)
  --> h : (Pi.single j s⁻¹ - y) j ^ 2 ≤ 1.001 * toep q (Pi.single j s⁻¹ - y)
  have e : s * s⁻¹ = 1 := mul_inv_cancel₀ hs.ne'
  rw [toep_sub, toep_single, single_dotProduct, Pi.sub_apply, Pi.single_eq_same, hs2, ← mul_pow,
    e] at h
  --> h : (s⁻¹ - y j) ^ 2 ≤ 1.001 * (1 ^ 2 - 2 * (s⁻¹ * (mat q n *ᵥ y) j) + toep q y)
  rw [cavity_dot, hs2, div_eq_mul_inv]
  --> ⊢ 2 * ((mat q n *ᵥ y) j * s⁻¹ - s * y j) - toep q y ≤ 1.001 * s ^ 2 - 1
  linarith only [h, e, sq_nonneg (y j - s⁻¹ + 1.001 * s)]

theorem site_quadratic (hq : Coercive q) (hs : 0 < s) (hs2 : q 0 = s ^ 2) {μ r z₀ : ℝ}
    {w : Fin n → ℝ} {j : Fin n} (hr : r = ((mat q n *ᵥ mean q μ w) j - w j) / s)
    (hz : z₀ = s * (μ + mean q μ w j) - r) (σ a b c : ℝ)
    (hP : ∀ z, 0 ≤ σ * (Mills.gauss z - (a + b * (z - z₀) + c * (z - z₀) ^ 2) * Mills.cdf z)) :
    0 ≤ σ * (r - a - c * var q μ w (cavity q s j)) := by
  refine (site_integral hq hs hs2 μ w j hP).trans_eq (congrArg _ ?_)
  --> ⊢ ∫ (y : Fin n → ℝ), s * y j + (cavity q s j ⬝ᵥ y - w j / s) - (a + b * (s * μ - (cavity q s j ⬝ᵥ y - w j / s) - z₀) + c * (s * μ - (cavity q s j ⬝ᵥ y - w j / s) - z₀) ^ 2) ∂gibbs q μ w = r - a - c * var q μ w (cavity q s j)
  refine Eq.trans (integral_congr_ae (.of_forall fun y => ?_))
    ((integral_quadratic hq μ w (cavity q s j) (Pi.single j s + (1 + b) • cavity q s j)
      (-(w j / s) - a - b * (cavity q s j ⬝ᵥ mean q μ w)) (-c)).trans ?_)
  --> y : Fin n → ℝ
  --> ⊢ (fun y => …) y = -(w j / s) - a - b * cavity q s j ⬝ᵥ mean q μ w + (Pi.single j s + (1 + b) • cavity q s j) ⬝ᵥ y + -c * (cavity q s j ⬝ᵥ y - cavity q s j ⬝ᵥ mean q μ w) ^ 2
  all_goals
    simp only [add_dotProduct, single_dotProduct, smul_dotProduct, smul_eq_mul, cavity_dot, hz, hr]
    ring

/-- What we know about the mean `r` of the inverse Mills ratio at a variable with mean `z`. -/
def Good (z r : ℝ) : Prop := 0.62 - 0.34 * z ≤ r ∧ (z ≤ 1.314 ∨ r ≤ 0.293)

theorem site_good (hq : Coercive q) (hs : 0 < s) (hs2 : q 0 = s ^ 2) (hq0 : q 0 ≤ 1.737) {μ r z₀ : ℝ}
    {w : Fin n → ℝ} {j : Fin n} (hsite : ∀ y : Fin n → ℝ, y j ^ 2 ≤ 1.001 * toep q y)
    (hr : r = ((mat q n *ᵥ mean q μ w) j - w j) / s) (hz : z₀ = s * (μ + mean q μ w j) - r) :
    Good z₀ r := by
  have H := site_quadratic hq hs hs2 hr hz
  --> H : ∀ (σ a b c : ℝ), (∀ (z : ℝ), 0 ≤ σ * (Mills.gauss z - (a + b * (z - z₀) + c * (z - z₀) ^ 2) * Mills.cdf z)) → 0 ≤ σ * (r - a - c * var q μ w (cavity q s j))
  refine ⟨?_, (le_total _ _).imp_right fun h => ?_⟩
  --> ⊢ 0.62 - 0.34 * z₀ ≤ r
  · have := H 1 (0.62 - 0.34 * z₀) (-0.34) 0 fun z => by
      --> z : ℝ
      --> ⊢ 0 ≤ 1 * (Mills.gauss z - (0.62 - 0.34 * z₀ + -0.34 * (z - z₀) + 0 * (z - z₀) ^ 2) * Mills.cdf z)
      have := Mills.minorant_le z
      --> this : Mills.minorant z * Mills.cdf z ≤ Mills.gauss z
      unfold Mills.minorant at this
      --> this : (0.62 - 0.34 * z) * Mills.cdf z ≤ Mills.gauss z
      linarith only [this]
    --> this : 0 ≤ 1 * (r - (0.62 - 0.34 * z₀) - 0 * var q μ w (cavity q s j))
    linarith only [this]
  --> h : 1.314 ≤ z₀  ⊢ r ≤ 0.293
  · have := H (-1) (0.8 - 0.636 * 1.314 + 0.133 * 1.314 ^ 2) (0.266 * 1.314 - 0.636) 0.133 fun z => by
      --> z : ℝ
      --> ⊢ 0 ≤ -1 * (Mills.gauss z - (0.8 - 0.636 * 1.314 + 0.133 * 1.314 ^ 2 + (0.266 * 1.314 - 0.636) * (z - z₀) + 0.133 * (z - z₀) ^ 2) * Mills.cdf z)
      have := Mills.le_majorant_of_le (show z - z₀ + 1.314 ≤ z by linarith only [h])
      --> this : Mills.gauss z ≤ Mills.majorant (z - z₀ + 1.314) * Mills.cdf z
      unfold Mills.majorant at this
      --> this : Mills.gauss z ≤ (0.8 - 0.636 * (z - z₀ + 1.314) + 0.133 * (z - z₀ + 1.314) ^ 2) * Mills.cdf z
      linarith only [this]
    --> this : 0 ≤ -1 * (r - (0.8 - 0.636 * 1.314 + 0.133 * 1.314 ^ 2) - 0.133 * var q μ w (cavity q s j))
    linarith only [this, hq0, var_cavity_le hq hs hs2 μ w j hsite]

theorem row_sum (f : ℕ → ℝ) (j : Fin n) : ∑ i : Fin n, f (Nat.dist j i) =
    f 0 + ∑ k ∈ range j, f (k + 1) + ∑ k ∈ range (n - (j + 1)), f (k + 1) := by
  obtain ⟨j, hj⟩ := j
  --> j : ℕ;  hj : j < n
  --> ⊢ ∑ i, f ((↑⟨j, hj⟩).dist ↑i) = f 0 + ∑ k ∈ range ↑⟨j, hj⟩, f (k + 1) + ∑ k ∈ range (n - (↑⟨j, hj⟩ + 1)), f (k + 1)
  obtain ⟨b, rfl⟩ : ∃ b, n = j + 1 + b := Nat.exists_eq_add_of_le hj
  --> ⊢ ∑ i, f ((↑⟨j, hj⟩).dist ↑i) = … + ∑ k ∈ range (j + 1 + b - (↑⟨j, hj⟩ + 1)), f (k + 1)
  rw [← sum_range fun i => f (Nat.dist j i), sum_range_add, ← sum_range_reflect, add_comm (f 0),
    ← sum_range_succ', Nat.add_sub_cancel_left]
  --> ⊢ ∑ j_1 ∈ range (j + 1), f (j.dist (j + 1 - 1 - j_1)) + ∑ x ∈ range b, f (j.dist (j + 1 + x)) = ∑ k ∈ range (↑⟨j, hj⟩ + 1), f k + ∑ k ∈ range b, f (k + 1)
  congr 1 <;> refine sum_congr rfl fun k hk => congrArg f ?_ <;>
    simp only [Nat.dist, mem_range] at hk ⊢ <;> omega

theorem sum_abs_mulVec_le (hq : Summable q) (d : Fin n → ℝ) :
    ∑ j, |(mat q n *ᵥ d) j| ≤ qsum (fun k => |q k|) * ∑ i, |d i| := by
  have h0 (j : Fin n) : |(mat q n *ᵥ d) j| ≤ ∑ i, |mat q n j i * d i| :=
    abs_sum_le_sum_abs (fun i => mat q n j i * d i) univ
  refine (sum_le_sum fun j _ => h0 j).trans ?_
  --> ⊢ ∑ i, ∑ i_1, |mat q n i i_1 * d i_1| ≤ (qsum fun k => |q k|) * ∑ i, |d i|
  rw [sum_comm, mul_sum]
  --> ⊢ ∑ y, ∑ x, |mat q n x y * d y| ≤ ∑ i, (qsum fun k => |q k|) * |d i|
  refine sum_le_sum fun i _ => ?_
  --> i : Fin n;  x✝ : i ∈ univ  ⊢ ∑ x, |mat q n x i * d i| ≤ (qsum fun k => |q k|) * |d i|
  simp only [abs_mul, ← sum_mul, mat, of_apply, Nat.dist_comm _ i]
  --> ⊢ (∑ i_1, |q ((↑i).dist ↑i_1)|) * |d i| ≤ (qsum fun k => |q k|) * |d i|
  refine mul_le_mul_of_nonneg_right ?_ (abs_nonneg _)
  --> ⊢ ∑ i_1, |q ((↑i).dist ↑i_1)| ≤ qsum fun k => |q k|
  have h (k : ℕ) := ((summable_nat_add_iff 1).2 hq.abs).sum_le_tsum (range k) fun _ _ => abs_nonneg _
  --> h : ∀ (k : ℕ), ∑ i ∈ range k, |q (i + 1)| ≤ ∑' (i : ℕ), |q (i + 1)|
  rw [row_sum (fun k => |q k|), qsum]
  --> ⊢ |q 0| + ∑ k ∈ range ↑i, |q (k + 1)| + ∑ k ∈ range (n - (↑i + 1)), |q (k + 1)| ≤ |q 0| + 2 * ∑' (k : ℕ), |q (k + 1)|
  linarith only [h i, h (n - (i + 1))]

theorem exists_site (hq : Summable q) {d : ∀ n, Fin n → ℝ} {A ε : ℝ} (hε : 0 < ε)
    (hd : ∀ n : ℕ, ∑ i, |d n i| ≤ A * √n) (N₀ : ℕ) : ∃ (n : ℕ) (j : Fin n),
      N₀ ≤ j ∧ N₀ ≤ n - (j + 1) ∧ |d n j| + |(mat q n *ᵥ d n) j| < ε := by
  have hS : 0 ≤ 1 + qsum (fun k => |q k|) := by unfold qsum; /-> ⊢ 0 ≤ 1 + ((fun k => |q k|) 0 + 2 * ∑' (k : ℕ), (fun k => |q k|) (k + 1)) -/ positivity
  obtain ⟨N, h0, h1⟩ := ((eventually_gt_atTop N₀).and
    ((tendsto_natCast_atTop_atTop.atTop_mul_const hε).eventually_gt_atTop
      ((1 + qsum fun k => |q k|) * A * 2))).exists
  --> N : ℕ;  h0 : N₀ < N;  h1 : (1 + qsum fun k => |q k|) * A * 2 < ↑N * ε
  have h2 := Nat.le_mul_self N
  --> h2 : N ≤ N * N
  let D (j : Fin (4 * (N * N))) := |d _ j| + |(mat q _ *ᵥ d _) j|
  let e : Fin (N * N) ↪ Fin (4 * (N * N)) :=
    ⟨fun k => ⟨N + k, by omega⟩, fun a b h => by simpa [Fin.ext_iff] using h⟩
  have h3 : √((4 * (N * N) : ℕ) : ℝ) = 2 * N := by
    rw [Real.sqrt_eq_iff_mul_self_eq (by positivity) (by positivity)]
    --> ⊢ ↑(4 * (N * N)) = 2 * ↑N * (2 * ↑N)
    push_cast
    --> ⊢ 4 * (↑N * ↑N) = 2 * ↑N * (2 * ↑N)
    ring
  have h4 : ∑ k, D (e k) < ∑ _ : Fin (N * N), ε := by
    rw [← sum_map]
    --> ⊢ ∑ x ∈ Finset.map e univ, D x < ∑ x, ε
    refine (sum_le_univ_sum_of_nonneg fun j => by positivity).trans_lt ?_
    --> ⊢ ∑ x, D x < ∑ x, ε
    have a := mul_le_mul_of_nonneg_left (h3 ▸ hd (4 * (N * N))) hS
    --> a : (1 + qsum fun k => |q k|) * ∑ i, |d (4 * (N * N)) i| ≤ (1 + qsum fun k => |q k|) * (A * (2 * ↑N))
    have b := mul_lt_mul_of_pos_left h1 (Nat.cast_pos.2 (Nat.zero_lt_of_lt h0))
    --> b : ↑N * ((1 + qsum fun k => |q k|) * A * 2) < ↑N * (↑N * ε)
    rw [sum_add_distrib, sum_const, card_fin, nsmul_eq_mul, Nat.cast_mul]
    --> ⊢ ∑ x, |d (4 * (N * N)) x| + ∑ x, |(mat q (4 * (N * N)) *ᵥ d (4 * (N * N))) x| < ↑N * ↑N * ε
    linarith only [a, b, sum_abs_mulVec_le hq (d (4 * (N * N)))]
  --> h4 : ∑ k, D (e k) < ∑ x, ε
  obtain ⟨k, -, hk⟩ := exists_lt_of_sum_lt h4
  --> k : Fin (N * N);  hk : D (e k) < ε
  have : (e k : ℕ) = N + k := rfl
  exact ⟨_, e k, by omega, by omega, hk⟩

theorem mem_of_forall_site (hq : Summable q) {m : ∀ n, Fin n → ℝ} {c A : ℝ}
    (hm : ∀ n : ℕ, ∑ i, |m n i - c| ≤ A * √n) {F : Set (ℝ × ℝ)} (hF : IsClosed F)
    (h : ∀ n j, (m n j, (mat q n *ᵥ m n) j) ∈ F) : (c, qsum q * c) ∈ F := by
  refine hF.closure_subset (Metric.mem_closure_iff.2 fun ε hε => ?_)
  --> ε : ℝ;  hε : ε > 0  ⊢ ∃ b ∈ F, dist (c, qsum q * c) b < ε
  have hε' : 0 < ε / 3 := by positivity
  obtain ⟨N, hN⟩ := Metric.tendsto_atTop.1
    (((summable_nat_add_iff 1).2 hq).hasSum.tendsto_sum_nat.mul_const c) _ hε'
  --> N : ℕ;  hN : ∀ n ≥ N, dist ((∑ i ∈ range n, q (i + 1)) * c) ((∑' (b : ℕ), q (b + 1)) * c) < ε / 3
  obtain ⟨n, j, h1, h2, h3⟩ := exists_site hq hε' hm N
  --> n : ℕ;  j : Fin n;  h1 : N ≤ ↑j;  h2 : N ≤ n - (↑j + 1)
  --> h3 : |m n j - c| + |(mat q n *ᵥ fun i => m n i - c) j| < ε / 3
  have e : (mat q n *ᵥ fun i => m n i - c) j =
      (mat q n *ᵥ m n) j - (∑ i : Fin n, q (Nat.dist j i)) * c := by
    simp only [mulVec, dotProduct, mat, of_apply, mul_sub, sum_sub_distrib, sum_mul]
  rw [e, row_sum] at h3
  --> h3 : |m n j - c| + |(mat q n *ᵥ m n) j - (q 0 + ∑ k ∈ range ↑j, q (k + 1) + ∑ k ∈ range (n - (↑j + 1)), q (k + 1)) * c| < ε / 3
  have a1 := abs_lt.1 (hN _ h1)
  --> a1 : -(ε / 3) < (∑ i ∈ range ↑j, q (i + 1)) * c - (∑' (b : ℕ), q (b + 1)) * c ∧ (∑ i ∈ range ↑j, q (i + 1)) * c - (∑' (b : ℕ), q (b + 1)) * c < ε / 3
  have a2 := abs_lt.1 (hN _ h2)
  --> a2 : -(ε / 3) < (∑ i ∈ range (n - (↑j + 1)), q (i + 1)) * c - (∑' (b : ℕ), q (b + 1)) * c ∧ (∑ i ∈ range (n - (↑j + 1)), q (i + 1)) * c - (∑' (b : ℕ), q (b + 1)) * c < ε / 3
  have a3 := abs_lt.1 (lt_of_add_lt_of_nonneg_left h3 (abs_nonneg _))
  --> a3 : -(ε / 3) < m n j - c ∧ m n j - c < ε / 3
  have a4 := abs_lt.1 (lt_of_add_lt_of_nonneg_right h3 (abs_nonneg _))
  --> a4 : -(ε / 3) < (mat q n *ᵥ m n) j - (q 0 + ∑ k ∈ range ↑j, q (k + 1) + ∑ k ∈ range (n - (↑j + 1)), q (k + 1)) * c ∧ (mat q n *ᵥ m n) j - (q 0 + ∑ k ∈ range ↑j, q (k + 1) + ∑ k ∈ range (n - (↑j + 1)), q (k + 1)) * c < ε / 3
  refine ⟨_, h n j, ?_⟩
  --> ⊢ dist (c, qsum q * c) (m n j, (mat q n *ᵥ m n) j) < ε
  simp only [Prod.dist_eq, Real.dist_eq, max_lt_iff, abs_lt, qsum]
  --> ⊢ (-ε < c - m n j ∧ c - m n j < ε) ∧ -ε < (q 0 + 2 * ∑' (k : ℕ), q (k + 1)) * c - (mat q n *ᵥ m n) j ∧ (q 0 + 2 * ∑' (k : ℕ), q (k + 1)) * c - (mat q n *ᵥ m n) j < ε
  exact ⟨⟨by linarith only [a3.2, hε], by linarith only [a3.1, hε]⟩,
    by linarith only [a1.2, a2.2, a4.2], by linarith only [a1.1, a2.1, a4.1]⟩

theorem exists_sum_abs_le (hq : Coercive q) {m : ∀ n, Fin n → ℝ} {c K : ℝ}
    (hc : ∀ (n : ℕ) (u : ℕ → ℝ) (v : ℝ), 0 ≤ v →
      (∀ y : Fin n → ℝ, 2 * lin u y - toep q y ≤ v ^ 2) →
      |lin u (m n) - c * ∑ i ∈ range n, u i| ≤ v * K) :
    ∃ A, ∀ n : ℕ, ∑ i, |m n i - c| ≤ A * √n := by
  obtain ⟨e, e0, he⟩ := hq
  --> e : ℝ;  e0 : e > 0;  he : ∀ (n : ℕ) (y : Fin n → ℝ), e * ∑ i, y i ^ 2 ≤ toep q y
  refine ⟨√e * K / e, fun n => ?_⟩
  --> n : ℕ  ⊢ ∑ i, |m n i - c| ≤ √e * K / e * √↑n
  obtain ⟨u, hu⟩ : ∃ u : ℕ → ℝ, ∀ i : Fin n, u i = if 0 ≤ m n i - c then e else -e :=
    ⟨_, Fin.val_injective.extend_apply _ 0⟩
  have h := hc n u (√e * √n) (by positivity) fun y => by
    --> y : Fin n → ℝ  ⊢ 2 * lin u y - toep q y ≤ (√e * √↑n) ^ 2
    have : ∑ i : Fin n, 2 * (u i * y i) ≤ ∑ i, (e + e * y i ^ 2) := by
      refine sum_le_sum fun i _ => ?_
      --> i : Fin n;  x✝ : i ∈ univ  ⊢ 2 * (u ↑i * y i) ≤ e + e * y i ^ 2
      rw [hu]
      --> ⊢ 2 * ((if 0 ≤ m n i - c then e else -e) * y i) ≤ e + e * y i ^ 2
      split_ifs <;>
        linarith only [mul_nonneg e0.le (sq_nonneg (y i - 1)), mul_nonneg e0.le (sq_nonneg (y i + 1))]
    rw [sum_add_distrib, ← mul_sum, ← mul_sum, sum_const, card_fin, nsmul_eq_mul] at this
    --> this : 2 * ∑ i, u ↑i * y i ≤ ↑n * e + e * ∑ i, y i ^ 2
    rw [mul_pow, Real.sq_sqrt e0.le, Real.sq_sqrt n.cast_nonneg, lin]
    --> ⊢ 2 * ∑ i, u ↑i * y i - toep q y ≤ e * ↑n
    linarith only [this, he n y]
  --> h : |lin u (m n) - c * ∑ i ∈ range n, u i| ≤ √e * √↑n * K
  rw [div_mul_eq_mul_div, le_div_iff₀ e0, mul_right_comm]
  --> ⊢ (∑ i, |m n i - c|) * e ≤ √e * √↑n * K
  refine le_of_eq_of_le ?_ (le_of_abs_le h)
  --> ⊢ (∑ i, |m n i - c|) * e = lin u (m n) - c * ∑ i ∈ range n, u i
  rw [lin, sum_range, mul_sum, sum_mul, ← sum_sub_distrib]
  --> ⊢ ∑ i, |m n i - c| * e = ∑ x, (u ↑x * m n x - c * u ↑x)
  refine sum_congr rfl fun i _ => ?_
  --> i : Fin n;  x✝ : i ∈ univ  ⊢ |m n i - c| * e = u ↑i * m n i - c * u ↑i
  rw [hu]
  --> ⊢ |m n i - c| * e = (if 0 ≤ m n i - c then e else -e) * m n i - c * if 0 ≤ m n i - c then e else -e
  split_ifs with hi
  --> hi : 0 ≤ m n i - c  ⊢ |m n i - c| * e = e * m n i - c * e
  · rw [abs_of_nonneg hi]
    --> ⊢ (m n i - c) * e = e * m n i - c * e
    ring
  --> hi : ¬0 ≤ m n i - c  ⊢ |m n i - c| * e = -e * m n i - c * -e
  · rw [abs_of_neg (not_le.1 hi)]
    --> ⊢ -(m n i - c) * e = -e * m n i - c * -e
    ring

theorem good_limit {μ κ c K : ℝ} (hsum : Summable q) (hq : Coercive q) (hs : 0 < s)
    (hs2 : q 0 = s ^ 2) (hq0 : q 0 ≤ 1.737)
    (hsite : ∀ (n : ℕ) (y : Fin n → ℝ) (j : Fin n), y j ^ 2 ≤ 1.001 * toep q y)
    (hc : ∀ (n : ℕ) (u : ℕ → ℝ) (v : ℝ), 0 ≤ v →
      (∀ y : Fin n → ℝ, 2 * lin u y - toep q y ≤ v ^ 2) →
      |∫ y, lin u y ∂chain q μ κ n - c * ∑ i ∈ range n, u i| ≤ v * K) :
    Good (s * (μ + c) - (qsum q * c + κ) / s) ((qsum q * c + κ) / s) := by
  have e (n : ℕ) (u : ℕ → ℝ) :
      ∫ y, lin u y ∂chain q μ κ n = lin u (mean q μ fun _ : Fin n => -κ) := by
    rw [chain_eq]
    --> ⊢ (∫ (y : Fin n → ℝ), lin u y ∂gibbs q μ fun x => -κ) = lin u (mean q μ fun x => -κ)
    exact integral_dot hq μ _ _
  --> e : ∀ (n : ℕ) (u : ℕ → ℝ), ∫ (y : Fin n → ℝ), lin u y ∂chain q μ κ n = lin u (mean q μ fun x => -κ)
  simp only [e] at hc
  --> hc : ∀ (n : ℕ) (u : ℕ → ℝ) (v : ℝ), 0 ≤ v → … → |lin u (mean q μ fun x => -κ) - c * ∑ i ∈ range n, u i| ≤ v * K
  obtain ⟨A, hA⟩ := exists_sum_abs_le hq hc
  --> A : ℝ;  hA : ∀ (n : ℕ), ∑ i, |mean q μ (fun x => -κ) i - c| ≤ A * √↑n
  refine mem_of_forall_site hsum hA
    (F := {p | Good (s * (μ + p.1) - (p.2 + κ) / s) ((p.2 + κ) / s)}) ?_ fun n j => ?_
  --> ⊢ IsClosed {p | Good (s * (μ + p.1) - (p.2 + κ) / s) ((p.2 + κ) / s)}
  · simp only [Good, Set.ofPred_and, Set.ofPred_or]
    --> ⊢ IsClosed ({a | 0.62 - 0.34 * (s * (μ + a.1) - (a.2 + κ) / s) ≤ (a.2 + κ) / s} ∩ ({a | s * (μ + a.1) - (a.2 + κ) / s ≤ 1.314} ∪ {a | (a.2 + κ) / s ≤ 0.293}))
    refine .inter ?_ (.union ?_ ?_) <;> exact isClosed_le (by fun_prop) (by fun_prop)
  --> n : ℕ;  j : Fin n
  --> ⊢ (mean q μ (fun x => -κ) j, (mat q n *ᵥ mean q μ fun x => -κ) j) ∈ {p | Good (s * (μ + p.1) - (p.2 + κ) / s) ((p.2 + κ) / s)}
  · exact site_good hq hs hs2 hq0 (hsite n · j) (by rw [sub_neg_eq_add]) rfl

theorem Good.mem {X t : ℝ} (hs : 0 < s) (hs2 : s ^ 2 ∈ Set.Icc (1.7369 : ℝ) 1.737)
    (ht : t ∈ Set.Icc (0.3171 : ℝ) 0.3172) (h : Good (s * X - t / s * X) (t / s * X)) :
    X ∈ Set.Icc (1.02 : ℝ) 1.22 := by
  have s1 : 1.3179 ≤ s := le_of_sq_le_sq (by linarith only [hs2.1]) hs.le
  have s2 : s ≤ 1.318 := le_of_sq_le_sq (by linarith only [hs2.2]) (by norm_num)
  have t1 : 0.2405 ≤ t / s := (le_div_iff₀ hs).2 (by linarith only [s2, ht.1])
  have t2 : t / s ≤ 0.2407 := (div_le_iff₀ hs).2 (by linarith only [s1, ht.2])
  generalize t / s = r at t1 t2 h
  --> r : ℝ;  t1 : 0.2405 ≤ r;  t2 : r ≤ 0.2407;  h : Good (s * X - r * X) (r * X)
  obtain ⟨h1, h2⟩ := h
  --> h1 : 0.62 - 0.34 * (s * X - r * X) ≤ r * X;  h2 : s * X - r * X ≤ 1.314 ∨ r * X ≤ 0.293
  have hX : 0 < X := pos_of_mul_pos_right (a := 0.66 * r + 0.34 * s) (by linarith only [h1])
    (by linarith only [s1, t1])
  have H {a b : ℝ} (h : a ≤ b) := mul_le_mul_of_nonneg_right h hX.le
  --> H : ∀ {a b : ℝ}, a ≤ b → a * X ≤ b * X
  refine ⟨by linarith only [h1, H s2, H t2], ?_⟩
  --> ⊢ X ≤ 1.22
  rcases h2 with h2 | h2
  --> h2 : s * X - r * X ≤ 1.314
  · linarith only [h2, H s1, H t2]
  --> h2 : r * X ≤ 0.293
  · linarith only [h2, H t1]

end

end PE.MeanFieldAux

end

section -- PE.MeanField



/-! Mean-field bounds on the constant of `mean_bound`. -/

namespace PE

open MeasureTheory Finset

/-- No numerical facts are needed: `PE.Mills` proves the bounds on the Mills ratio outright. -/
def MillsFacts : Prop := True

theorem millsFacts : MillsFacts := trivial

theorem mean_field {q : ℕ → ℝ} {μ κ c K : ℝ} (hM : MillsFacts) (hs : Summable q) (hq : Coercive q)
    (hq0 : q 0 ∈ Set.Icc (1.7369 : ℝ) 1.737) (h0 : qsum q ∈ Set.Icc (0.3171 : ℝ) 0.3172)
    (hsite : ∀ (n : ℕ) (y : Fin n → ℝ) (j : Fin n), y j ^ 2 ≤ 1.001 * toep q y)
    (hκ : κ = μ * qsum q)
    (hc : ∀ (n : ℕ) (u : ℕ → ℝ) (v : ℝ), 0 ≤ v →
      (∀ y : Fin n → ℝ, 2 * lin u y - toep q y ≤ v ^ 2) →
      |∫ y, lin u y ∂chain q μ κ n - c * ∑ i ∈ range n, u i| ≤ v * K) :
    μ + c ∈ Set.Icc (1.02 : ℝ) 1.22 := by
  have hpos : 0 < q 0 := by linarith only [hq0.1]
  obtain ⟨s, s0, hs2⟩ : ∃ s, 0 < s ∧ q 0 = s ^ 2 :=
    ⟨_, Real.sqrt_pos.2 hpos, (Real.sq_sqrt hpos.le).symm⟩
  have e : (qsum q * c + κ) / s = qsum q / s * (μ + c) := by rw [hκ]; /-> ⊢ (qsum q * c + μ * qsum q) / s = qsum q / s * (μ + c) -/ ring
  exact MeanFieldAux.Good.mem s0 (hs2 ▸ hq0) h0
    (e ▸ MeanFieldAux.good_limit hs hq s0 hs2 hq0.2 hsite hc)

end PE

end

section -- PE.ModelSetup






/-! `Setup` follows from finitely many numerical conditions on the model. -/

namespace PE

open MeasureTheory Finset Filter LMI

/-- The numerical conditions, with `N`, `P` and `V` the three storage matrices. -/
def Model.Checked (m : Model) (N P V : ℕ → ℕ → ℝ) (μ : ℝ) : Prop :=
  0 < m.d ∧ (∀ i < m.M, 0 ≤ m.t i) ∧ (∀ i < m.M, m.t i < 1) ∧
  μ ∈ Set.Icc (1.1079 : ℝ) 1.1085 ∧ m.q0 ∈ Set.Icc (1.7369 : ℝ) 1.737 ∧
  m.q0 - 2 * m.dot m.C m.steady ∈ Set.Icc (0.3171 : ℝ) 0.3172 ∧
  m.cov0 m.d m.g m.d m.g ≤ 1.0001 ∧ m.form V m.C m.C < m.q0 ∧
  (m.cov0 m.d m.g m.d m.g - 1) ^ 2
    + (Real.pi * (Real.exp (2 * Real.pi) + 1) / (Real.exp (2 * Real.pi) - 1) - 1) / 2
    - 2 * ∑ i ∈ range m.M, m.g i * m.mirror m.d m.g i / (1 - m.t i)
    + ∑ i ∈ range m.M, ∑ j ∈ range m.M,
      m.g i * m.mirror m.d m.g i * (m.g j * m.mirror m.d m.g j) * geomWeight (m.t i * m.t j)
    ≤ (1 / 10 ^ 22) ^ 2 / 4 ∧
  m.invErr ≤ 1 / 10 ^ 22 ∧
  PSD m.M N ∧ PSD (m.M + 1) (primal m N N 1 0.9999 (1 / 10 ^ 150)) ∧
  PSD m.M P ∧ PSD (m.M + 1) (primal m P (fun i j => N i j + P i j) 1.159929 0 (1 / 10 ^ 150)) ∧
  PSD m.M V ∧ PSD (m.M + 1) (dual m V)

/-- The a priori bound on the means of linear functionals. -/
def MeanBound (q : ℕ → ℝ) (μ κ : ℝ) : Prop :=
  ∀ (n : ℕ) (u : ℕ → ℝ) (w : ℝ), NormSqLE q u w →
    |∫ y, lin u y ∂chain q μ κ n| ≤ 0.937 * √w + 0.1121 * |∑ i ∈ range n, u i|

namespace SetupAux

theorem normSq_nonneg {q u : ℕ → ℝ} {w : ℝ} (h : NormSqLE q u w) : 0 ≤ w := by
  simpa [lin, toep] using h 0 0

theorem const_le {μ c w : ℝ} (hμ : μ ∈ Set.Icc (1.1079 : ℝ) 1.1085)
    (hw : w ∈ Set.Icc (0.3171 : ℝ) 0.3172) (hc : μ + c ∈ Set.Icc (1.02 : ℝ) 1.22) :
    |c| ≤ 0.1121 ∧ √(1 - μ * w * μ - 2 * (μ * w) * c) + √w * |c| ≤ 0.87 := by
  have h1 : |c| ≤ 0.1121 := abs_le.2 ⟨by linarith [hμ.2, hc.1], by linarith [hμ.1, hc.2]⟩
  have h2 : √w ≤ 0.56321 := Real.sqrt_le_iff.2 ⟨by norm_num, by linarith [hw.2]⟩
  have key (a b s : ℝ) (ha : |c| ≤ a) (hb : b ≤ μ ^ 2 + 2 * μ * c)
      (h : 0 ≤ b ∧ 0 ≤ s ∧ 1 - 0.3171 * b ≤ s ^ 2 ∧ s + 0.56321 * a ≤ 0.87) :
      √(1 - μ * w * μ - 2 * (μ * w) * c) + √w * |c| ≤ 0.87 :=
    le_trans (add_le_add (Real.sqrt_le_iff.2
      ⟨h.2.1, by linarith [h.2.2.1, mul_le_mul hw.1 hb h.1 (by linarith [hw.1])]⟩)
      (mul_le_mul h2 ha (abs_nonneg c) (by norm_num))) h.2.2.2
  refine ⟨h1, ?_⟩
  --> ⊢ √(1 - μ * w * μ - 2 * (μ * w) * c) + √w * |c| ≤ 0.87
  obtain h0 | h0 := le_total c 0
  --> h0 : c ≤ 0
  · have h3 : |c| ≤ 0.0885 := abs_le.2 ⟨by linarith [hμ.2, hc.1], by linarith⟩
    refine key _ 1.03256 0.82011 h3 ?_ (by norm_num)
    --> ⊢ 1.03256 ≤ μ ^ 2 + 2 * μ * c
    linarith [pow_le_pow_left₀ (by norm_num) hc.1 2, pow_le_pow_left₀ (abs_nonneg c) h3 2, sq_abs c]
  --> h0 : 0 ≤ c
  · refine key _ 1.2 0.8 h1 ?_ (by norm_num)
    --> ⊢ 1.2 ≤ μ ^ 2 + 2 * μ * c
    linarith [pow_le_pow_left₀ (by norm_num) hμ.1 2, mul_le_mul_of_nonneg_right hμ.1 h0]

end SetupAux

theorem MeanBound.subG {q u : ℕ → ℝ} {μ κ S a v : ℝ} (h : MeanBound q μ κ) (hq : Coercive q)
    (hu : HasSum u S) (hv : 0 ≤ v) (hn : NormSqLE q u (v ^ 2)) (ha : 0.937 * v + 0.1121 * |S| < a) :
    ∀ᶠ n in atTop, SubG (chain q μ κ n) (fun y => lin u y) a v := by
  filter_upwards [((hu.tendsto_sum_nat.abs.const_mul _).const_add _).eventually_lt_const ha] with n h1
  --> n : ℕ;  h1 : 0.937 * v + 0.1121 * |∑ i ∈ range n, u i| < a
  refine chain_subG hq μ κ n hn ((h n u _ hn).trans ?_)
  --> ⊢ 0.937 * √(v ^ 2) + 0.1121 * |∑ i ∈ range n, u i| ≤ a
  rw [Real.sqrt_sq hv]
  --> ⊢ 0.937 * v + 0.1121 * |∑ i ∈ range n, u i| ≤ a
  exact h1.le

namespace Model.Checked

variable {m : Model} {N P V : ℕ → ℕ → ℝ} {μ κ : ℝ}

theorem stable (h : m.Checked N P V μ) : m.Stable := by
  obtain ⟨hd, ht0, ht1, -, -, -, -, -, -, -, hN, hN', -⟩ := h
  --> hd : 0 < m.d;  ht0 : ∀ i < m.M, 0 ≤ m.t i;  ht1 : ∀ i < m.M, m.t i < 1;  hN : PSD m.M N
  --> hN' : PSD (m.M + 1) (primal m N N 1 0.9999 (1 / 10 ^ 150))
  exact ⟨hd, ht0, ht1, N, passive hd (by norm_num) (by positivity) hN hN'⟩

theorem meanBound (h : m.Checked N P V μ) (hκ : κ = μ * (m.q0 - 2 * m.dot m.C m.steady)) :
    MeanBound m.q μ κ := by
  have hm := h.stable
  --> hm : m.Stable
  obtain ⟨hd, -, -, hμ, hq0, h0, hcov, -, -, -, hN, hN', hP, hP', -⟩ := h
  --> hd : 0 < m.d;  hμ : μ ∈ Set.Icc 1.1079 1.1085;  hq0 : m.q0 ∈ Set.Icc 1.7369 1.737
  --> h0 : m.q0 - 2 * m.dot m.C m.steady ∈ Set.Icc 0.3171 0.3172;  hcov : m.cov0 m.d m.g m.d m.g ≤ 1.0001
  --> hN : PSD m.M N;  hN' : PSD (m.M + 1) (primal m N N 1 0.9999 (1 / 10 ^ 150));  hP : PSD m.M P
  --> hP' : PSD (m.M + 1) (primal m P (fun i j => N i j + P i j) 1.159929 0 (1 / 10 ^ 150))
  rw [← hm.qsum_eq] at h0 hκ
  --> hκ : κ = μ * qsum m.q;  h0 : qsum m.q ∈ Set.Icc 0.3171 0.3172
  have he : (0 : ℝ) ≤ 1 / 10 ^ 150 := by positivity
  have hf : FieldBound m.q 1.077 := fieldBound hd (by norm_num) he (by norm_num) hN hN' hP hP'
  have hsite (n : ℕ) (y : Fin n → ℝ) (j : Fin n) : y j ^ 2 ≤ 1.001 * toep m.q y := by
    linarith only [site_le hm (by norm_num) he hN hN' y j, sq_nonneg (y j),
      mul_le_mul_of_nonneg_right hcov (sq_nonneg (y j))]
  obtain ⟨c, hc⟩ := mean_bound hm.summable hm.coercive (by norm_num) hf (by linarith only [hμ.1])
    (by linarith only [h0.1]) hκ
  --> c : ℝ
  --> hc : ∀ (n : ℕ) (u : ℕ → ℝ) (v : ℝ), 0 ≤ v → (∀ (y : Fin n → ℝ), 2 * lin u y - toep m.q y ≤ v ^ 2) → |∫ (y : Fin n → ℝ), lin u y ∂chain m.q μ κ n - c * ∑ i ∈ range n, u i| ≤ v * (1.077 * (√(1 - κ * μ - 2 * κ * c) + √(qsum m.q) * |c|))
  obtain ⟨h1, h2⟩ :=
    SetupAux.const_le hμ h0 (mean_field millsFacts hm.summable hm.coercive hq0 h0 hsite hκ hc)
  --> h1 : |c| ≤ 0.1121;  h2 : √(1 - μ * qsum m.q * μ - 2 * (μ * qsum m.q) * c) + √(qsum m.q) * |c| ≤ 0.87
  rw [← hκ] at h2
  --> h2 : √(1 - κ * μ - 2 * κ * c) + √(qsum m.q) * |c| ≤ 0.87
  intro n u w hw
  --> n : ℕ;  u : ℕ → ℝ;  w : ℝ;  hw : NormSqLE m.q u w
  --> ⊢ |∫ (y : Fin n → ℝ), lin u y ∂chain m.q μ κ n| ≤ 0.937 * √w + 0.1121 * |∑ i ∈ range n, u i|
  have h3 := (abs_sub_abs_le_abs_sub _ _).trans <| hc n u _ w.sqrt_nonneg fun y =>
    (hw n y).trans (Real.sq_sqrt (SetupAux.normSq_nonneg hw)).ge
  --> h3 : |∫ (y : Fin n → ℝ), lin u y ∂chain m.q μ κ n| - |c * ∑ i ∈ range n, u i| ≤ √w * (1.077 * (√(1 - κ * μ - 2 * κ * c) + √(qsum m.q) * |c|))
  rw [abs_mul] at h3
  --> h3 : … - |c| * |∑ i ∈ range n, u i| ≤ …
  linarith only [h3, w.sqrt_nonneg, mul_le_mul_of_nonneg_left h2 w.sqrt_nonneg,
    mul_le_mul_of_nonneg_right h1 (abs_nonneg (∑ i ∈ range n, u i))]

theorem setup (h : m.Checked N P V μ) (hsymm : ∀ i j, V i j = V j i) :
    Setup m V μ (μ * (m.q0 - 2 * m.dot m.C m.steady)) := by
  have hm := h.stable
  --> hm : m.Stable
  have hb := h.meanBound rfl
  --> hb : MeanBound m.q μ (μ * (m.q0 - 2 * m.dot m.C m.steady))
  obtain ⟨-, ht0, ht1, -, -, -, -, hC, hr, hi, -, -, -, -, hV, hV'⟩ := h
  --> ht0 : ∀ i < m.M, 0 ≤ m.t i;  ht1 : ∀ i < m.M, m.t i < 1;  hC : m.form V m.C m.C < m.q0
  --> hr : (m.cov0 m.d m.g m.d m.g - 1) ^ 2 + (Real.pi * (Real.exp (2 * Real.pi) + 1) / (Real.exp (2 * Real.pi) - 1) - 1) / 2 - 2 * ∑ i ∈ range m.M, m.g i * m.mirror m.d m.g i / (1 - m.t i) + ∑ i ∈ range m.M, ∑ j ∈ range m.M, m.g i * m.mirror m.d m.g i * (m.g j * m.mirror m.d m.g j) * geomWeight (m.t i * m.t j) ≤ (1 / 10 ^ 22) ^ 2 / 4
  --> hi : m.invErr ≤ 1 / 10 ^ 22;  hV : PSD m.M V;  hV' : PSD (m.M + 1) (dual m V)
  rw [← hm.qsum_eq] at hb ⊢
  --> hb : MeanBound m.q μ (μ * qsum m.q)  ⊢ Setup m V μ (μ * qsum m.q)
  have weak {v S a : ℝ} (hv : 0 ≤ v) (ha : 0.12 * |S| + v < a) : 0.937 * v + 0.1121 * |S| < a := by
    linarith only [hv, ha, abs_nonneg S]
  refine ⟨hm.coercive, ?_, fun l a v hv hl ha => ?_, fun b l a v hv hl ha => ?_⟩
  --> ⊢ ∀ᶠ (n : ℕ) in atTop, |Real.log (Problem.allPositive n) - Real.log (partFn m.q μ (μ * qsum m.q) n) + ↑n * (Real.log (√(2 * Real.pi) * m.d) + μ * qsum m.q * μ / 2)| ≤ ↑n * (1 / 10 ^ 20)
  · rw [show (1 / 10 ^ 20 : ℝ) = 100 * (1 / 10 ^ 22) by norm_num]
    --> ⊢ ∀ᶠ (n : ℕ) in atTop, … ≤ ↑n * (100 * (1 / 10 ^ 22))
    exact reduction hm (by norm_num) (by norm_num)
      (approx_l1 m.M m.t (fun i => m.g i * m.mirror m.d m.g i) _ _ (by norm_num) ht0 ht1 hr) hi rfl
  --> l : ℕ → ℝ;  a v : ℝ;  hv : 0 ≤ v;  hl : m.form V l l ≤ v ^ 2;  ha : 0.12 * |m.dot l m.steady| + v < a
  --> ⊢ ∀ᶠ (n : ℕ) in atTop, SubG (chain m.q μ (μ * qsum m.q) n) (fun y => m.dot l (m.state y)) a v
  · simpa only [Model.lin_seq] using hb.subG hm.coercive (hm.hasSum_seq l) hv
      (fun n y => (normSqLE_seq hsymm hV hV' l n y).trans hl) (weak hv ha)
  --> b : ℝ;  l : ℕ → ℝ;  a v : ℝ;  hv : 0 ≤ v
  --> hl : m.form V l l + (b + m.form V l m.C) ^ 2 / (m.q0 - m.form V m.C m.C) ≤ v ^ 2
  --> ha : 0.12 * |b + m.dot l m.steady| + v < a
  --> ⊢ ∀ᶠ (n : ℕ) in atTop, SubG (chain m.q μ (μ * qsum m.q) (n + 1)) (fun y => b * y 0 + m.dot l (m.state (Fin.tail y))) a v
  · simpa only [lin_scons_seq, scons_zero] using (tendsto_add_atTop_nat 1).eventually <|
      hb.subG hm.coercive (HasSum.zero_add (f := scons b (m.seq l)) (hm.hasSum_seq l)) hv
        (fun n y => (normSqLE_scons hsymm hV hV' hC b l n y).trans hl) (weak hv ha)

end Model.Checked

end PE

end

section -- PE.ModelGlue



/-! The concrete model of ModelNum.py satisfies `Setup`. -/

namespace PE

open Numerics

noncomputable def theModel : Model := ⟨mdl_M, mdl_t, mdl_g, mdl_d, mdl_C, mdl_q0⟩

/-- The single assertion of ModelNum.py, up to unfolding. -/
def ModelFacts : Prop := theModel.Checked mdl_N mdl_P mdl_V mdl_mu

theorem theModel_steady : theModel.steady = mdl_steady := rfl

theorem mdl_V_symm (i j : ℕ) : mdl_V i j = mdl_V j i := add_comm _ _

theorem ModelFacts.stable (h : ModelFacts) : theModel.Stable := Model.Checked.stable h

theorem ModelFacts.setup (h : ModelFacts) : Setup theModel mdl_V mdl_mu mdl_kappa :=
  Model.Checked.setup h mdl_V_symm

/-- This needs that assertion to be the first one of the program. -/
theorem modelFacts (h : Facts) : ModelFacts := h.1

end PE

end

section -- PE.FockAux


/-! For a sub-Gaussian vector `W` and an independent copy `W'`, the sum of `(E W ^ α) ^ 2 / α!` is
`E exp (W ⬝ W')`, which is at most its value for a Gaussian vector. -/

namespace PE.FockAux

open MeasureTheory ProbabilityTheory Finset Matrix
open scoped ENNReal

noncomputable section

variable {Ω : Type} [MeasurableSpace Ω] {ν : Measure Ω} {n : ℕ} {W : Ω → Fin n → ℝ} {K : ℝ}
  {X L : Matrix (Fin n) (Fin n) ℝ}

def eexp (x : ℝ) : ℝ≥0∞ := ENNReal.ofReal (Real.exp x)

theorem eexp_add (x y : ℝ) : eexp (x + y) = eexp x * eexp y := by
  simp [eexp, Real.exp_add, ENNReal.ofReal_mul, Real.exp_nonneg]

theorem eexp_mono {x y : ℝ} (h : x ≤ y) : eexp x ≤ eexp y := by
  unfold eexp
  --> ⊢ ENNReal.ofReal (Real.exp x) ≤ ENNReal.ofReal (Real.exp y)
  gcongr

theorem eexp_ne_top (x : ℝ) : eexp x ≠ ∞ := ENNReal.ofReal_ne_top

def gaussMass (n : ℕ) : ℝ≥0∞ := ∫⁻ g : Fin n → ℝ, eexp (-(g ⬝ᵥ g) / 2)

theorem gaussMass_ne (n : ℕ) : gaussMass n ≠ 0 ∧ gaussMass n ≠ ∞ := by
  have h : Integrable fun g : Fin n → ℝ => Real.exp (-(g ⬝ᵥ g) / 2) := by
    refine (Integrable.fintype_prod (f := fun (_ : Fin n) (x : ℝ) => Real.exp (-(1 / 2) * x ^ 2))
      fun _ => integrable_exp_neg_mul_sq one_half_pos).congr (.of_forall fun g => ?_)
    --> g : Fin n → ℝ
    --> ⊢ (fun x => ∏ i, Real.exp (-(1 / 2) * x i ^ 2)) g = (fun g => Real.exp (-(g ⬝ᵥ g) / 2)) g
    simp only [← Real.exp_sum, ← mul_sum, dotProduct, sq]
    --> ⊢ Real.exp (-(1 / 2) * ∑ i, g i * g i) = Real.exp ((-∑ i, g i * g i) / 2)
    congr 1
    --> ⊢ -(1 / 2) * ∑ i, g i * g i = (-∑ i, g i * g i) / 2
    ring
  refine ⟨?_, h.lintegral_lt_top.ne⟩
  --> ⊢ gaussMass n ≠ 0
  simp only [gaussMass, eexp, ← ofReal_integral_eq_lintegral_ofReal h (.of_forall fun _ => Real.exp_nonneg _)]
  --> ⊢ ENNReal.ofReal (∫ (x : Fin n → ℝ), Real.exp (-(x ⬝ᵥ x) / 2)) ≠ 0
  simpa using integral_exp_pos h

theorem gauss_shift (v : Fin n → ℝ) :
    ∫⁻ g : Fin n → ℝ, eexp (-(g ⬝ᵥ g) / 2) * eexp (g ⬝ᵥ v) = eexp (v ⬝ᵥ v / 2) * gaussMass n := by
  rw [← lintegral_add_right_eq_self _ v, gaussMass, ← lintegral_const_mul' _ _ (eexp_ne_top _)]
  --> ⊢ ∫⁻ (x : Fin n → ℝ), eexp (-((x + v) ⬝ᵥ (x + v)) / 2) * eexp ((x + v) ⬝ᵥ v) ∂ℙ = ∫⁻ (a : Fin n → ℝ), eexp (v ⬝ᵥ v / 2) * eexp (-(a ⬝ᵥ a) / 2)
  refine lintegral_congr fun g => ?_
  --> g : Fin n → ℝ
  --> ⊢ eexp (-((g + v) ⬝ᵥ (g + v)) / 2) * eexp ((g + v) ⬝ᵥ v) = eexp (v ⬝ᵥ v / 2) * eexp (-(g ⬝ᵥ g) / 2)
  simp only [← eexp_add, add_dotProduct, dotProduct_add, dotProduct_comm v g]
  --> ⊢ eexp (-(g ⬝ᵥ g + g ⬝ᵥ v + (g ⬝ᵥ v + v ⬝ᵥ v)) / 2 + (g ⬝ᵥ v + v ⬝ᵥ v)) = eexp (v ⬝ᵥ v / 2 + -(g ⬝ᵥ g) / 2)
  congr 1
  --> ⊢ -(g ⬝ᵥ g + g ⬝ᵥ v + (g ⬝ᵥ v + v ⬝ᵥ v)) / 2 + (g ⬝ᵥ v + v ⬝ᵥ v) = v ⬝ᵥ v / 2 + -(g ⬝ᵥ g) / 2
  ring

theorem gauss_linear (hL : 0 < L.det) :
    ∫⁻ g : Fin n → ℝ, eexp (-((L *ᵥ g) ⬝ᵥ (L *ᵥ g)) / 2) = ENNReal.ofReal L.det⁻¹ * gaussMass n := by
  have := congrArg (fun m => ∫⁻ g : Fin n → ℝ, eexp (-(g ⬝ᵥ g) / 2) ∂m)
    (Real.map_matrix_volume_pi_eq_smul_volume_pi hL.ne')
  --> this : ∫⁻ (g : Fin n → ℝ), eexp (-(g ⬝ᵥ g) / 2) ∂Measure.map ⇑(toLin' L) ℙ = ∫⁻ (g : Fin n → ℝ), eexp (-(g ⬝ᵥ g) / 2) ∂ENNReal.ofReal |L.det⁻¹| • ℙ
  simp only [lintegral_smul_measure, abs_of_pos (inv_pos.2 hL)] at this
  --> this : … = ENNReal.ofReal L.det⁻¹ • ∫⁻ (g : Fin n → ℝ), eexp (-(g ⬝ᵥ g) / 2) ∂ℙ
  rwa [lintegral_map (by unfold eexp dotProduct; /-> ⊢ Measurable fun g => ENNReal.ofReal (Real.exp ((-∑ i, g i * g i) / 2)) -/ fun_prop)
    (LinearMap.continuous_of_finiteDimensional _).measurable] at this

open scoped MatrixOrder in
theorem exists_sqrt (hs : Xᵀ = X) (h : ∀ l, 0 ≤ l ⬝ᵥ X *ᵥ l) :
    ∃ R : Matrix (Fin n) (Fin n) ℝ, Rᵀ = R ∧ R * R = X := by
  have : X.PosSemidef := .of_dotProduct_mulVec_nonneg hs h
  exact ⟨CFC.sqrt X, (CFC.sqrt_nonneg X).posSemidef.1, CFC.sqrt_mul_sqrt_self X this.nonneg⟩

structure VecSubG (ν : Measure Ω) (W : Ω → Fin n → ℝ) (K : ℝ) (X : Matrix (Fin n) (Fin n) ℝ) : Prop where
  meas : Measurable W
  int : ∀ l, Integrable (fun ω => Real.exp (l ⬝ᵥ W ω)) ν
  le : ∀ l, ∫ ω, Real.exp (l ⬝ᵥ W ω) ∂ν ≤ Real.exp (K + l ⬝ᵥ X *ᵥ l / 2)

theorem VecSubG.lintegral_le (h : VecSubG ν W K X) (l : Fin n → ℝ) :
    ∫⁻ ω, eexp (l ⬝ᵥ W ω) ∂ν ≤ eexp (K + l ⬝ᵥ X *ᵥ l / 2) := by
  simp only [eexp, ← ofReal_integral_eq_lintegral_ofReal (h.int l) (.of_forall fun _ => Real.exp_nonneg _)]
  --> ⊢ ENNReal.ofReal (∫ (x : Ω), Real.exp (l ⬝ᵥ W x) ∂ν) ≤ ENNReal.ofReal (Real.exp (K + l ⬝ᵥ X *ᵥ l / 2))
  exact ENNReal.ofReal_le_ofReal (h.le l)

theorem hasSum_moments {Z : Ω → ℝ} (h1 : Integrable (fun ω => Real.exp (1 * Z ω)) ν)
    (h2 : Integrable (fun ω => Real.exp (-1 * Z ω)) ν) :
    HasSum (fun m : ℕ => ∫ ω, Z ω ^ m / m.factorial ∂ν) (∫ ω, Real.exp (Z ω) ∂ν) := by
  have s (u : ℝ) := NormedSpace.expSeries_div_hasSum_exp u
  --> s : ∀ (u : ℝ), HasSum (fun n => u ^ n / ↑n.factorial) (NormedSpace.exp u)
  rw [← Real.exp_eq_exp_ℝ] at s
  --> s : ∀ (u : ℝ), HasSum (fun n => u ^ n / ↑n.factorial) (Real.exp u)
  refine hasSum_integral_of_dominated_convergence (fun m ω => |Z ω| ^ m / m.factorial)
    (fun m => ((integrable_pow_of_integrable_exp_mul one_ne_zero h1 h2 m).div_const _).1)
    (by simp) (.of_forall fun ω => (s _).summable) ?_ (.of_forall fun ω => s _)
  --> ⊢ Integrable (fun a => ∑' (n : ℕ), |Z a| ^ n / ↑n.factorial) ν
  simpa [(s _).tsum_eq] using integrable_exp_mul_abs h1 h2

variable [IsProbabilityMeasure ν]

theorem VecSubG.nonneg (h : VecSubG ν W K X) (l : Fin n → ℝ) : 0 ≤ l ⬝ᵥ X *ᵥ l := by
  have key (l) : 0 ≤ K + l ⬝ᵥ X *ᵥ l / 2 := by
    have h1 := integral_mono (integrable_const (2 : ℝ)) ((h.int l).fun_add (h.int (-l))) fun ω => by
      --> ω : Ω  ⊢ 2 ≤ Real.exp (l ⬝ᵥ W ω) + Real.exp (-l ⬝ᵥ W ω)
      simp only [neg_dotProduct]
      --> ⊢ 2 ≤ Real.exp (l ⬝ᵥ W ω) + Real.exp (-(l ⬝ᵥ W ω))
      linarith [Real.add_one_le_exp (l ⬝ᵥ W ω), Real.add_one_le_exp (-(l ⬝ᵥ W ω))]
    --> h1 : ∫ (x : Ω), 2 ∂ν ≤ ∫ (x : Ω), Real.exp (l ⬝ᵥ W x) + Real.exp (-l ⬝ᵥ W x) ∂ν
    rw [integral_add (h.int _) (h.int _)] at h1
    --> h1 : ∫ (x : Ω), 2 ∂ν ≤ ∫ (a : Ω), Real.exp (l ⬝ᵥ W a) ∂ν + ∫ (a : Ω), Real.exp (-l ⬝ᵥ W a) ∂ν
    grw [h.le, h.le] at h1
    --> h1 : ∫ (x : Ω), 2 ∂ν ≤ Real.exp (K + l ⬝ᵥ X *ᵥ l / 2) + Real.exp (K + -l ⬝ᵥ X *ᵥ -l / 2)
    simp only [mulVec_neg, neg_dotProduct_neg, integral_const, probReal_univ, one_smul] at h1
    --> h1 : 2 ≤ Real.exp (K + l ⬝ᵥ X *ᵥ l / 2) + Real.exp (K + l ⬝ᵥ X *ᵥ l / 2)
    exact Real.one_le_exp_iff.1 (by linarith)
  by_contra! hl
  --> hl : l ⬝ᵥ X *ᵥ l < 0  ⊢ False
  have K0 : 0 ≤ K := by simpa using key 0
  have := key (√(-(2 * K + 2) / (l ⬝ᵥ X *ᵥ l)) • l)
  --> this : 0 ≤ K + √(-(2 * K + 2) / l ⬝ᵥ X *ᵥ l) • l ⬝ᵥ X *ᵥ √(-(2 * K + 2) / l ⬝ᵥ X *ᵥ l) • l / 2
  simp only [mulVec_smul, dotProduct_smul, smul_dotProduct, smul_eq_mul, ← mul_assoc] at this
  --> this : 0 ≤ K + √(-(2 * K + 2) / l ⬝ᵥ X *ᵥ l) * √(-(2 * K + 2) / l ⬝ᵥ X *ᵥ l) * l ⬝ᵥ X *ᵥ l / 2
  rw [Real.mul_self_sqrt (div_nonneg_of_nonpos (by linarith) hl.le), div_mul_cancel₀ _ hl.ne] at this
  --> this : 0 ≤ K + -(2 * K + 2) / 2
  linarith

theorem VecSubG.integrable_monom (h : VecSubG ν W K X) (α : Fin n → ℕ) :
    Integrable (fun ω => ∏ k, W ω k ^ α k) ν := by
  have := h.meas
  --> this : Measurable W
  have h1 : MemLp W (∑ k, α k : ℕ) ν := .of_eval fun k => by
    --> k : Fin n  ⊢ MemLp (fun x => W x k) (↑(∑ k, α k)) ν
    refine memLp_of_mem_interior_integrableExpSet ?_ (∑ k, α k : ℕ)
    --> ⊢ 0 ∈ interior (integrableExpSet (fun x => W x k) ν)
    rw [Set.eq_univ_of_forall (s := integrableExpSet _ _) fun s => by
      --> s : ℝ  ⊢ s ∈ integrableExpSet (fun x => W x k) ν
      simpa [integrableExpSet] using h.int (Pi.single k s)]
    --> ⊢ 0 ∈ interior Set.univ
    simp
  refine h1.integrable_norm_pow'.mono' (Measurable.aestronglyMeasurable (by fun_prop))
    (.of_forall fun ω => ?_)
  --> ω : Ω  ⊢ ‖∏ k, W ω k ^ α k‖ ≤ ‖W ω‖ ^ ∑ k, α k
  simp only [norm_prod, norm_pow, ← prod_pow_eq_pow_sum]
  --> ⊢ ∏ x, ‖W ω x‖ ^ α x ≤ ∏ i, ‖W ω‖ ^ α i
  gcongr
  --> x : Fin n;  a✝ : x ∈ univ  ⊢ ‖W ω x‖ ≤ ‖W ω‖
  exact norm_le_pi_norm _ _

theorem VecSubG.lintegral_quad (h : VecSubG ν W K X) (hs : Xᵀ = X) (hL : 0 < L.det)
    (hd : ∀ g, (X *ᵥ g) ⬝ᵥ (X *ᵥ g) + (L *ᵥ g) ⬝ᵥ (L *ᵥ g) ≤ g ⬝ᵥ g) :
    ∫⁻ ω, eexp (W ω ⬝ᵥ X *ᵥ W ω / 2) ∂ν ≤ eexp K * ENNReal.ofReal L.det⁻¹ := by
  have := h.meas
  --> this : Measurable W
  obtain ⟨R, hR, rfl⟩ := exists_sqrt hs h.nonneg
  --> R : Matrix (Fin n) (Fin n) ℝ;  hR : Rᵀ = R;  h : VecSubG ν W K (R * R);  hs : (R * R)ᵀ = R * R
  --> hd : ∀ (g : Fin n → ℝ), (R * R) *ᵥ g ⬝ᵥ (R * R) *ᵥ g + L *ᵥ g ⬝ᵥ L *ᵥ g ≤ g ⬝ᵥ g
  --> ⊢ ∫⁻ (ω : Ω), eexp (W ω ⬝ᵥ (R * R) *ᵥ W ω / 2) ∂ν ≤ eexp K * ENNReal.ofReal L.det⁻¹
  have sy (a b : Fin n → ℝ) : a ⬝ᵥ R *ᵥ b = (R *ᵥ a) ⬝ᵥ b := by
    rw [dotProduct_mulVec, ← mulVec_transpose, hR]
  rw [← ENNReal.mul_le_mul_iff_left (gaussMass_ne n).1 (gaussMass_ne n).2, mul_assoc, ← gauss_linear hL,
    ← lintegral_mul_const' _ _ (gaussMass_ne n).2, ← lintegral_const_mul' _ _ (eexp_ne_top _)]
  --> ⊢ ∫⁻ (a : Ω), eexp (W a ⬝ᵥ (R * R) *ᵥ W a / 2) * gaussMass n ∂ν ≤ ∫⁻ (a : Fin n → ℝ), eexp K * eexp (-(L *ᵥ a ⬝ᵥ L *ᵥ a) / 2)
  simp only [← mulVec_mulVec, sy (W _), ← gauss_shift]
  --> ⊢ ∫⁻ (a : Ω), ∫⁻ (g : Fin n → ℝ), eexp (-(g ⬝ᵥ g) / 2) * eexp (g ⬝ᵥ R *ᵥ W a) ∂ν ≤ …
  rw [lintegral_lintegral_swap (by unfold eexp mulVec dotProduct; /-> ⊢ AEMeasurable (Function.uncurry fun a g => ENNReal.ofReal (Real.exp ((-∑ i, g i * g i) / 2)) * ENNReal.ofReal (Real.exp (∑ i, g i * (fun x => have i := x; ∑ i_1, (fun j => R i j) i_1 * W a i_1) i))) (ν.prod ℙ) -/ fun_prop)]
  --> ⊢ ∫⁻ (y : Fin n → ℝ), ∫⁻ (x : Ω), eexp (-(y ⬝ᵥ y) / 2) * eexp (y ⬝ᵥ R *ᵥ W x) ∂ν ≤ …
  refine lintegral_mono fun g => ?_
  --> g : Fin n → ℝ
  --> ⊢ ∫⁻ (x : Ω), eexp (-(g ⬝ᵥ g) / 2) * eexp (g ⬝ᵥ R *ᵥ W x) ∂ν ≤ eexp K * eexp (-(L *ᵥ g ⬝ᵥ L *ᵥ g) / 2)
  simp only [sy g, lintegral_const_mul' _ _ (eexp_ne_top _)]
  --> ⊢ eexp (-(g ⬝ᵥ g) / 2) * ∫⁻ (a : Ω), eexp (R *ᵥ g ⬝ᵥ W a) ∂ν ≤ eexp K * eexp (-(L *ᵥ g ⬝ᵥ L *ᵥ g) / 2)
  grw [h.lintegral_le]
  --> ⊢ eexp (-(g ⬝ᵥ g) / 2) * eexp (K + R *ᵥ g ⬝ᵥ (R * R) *ᵥ R *ᵥ g / 2) ≤ eexp K * eexp (-(L *ᵥ g ⬝ᵥ L *ᵥ g) / 2)
  rw [← eexp_add, ← eexp_add]
  --> ⊢ eexp (-(g ⬝ᵥ g) / 2 + (K + R *ᵥ g ⬝ᵥ (R * R) *ᵥ R *ᵥ g / 2)) ≤ eexp (K + -(L *ᵥ g ⬝ᵥ L *ᵥ g) / 2)
  have := hd g
  --> this : (R * R) *ᵥ g ⬝ᵥ (R * R) *ᵥ g + L *ᵥ g ⬝ᵥ L *ᵥ g ≤ g ⬝ᵥ g
  simp only [← mulVec_mulVec, sy] at this ⊢
  --> this : R *ᵥ R *ᵥ R *ᵥ R *ᵥ g ⬝ᵥ g + L *ᵥ g ⬝ᵥ L *ᵥ g ≤ g ⬝ᵥ g
  --> ⊢ eexp (-(g ⬝ᵥ g) / 2 + (K + R *ᵥ R *ᵥ R *ᵥ R *ᵥ g ⬝ᵥ g / 2)) ≤ eexp (K + -(L *ᵥ g ⬝ᵥ L *ᵥ g) / 2)
  exact eexp_mono (by linarith)

theorem VecSubG.exp_dot (h : VecSubG ν W K X) (hs : Xᵀ = X) (hL : 0 < L.det)
    (hd : ∀ g, (X *ᵥ g) ⬝ᵥ (X *ᵥ g) + (L *ᵥ g) ⬝ᵥ (L *ᵥ g) ≤ g ⬝ᵥ g) {t : ℝ} (ht : t * t = 1) :
    Integrable (fun p : Ω × Ω => Real.exp (t * (W p.1 ⬝ᵥ W p.2))) (ν.prod ν) ∧
      ∫ p, Real.exp (t * (W p.1 ⬝ᵥ W p.2)) ∂ν.prod ν ≤ Real.exp (2 * K) / L.det := by
  have := h.meas
  --> this : Measurable W
  have m : Measurable fun p : Ω × Ω => Real.exp (t * (W p.1 ⬝ᵥ W p.2)) := by
    unfold dotProduct
    --> ⊢ Measurable fun p => Real.exp (t * ∑ i, W p.1 i * W p.2 i)
    fun_prop
  have key : ∫⁻ p, ENNReal.ofReal (Real.exp (t * (W p.1 ⬝ᵥ W p.2))) ∂ν.prod ν ≤
      ENNReal.ofReal (Real.exp (2 * K) / L.det) := calc
    _ ≤ ∫⁻ ω, eexp K * eexp (W ω ⬝ᵥ X *ᵥ W ω / 2) ∂ν := by
      rw [lintegral_prod _ m.ennreal_ofReal.aemeasurable]
      --> ⊢ ∫⁻ (x : Ω), ∫⁻ (y : Ω), ENNReal.ofReal (Real.exp (t * W (x, y).1 ⬝ᵥ W (x, y).2)) ∂ν ∂ν ≤ …
      refine lintegral_mono fun ω => ?_
      --> ω : Ω
      --> ⊢ ∫⁻ (y : Ω), ENNReal.ofReal (Real.exp (t * W (ω, y).1 ⬝ᵥ W (ω, y).2)) ∂ν ≤ eexp K * eexp (W ω ⬝ᵥ X *ᵥ W ω / 2)
      have := h.lintegral_le (t • W ω)
      --> this : ∫⁻ (ω_1 : Ω), eexp (t • W ω ⬝ᵥ W ω_1) ∂ν ≤ eexp (K + t • W ω ⬝ᵥ X *ᵥ t • W ω / 2)
      simp only [mulVec_smul, dotProduct_smul, smul_dotProduct, smul_eq_mul, ← mul_assoc, ht, one_mul,
        eexp_add] at this
      --> this : ∫⁻ (ω_1 : Ω), eexp (t * W ω ⬝ᵥ W ω_1) ∂ν ≤ eexp K * eexp (W ω ⬝ᵥ X *ᵥ W ω / 2)
      exact this
    _ ≤ _ := by
      grw [lintegral_const_mul' _ _ (eexp_ne_top _), h.lintegral_quad hs hL hd]
      --> ⊢ eexp K * (eexp K * ENNReal.ofReal L.det⁻¹) ≤ ENNReal.ofReal (Real.exp (2 * K) / L.det)
      rw [← mul_assoc, ← eexp_add, eexp, ← ENNReal.ofReal_mul (Real.exp_nonneg _), two_mul, div_eq_mul_inv]
  have p0 : 0 ≤ᵐ[ν.prod ν] fun p : Ω × Ω => Real.exp (t * (W p.1 ⬝ᵥ W p.2)) :=
    .of_forall fun _ => Real.exp_nonneg _
  refine ⟨⟨m.aestronglyMeasurable, (hasFiniteIntegral_iff_ofReal p0).2 (key.trans_lt ENNReal.ofReal_lt_top)⟩, ?_⟩
  --> ⊢ ∫ (p : Ω × Ω), Real.exp (t * W p.1 ⬝ᵥ W p.2) ∂ν.prod ν ≤ Real.exp (2 * K) / L.det
  rw [integral_eq_lintegral_of_nonneg_ae p0 m.aestronglyMeasurable]
  --> ⊢ (∫⁻ (a : Ω × Ω), ENNReal.ofReal (Real.exp (t * W a.1 ⬝ᵥ W a.2)) ∂ν.prod ν).toReal ≤ Real.exp (2 * K) / L.det
  exact ENNReal.toReal_le_of_le_ofReal (by positivity) key

def term (ν : Measure Ω) (W : Ω → Fin n → ℝ) (α : Fin n → ℕ) : ℝ :=
  (∫ ω, ∏ k, W ω k ^ α k ∂ν) ^ 2 / ∏ k, ((α k).factorial : ℝ)

theorem VecSubG.integral_dot_pow (h : VecSubG ν W K X) (m : ℕ) :
    ∫ p, (W p.1 ⬝ᵥ W p.2) ^ m / m.factorial ∂ν.prod ν = ∑ α ∈ piAntidiag univ m, term ν W α := by
  simp only [dotProduct, sum_pow_eq_sum_piAntidiag, mul_pow, prod_mul_distrib]
  --> ⊢ ∫ (p : Ω × Ω), (∑ x ∈ univ.piAntidiag m, ↑(Nat.multinomial univ x) * ((∏ x_1, W p.1 x_1 ^ x x_1) * ∏ x_1, W p.2 x_1 ^ x x_1)) / ↑m.factorial ∂ν.prod ν = ∑ α ∈ univ.piAntidiag m, term ν W α
  rw [integral_div, integral_finsetSum _ fun α _ =>
    ((h.integrable_monom α).mul_prod (h.integrable_monom α)).const_mul _, sum_div]
  --> ⊢ ∑ i ∈ univ.piAntidiag m, (∫ (a : Ω × Ω), ↑(Nat.multinomial univ i) * ((∏ k, W a.1 k ^ i k) * ∏ k, W a.2 k ^ i k) ∂ν.prod ν) / ↑m.factorial = ∑ α ∈ univ.piAntidiag m, term ν W α
  refine sum_congr rfl fun α hα => ?_
  --> α : Fin n → ℕ;  hα : α ∈ univ.piAntidiag m
  --> ⊢ (∫ (a : Ω × Ω), ↑(Nat.multinomial univ α) * ((∏ k, W a.1 k ^ α k) * ∏ k, W a.2 k ^ α k) ∂ν.prod ν) / ↑m.factorial = term ν W α
  rw [integral_const_mul, integral_prod_mul (fun ω => ∏ k, W ω k ^ α k) fun ω => ∏ k, W ω k ^ α k,
    ← (mem_piAntidiag.1 hα).1, ← Nat.multinomial_spec, Nat.cast_mul, mul_comm,
    mul_div_mul_right _ _ (Nat.cast_ne_zero.2 (Nat.multinomial_pos _ _).ne'), term, sq, Nat.cast_prod]

theorem VecSubG.sum_term_le (h : VecSubG ν W K X) (hs : Xᵀ = X) (hL : 0 < L.det)
    (hd : ∀ g, (X *ᵥ g) ⬝ᵥ (X *ᵥ g) + (L *ᵥ g) ⬝ᵥ (L *ᵥ g) ≤ g ⬝ᵥ g) (s : Finset (Fin n → ℕ)) :
    ∑ α ∈ s, term ν W α ≤ Real.exp (2 * K) / L.det := by
  obtain ⟨i1, b⟩ := h.exp_dot hs hL hd (t := 1) (by simp)
  --> i1 : Integrable (fun p => Real.exp (1 * W p.1 ⬝ᵥ W p.2)) (ν.prod ν)
  --> b : ∫ (p : Ω × Ω), Real.exp (1 * W p.1 ⬝ᵥ W p.2) ∂ν.prod ν ≤ Real.exp (2 * K) / L.det
  have S := hasSum_moments i1 (h.exp_dot hs hL hd (t := -1) (by simp)).1
  --> S : HasSum (fun m => ∫ (ω : Ω × Ω), (W ω.1 ⬝ᵥ W ω.2) ^ m / ↑m.factorial ∂ν.prod ν) (∫ (ω : Ω × Ω), Real.exp (W ω.1 ⬝ᵥ W ω.2) ∂ν.prod ν)
  simp only [h.integral_dot_pow, one_mul] at S b
  --> S : HasSum (fun m => ∑ α ∈ univ.piAntidiag m, term ν W α) (∫ (ω : Ω × Ω), Real.exp (W ω.1 ⬝ᵥ W ω.2) ∂ν.prod ν)
  --> b : ∫ (p : Ω × Ω), Real.exp (W p.1 ⬝ᵥ W p.2) ∂ν.prod ν ≤ Real.exp (2 * K) / L.det
  have t0 (α) : 0 ≤ term ν W α := by unfold term; /-> ⊢ 0 ≤ (∫ (ω : Ω), ∏ k, W ω k ^ α k ∂ν) ^ 2 / ∏ k, ↑(α k).factorial -/ positivity
  refine le_trans ?_ ((sum_le_hasSum (s.image fun α => ∑ k, α k)
    (fun _ _ => sum_nonneg fun _ _ => t0 _) S).trans b)
  --> ⊢ ∑ α ∈ s, term ν W α ≤ ∑ i ∈ image (fun α => ∑ k, α k) s, ∑ i ∈ univ.piAntidiag i, term ν W i
  rw [← sum_fiberwise_of_maps_to (fun α => mem_image_of_mem fun α : Fin n → ℕ => ∑ k, α k)]
  --> ⊢ ∑ j ∈ image (fun α => ∑ k, α k) s, ∑ i ∈ s with ∑ k, i k = j, term ν W i ≤ …
  refine sum_le_sum fun m _ => sum_le_sum_of_subset_of_nonneg (fun α hα => ?_) fun _ _ _ => t0 _
  --> m : ℕ;  x✝ : m ∈ image (fun α => ∑ k, α k) s;  α : Fin n → ℕ;  hα : α ∈ {i ∈ s | ∑ k, i k = m}
  --> ⊢ α ∈ univ.piAntidiag m
  simpa using (mem_filter.1 hα).2

def ext0 (l : Fin n → ℝ) (k : ℕ) : ℝ := if h : k < n then l ⟨k, h⟩ else 0

theorem ext0_val (l : Fin n → ℝ) (k : Fin n) : ext0 l k = l k := by simp [ext0]

theorem normSq_mulVec (L : Matrix (Fin n) (Fin n) ℝ) (g : Fin n → ℝ) :
    (Lᵀ *ᵥ g) ⬝ᵥ (Lᵀ *ᵥ g) = ∑ i, ∑ j, g i * (∑ k, L i k * L j k) * g j := by
  simp only [dotProduct, mulVec, sum_mul_sum]
  --> ⊢ ∑ x, ∑ i, ∑ j, Lᵀ x i * g i * (Lᵀ x j * g j) = ∑ i, ∑ j, (g i * ∑ k, L i k * L j k) * g j
  simp only [mul_sum, sum_mul, transpose_apply]
  --> ⊢ ∑ x, ∑ i, ∑ j, L i x * g i * (L j x * g j) = ∑ x, ∑ x_1, ∑ i, g x * (L x i * L x_1 i) * g x_1
  refine sum_comm.trans (sum_congr rfl fun i _ => sum_comm.trans ?_)
  --> i : Fin n;  x✝ : i ∈ univ
  --> ⊢ ∑ y, ∑ x, L i x * g i * (L y x * g y) = ∑ x, ∑ i_1, g i * (L i i_1 * L x i_1) * g x
  exact sum_congr rfl fun j _ => sum_congr rfl fun k _ => by ring

end

end PE.FockAux

end

section -- PE.Fock



/-! Jointly sub-Gaussian functions have square-summable moments. -/

namespace PE

open MeasureTheory Finset

variable {Ω : Type} [MeasurableSpace Ω] {ν : Measure Ω} {n : ℕ} {Y : ℕ → Ω → ℝ}

theorem JointSubG.fockBound [IsProbabilityMeasure ν] {K : ℝ} {S X L : ℕ → ℕ → ℝ} {θ : ℕ → ℝ}
    (h : JointSubG ν n Y K S) (hθ : ∀ k < n, 0 < θ k)
    (hsymm : ∀ i < n, ∀ j < n, X i j = X j i)
    (hX : PSD n fun i j => X i j - θ i * S i j * θ j)
    (hL : ∀ i < n, 0 < L i i) (htri : ∀ j < n, ∀ i < j, L i j = 0)
    (hdet : PSD n fun i j =>
      (if i = j then 1 else 0) - ∑ k ∈ range n, (X i k * X j k + L i k * L j k)) :
    FockBound ν n Y θ (Real.exp (2 * K) / ∏ k ∈ range n, L k k) := by
  let X' : Matrix (Fin n) (Fin n) ℝ := .of fun i j => X i j
  let L' : Matrix (Fin n) (Fin n) ℝ := .of fun i j => L i j
  have hl (l : Fin n → ℝ) := h.2 fun k => FockAux.ext0 l k * θ k
  --> hl : ∀ (l : Fin n → ℝ), Integrable (fun ω => Real.exp (∑ k ∈ range n, FockAux.ext0 l k * θ k * Y k ω)) ν ∧ ∫ (ω : Ω), Real.exp (∑ k ∈ range n, FockAux.ext0 l k * θ k * Y k ω) ∂ν ≤ Real.exp (K + (∑ i ∈ range n, ∑ j ∈ range n, FockAux.ext0 l i * θ i * S i j * (FockAux.ext0 l j * θ j)) / 2)
  simp only [sum_range, FockAux.ext0_val, mul_assoc] at hl
  --> hl : ∀ (l : Fin n → ℝ), Integrable (fun ω => Real.exp (∑ x, l x * (θ ↑x * Y (↑x) ω))) ν ∧ ∫ (ω : Ω), Real.exp (∑ x, l x * (θ ↑x * Y (↑x) ω)) ∂ν ≤ Real.exp (K + (∑ x, ∑ x_1, l x * (θ ↑x * (S ↑x ↑x_1 * (l x_1 * θ ↑x_1)))) / 2)
  have V : FockAux.VecSubG ν (fun ω (k : Fin n) => θ k * Y k ω) K X' := by
    refine ⟨measurable_pi_lambda _ fun k => (h.1 k k.2).const_mul _, fun l => (hl l).1,
      fun l => (hl l).2.trans ?_⟩
    --> l : Fin n → ℝ
    --> ⊢ Real.exp (K + (∑ x, ∑ x_1, l x * (θ ↑x * (S ↑x ↑x_1 * (l x_1 * θ ↑x_1)))) / 2) ≤ Real.exp (K + l ⬝ᵥ X'.mulVec l / 2)
    gcongr
    --> ⊢ ∑ x, ∑ x_1, l x * (θ ↑x * (S ↑x ↑x_1 * (l x_1 * θ ↑x_1))) ≤ l ⬝ᵥ X'.mulVec l
    simpa [sum_range, FockAux.ext0_val, mul_sub, sub_mul, mul_assoc, dotProduct, Matrix.mulVec, mul_sum, X',
      mul_comm (θ _) (l _)] using hX (FockAux.ext0 l)
  have hs : X'.transpose = X' := Matrix.ext fun i j => hsymm j j.2 i i.2
  have det : L'.transpose.det = ∏ k ∈ range n, L k k := by
    rw [prod_range]
    --> ⊢ L'.transpose.det = ∏ i, L ↑i ↑i
    exact Matrix.det_of_isUpperTriangular fun i j hij => htri i i.2 j hij
  have e (α : ℕ → ℕ) (ω) :
      ∏ k : Fin n, (θ k * Y k ω) ^ α k = (∏ k : Fin n, θ k ^ α k) * monom n Y α ω := by
    simp only [monom, prod_range, mul_pow, prod_mul_distrib]
  have p (α : ℕ → ℕ) : 0 < ∏ k : Fin n, θ k ^ α k := prod_pos fun k _ => pow_pos (hθ k k.2) _
  refine ⟨hθ, fun α => ?_, fun s α inj => ?_⟩
  --> α : ℕ → ℕ  ⊢ Integrable (monom n Y α) ν
  · simpa only [e, integrable_const_mul_iff (p α).ne'.isUnit] using V.integrable_monom (α ·)
  --> s : Finset ι✝;  α : ι✝ → ℕ → ℕ;  inj : ∀ i ∈ s, ∀ j ∈ s, (∀ k < n, α i k = α j k) → i = j
  --> ⊢ ∑ i ∈ s, (∫ (ω : Ω), monom n Y (α i) ω ∂ν) ^ 2 / fockWt n θ (α i) ≤ Real.exp (2 * K) / ∏ k ∈ range n, L k k
  have key := V.sum_term_le hs (L := L'.transpose) (det ▸ prod_pos fun k hk => hL k (mem_range.1 hk))
    (fun g => by
      --> g : Fin n → ℝ  ⊢ X'.mulVec g ⬝ᵥ X'.mulVec g + L'.transpose.mulVec g ⬝ᵥ L'.transpose.mulVec g ≤ g ⬝ᵥ g
      rw [← hs, FockAux.normSq_mulVec, FockAux.normSq_mulVec]
      --> ⊢ ∑ i, ∑ j, (g i * ∑ k, X' i k * X' j k) * g j + ∑ i, ∑ j, (g i * ∑ k, L' i k * L' j k) * g j ≤ g ⬝ᵥ g
      simpa [sum_range, FockAux.ext0_val, mul_sub, sub_mul, mul_add, add_mul, sum_add_distrib, Fin.val_inj,
        dotProduct, X', L'] using hdet (FockAux.ext0 g))
    (s.image fun i (k : Fin n) => α i k)
  --> key : ∑ α ∈ image (fun i k => α i ↑k) s, FockAux.term ν (fun ω k => θ ↑k * Y (↑k) ω) α ≤ Real.exp (2 * K) / L'.transpose.det
  rw [det, sum_image fun i hi j hj hij => inj i hi j hj fun k hk => congrFun hij ⟨k, hk⟩] at key
  --> key : (∑ x ∈ s, FockAux.term ν (fun ω k => θ ↑k * Y (↑k) ω) fun k => α x ↑k) ≤ Real.exp (2 * K) / ∏ k ∈ range n, L k k
  refine (sum_congr rfl fun i _ => ?_).trans_le key
  --> i : ι✝;  x✝ : i ∈ s  ⊢ … = FockAux.term ν (fun ω k => θ ↑k * Y (↑k) ω) fun k => α i ↑k
  simp only [FockAux.term, e, integral_const_mul, fockWt, prod_range, prod_div_distrib, pow_right_comm _ 2,
    prod_pow, div_div_eq_mul_div]
  --> ⊢ … * (∏ i_1, θ ↑i_1 ^ α i ↑i_1) ^ 2 / ∏ i_1, ↑(α i ↑i_1).factorial = ((∏ i_1, θ ↑i_1 ^ α i ↑i_1) * ∫ (ω : Ω), monom n Y (α i) ω ∂ν) ^ 2 / ∏ i_1, ↑(α i ↑i_1).factorial
  ring

end PE

end

section -- PE.FamJoint



/-! A finite family of linear functionals of a long chain is jointly sub-Gaussian. -/

namespace PE.Fam

open MeasureTheory Finset Filter

noncomputable section

/-- A symmetric matrix, read from a table of its lower triangle. -/
def lower (F : ℕ → ℕ → ℝ) (i j : ℕ) : ℝ := if min i j ≤ max i j then F (max i j) (min i j) else 0

theorem lower_eq {F : ℕ → ℕ → ℝ} (h : ∀ i j, F i j = F j i) : lower F = F := by
  ext i j
  --> i j : ℕ  ⊢ lower F i j = F i j
  rw [lower, if_pos min_le_max]
  --> ⊢ F (max i j) (min i j) = F i j
  obtain hij | hij := le_total i j
  --> hij : i ≤ j
  · rw [max_eq_right hij, min_eq_left hij, h]
  --> hij : j ≤ i
  · rw [max_eq_left hij, min_eq_right hij]

/-- The Gram matrix `W`, enlarged to absorb the mean at the price of a factor `exp (k1 + k2)`. -/
def proxy (k1 k2 : ℝ) (W : ℕ → ℕ → ℝ) (S : ℕ → ℝ) (i j : ℕ) : ℝ :=
  (1 + 0.937 ^ 2 / (2 * k1)) * W i j + 0.1121 ^ 2 / (2 * k2) * (S i * S j) +
    if i = j then 1 / 10 ^ 150 else 0

def gap (n : ℕ) (X L : ℕ → ℕ → ℝ) (i j : ℕ) : ℝ :=
  (if i = j then 1 else 0) - ∑ k ∈ range n, (X i k * X j k + L i k * L j k)

def GaugeOK (n : ℕ) (W L : ℕ → ℕ → ℝ) (S θ p : ℕ → ℝ) : Prop :=
  0 < p 0 ∧ 0 < p 1 ∧ (∀ k < n, 0 < θ k) ∧ (∀ k < n, 0 < L k k) ∧ (∀ j < n, ∀ i < j, L i j = 0) ∧
    PSD n (lower (gap n (lower fun i j => θ i * proxy (p 0) (p 1) W S i j * θ j) L))

def gamma (n : ℕ) (L : ℕ → ℕ → ℝ) (p : ℕ → ℝ) : ℝ :=
  Real.exp (2 * (p 0 + p 1 + 0.001)) / ∏ k ∈ range n, L k k

def comb (n : ℕ) (l : ℕ → ℝ) (u : ℕ → ℕ → ℝ) (i : ℕ) : ℝ := ∑ k ∈ range n, l k * u k i

def qform (n : ℕ) (W : ℕ → ℕ → ℝ) (l : ℕ → ℝ) : ℝ := ∑ i ∈ range n, ∑ j ∈ range n, l i * W i j * l j

variable {q S θ p : ℕ → ℝ} {u W L : ℕ → ℕ → ℝ} {μ κ k1 k2 : ℝ} {n : ℕ}

theorem lin_comb (l : ℕ → ℝ) {N : ℕ} (y : Fin N → ℝ) :
    lin (comb n l u) y = ∑ k ∈ range n, l k * lin (u k) y := by
  simp only [lin, comb, sum_mul, mul_sum, mul_assoc]
  --> ⊢ ∑ i, ∑ x ∈ range n, l x * (u x ↑i * y i) = ∑ k ∈ range n, ∑ i, l k * (u k ↑i * y i)
  exact sum_comm

theorem qform_proxy (l : ℕ → ℝ) : qform n (proxy k1 k2 W S) l =
    (1 + 0.937 ^ 2 / (2 * k1)) * qform n W l + 0.1121 ^ 2 / (2 * k2) * (∑ k ∈ range n, l k * S k) ^ 2 +
      1 / 10 ^ 150 * ∑ k ∈ range n, l k ^ 2 := by
  have h : ∑ k ∈ range n, l k ^ 2 = qform n (fun i j => if i = j then 1 else 0) l :=
    sum_congr rfl fun i hi => by simp [mem_range.1 hi, sq]
  rw [h, sq (∑ k ∈ range n, l k * S k), sum_mul_sum]
  --> ⊢ qform n (proxy k1 k2 W S) l = … + 0.1121 ^ 2 / (2 * k2) * ∑ i ∈ range n, ∑ j ∈ range n, l i * S i * (l j * S j) + 1 / 10 ^ 150 * qform n (fun i j => if i = j then 1 else 0) l
  simp only [qform, proxy, mul_sum, ← sum_add_distrib]
  --> ⊢ ∑ i ∈ range n, ∑ j ∈ range n, l i * ((1 + 0.937 ^ 2 / (2 * k1)) * W i j + 0.1121 ^ 2 / (2 * k2) * (S i * S j) + if i = j then 1 / 10 ^ 150 else 0) * l j = ∑ x ∈ range n, ∑ x_1 ∈ range n, ((1 + 0.937 ^ 2 / (2 * k1)) * (l x * W x x_1 * l x_1) + 0.1121 ^ 2 / (2 * k2) * (l x * S x * (l x_1 * S x_1)) + 1 / 10 ^ 150 * ((l x * if x = x_1 then 1 else 0) * l x_1))
  refine sum_congr rfl fun i _ => sum_congr rfl fun j _ => ?_
  --> i : ℕ;  x✝¹ : i ∈ range n;  j : ℕ;  x✝ : j ∈ range n
  --> ⊢ … = (1 + 0.937 ^ 2 / (2 * k1)) * (l i * W i j * l j) + 0.1121 ^ 2 / (2 * k2) * (l i * S i * (l j * S j)) + 1 / 10 ^ 150 * ((l i * if i = j then 1 else 0) * l j)
  split_ifs <;> ring

theorem young {k : ℝ} (hk : 0 < k) (a x : ℝ) : a * x ≤ k + a ^ 2 / (2 * k) * x ^ 2 / 2 := by
  field_simp
  --> ⊢ a * x * k * 2 ^ 2 ≤ k ^ 2 * 2 ^ 2 + a ^ 2 * x ^ 2
  linarith [sq_nonneg (a * x - 2 * k)]

/-- The partial sums converge, uniformly up to a tiny quadratic form. -/
theorem sum_comb_le (hS : ∀ k, HasSum (u k) (S k)) {δ ε : ℝ} (hδ : 0 < δ) (hε : 0 < ε) :
    ∀ᶠ N in atTop, ∀ l, |∑ i ∈ range N, comb n l u i| ≤
      |∑ k ∈ range n, l k * S k| + δ * ∑ k ∈ range n, l k ^ 2 + ε := by
  have h := tendsto_finsetSum (range n) fun k _ =>
    (((hS k).tendsto_sum_nat.sub_const (S k)).pow 2).div_const (4 * δ)
  --> h : Tendsto (fun b => ∑ c ∈ range n, (∑ i ∈ range b, u c i - S c) ^ 2 / (4 * δ)) atTop (nhds (∑ c ∈ range n, (S c - S c) ^ 2 / (4 * δ)))
  filter_upwards [h.eventually_lt_const (u := ε) (by simpa)] with N hN l
  --> N : ℕ;  hN : ∑ c ∈ range n, (∑ i ∈ range N, u c i - S c) ^ 2 / (4 * δ) < ε;  l : ℕ → ℝ
  have h1 : |∑ i ∈ range N, comb n l u i - ∑ k ∈ range n, l k * S k| ≤
      δ * ∑ k ∈ range n, l k ^ 2 + ∑ k ∈ range n, (∑ i ∈ range N, u k i - S k) ^ 2 / (4 * δ) := by
    simp only [comb]
    --> ⊢ |∑ i ∈ range N, ∑ k ∈ range n, l k * u k i - ∑ k ∈ range n, l k * S k| ≤ …
    rw [sum_comm, ← sum_sub_distrib, mul_sum, ← sum_add_distrib]
    --> ⊢ |∑ x ∈ range n, (∑ x_1 ∈ range N, l x * u x x_1 - l x * S x)| ≤ ∑ x ∈ range n, (δ * l x ^ 2 + (∑ i ∈ range N, u x i - S x) ^ 2 / (4 * δ))
    refine (abs_sum_le_sum_abs _ _).trans (sum_le_sum fun k _ => ?_)
    --> k : ℕ;  x✝ : k ∈ range n
    --> ⊢ |∑ x ∈ range N, l k * u k x - l k * S k| ≤ δ * l k ^ 2 + (∑ i ∈ range N, u k i - S k) ^ 2 / (4 * δ)
    rw [← mul_sum, ← mul_sub]
    --> ⊢ |l k * (∑ i ∈ range N, u k i - S k)| ≤ δ * l k ^ 2 + (∑ i ∈ range N, u k i - S k) ^ 2 / (4 * δ)
    generalize ∑ i ∈ range N, u k i - S k = e
    --> e : ℝ  ⊢ |l k * e| ≤ δ * l k ^ 2 + e ^ 2 / (4 * δ)
    rw [← sub_le_iff_le_add', le_div_iff₀ (by positivity), abs_mul, ← sq_abs e, ← sq_abs (l k)]
    --> ⊢ (|l k| * |e| - δ * |l k| ^ 2) * (4 * δ) ≤ |e| ^ 2
    linarith only [sq_nonneg (|e| - 2 * δ * |l k|)]
  linarith [(abs_sub_abs_le_abs_sub _ _).trans h1]

theorem jointSubG (hq : Coercive q) (hb : MeanBound q μ κ) (hS : ∀ k, HasSum (u k) (S k))
    (hW : ∀ l, NormSqLE q (comb n l u) (qform n W l)) (h1 : 0 < k1) (h2 : 0 < k2) :
    ∀ᶠ N in atTop,
      JointSubG (chain q μ κ N) n (fun k y => lin (u k) y) (k1 + k2 + 0.001) (proxy k1 k2 W S) := by
  filter_upwards [sum_comb_le (n := n) (δ := 1 / 10 ^ 150) (ε := 0.001) hS (by positivity)
    (by norm_num)] with N hN
  --> N : ℕ
  --> hN : ∀ (l : ℕ → ℝ), |∑ i ∈ range N, comb n l u i| ≤ |∑ k ∈ range n, l k * S k| + 1 / 10 ^ 150 * ∑ k ∈ range n, l k ^ 2 + 1e-3
  refine ⟨fun k _ => by unfold lin; fun_prop, fun l => ?_⟩
  --> l : ℕ → ℝ
  --> ⊢ Integrable (fun ω => Real.exp (∑ k ∈ range n, l k * (fun k y => lin (u k) y) k ω)) (chain q μ κ N) ∧ ∫ (ω : Fin N → ℝ), Real.exp (∑ k ∈ range n, l k * (fun k y => lin (u k) y) k ω) ∂chain q μ κ N ≤ Real.exp (k1 + k2 + 1e-3 + (∑ i ∈ range n, ∑ j ∈ range n, l i * proxy k1 k2 W S i j * l j) / 2)
  have h0 := Real.sq_sqrt (SetupAux.normSq_nonneg (hW l))
  --> h0 : √(qform n W l) ^ 2 = qform n W l
  simp only [← lin_comb]
  --> ⊢ Integrable (fun ω => Real.exp (lin (comb n l u) ω)) (chain q μ κ N) ∧ ∫ (ω : Fin N → ℝ), Real.exp (lin (comb n l u) ω) ∂chain q μ κ N ≤ …
  refine ⟨?_, (chain_mgf hq μ κ N _ _ (hW l N)).trans (Real.exp_le_exp.2 ?_)⟩
  --> ⊢ Integrable (fun ω => Real.exp (lin (comb n l u) ω)) (chain q μ κ N)
  · simpa only [one_mul] using
      ((chain_subG hq μ κ N (fun n y => (hW l n y).trans h0.ge) le_rfl).2 1).1
  --> ⊢ ∫ (y : Fin N → ℝ), lin (comb n l u) y ∂chain q μ κ N + qform n W l / 2 ≤ k1 + k2 + 1e-3 + …
  have h3 := young h1 0.937 √(qform n W l)
  --> h3 : 0.937 * √(qform n W l) ≤ k1 + 0.937 ^ 2 / (2 * k1) * √(qform n W l) ^ 2 / 2
  have h4 := young h2 0.1121 |∑ k ∈ range n, l k * S k|
  --> h4 : 0.1121 * |∑ k ∈ range n, l k * S k| ≤ k2 + 0.1121 ^ 2 / (2 * k2) * |∑ k ∈ range n, l k * S k| ^ 2 / 2
  have h5 : 0 ≤ ∑ k ∈ range n, l k ^ 2 := by positivity
  rw [h0] at h3
  --> h3 : 0.937 * √(qform n W l) ≤ k1 + 0.937 ^ 2 / (2 * k1) * qform n W l / 2
  rw [sq_abs] at h4
  --> h4 : 0.1121 * |∑ k ∈ range n, l k * S k| ≤ k2 + 0.1121 ^ 2 / (2 * k2) * (∑ k ∈ range n, l k * S k) ^ 2 / 2
  change _ ≤ _ + qform n (proxy k1 k2 W S) l / 2
  --> ⊢ … ≤ k1 + k2 + 1e-3 + qform n (proxy k1 k2 W S) l / 2
  rw [qform_proxy]
  --> ⊢ … ≤ k1 + k2 + 1e-3 + ((1 + 0.937 ^ 2 / (2 * k1)) * qform n W l + 0.1121 ^ 2 / (2 * k2) * (∑ k ∈ range n, l k * S k) ^ 2 + 1 / 10 ^ 150 * ∑ k ∈ range n, l k ^ 2) / 2
  linarith [hN l, le_of_abs_le (hb N _ _ (hW l))]

theorem fock (hq : Coercive q) (hb : MeanBound q μ κ) (hS : ∀ k, HasSum (u k) (S k))
    (h : GaugeOK n W L S θ p) (hsymm : ∀ i j, W i j = W j i)
    (hW : ∀ l, NormSqLE q (comb n l u) (qform n W l)) :
    ∀ᶠ N in atTop, FockBound (chain q μ κ N) n (fun k y => lin (u k) y) θ (gamma n L p) := by
  obtain ⟨h1, h2, hθ, hL, htri, h⟩ := h
  --> h1 : 0 < p 0;  h2 : 0 < p 1;  hθ : ∀ k < n, 0 < θ k;  hL : ∀ k < n, 0 < L k k
  --> htri : ∀ j < n, ∀ i < j, L i j = 0
  --> h : PSD n (lower (gap n (lower fun i j => θ i * proxy (p 0) (p 1) W S i j * θ j) L))
  have hX (i j) : θ i * proxy (p 0) (p 1) W S i j * θ j = θ j * proxy (p 0) (p 1) W S j i * θ i := by
    simp only [proxy, hsymm j i, eq_comm (a := j)]
    --> ⊢ θ i * ((1 + 0.937 ^ 2 / (2 * p 0)) * W i j + 0.1121 ^ 2 / (2 * p 1) * (S i * S j) + if i = j then 1 / 10 ^ 150 else 0) * θ j = θ j * ((1 + 0.937 ^ 2 / (2 * p 0)) * W i j + 0.1121 ^ 2 / (2 * p 1) * (S j * S i) + if i = j then 1 / 10 ^ 150 else 0) * θ i
    ring
  have hgap (X i j) : gap n X L i j = gap n X L j i := by
    simp only [gap, eq_comm (a := j), mul_comm]
  rw [lower_eq hX, lower_eq (hgap _)] at h
  --> h : PSD n (gap n (fun i j => θ i * proxy (p 0) (p 1) W S i j * θ j) L)
  filter_upwards [jointSubG hq hb hS hW h1 h2] with N hN
  --> N : ℕ
  --> hN : JointSubG (chain q μ κ N) n (fun k y => lin (u k) y) (p 0 + p 1 + 1e-3) (proxy (p 0) (p 1) W S)
  have := chain_prob hq μ κ N
  --> this : IsProbabilityMeasure (chain q μ κ N)
  exact hN.fockBound hθ (fun i _ j _ => hX i j) (fun x => by simp) hL htri h

end

end PE.Fam

end

section -- PE.Moment


/-! Moments of products of sub-Gaussian functions. -/

namespace PE

open MeasureTheory Finset

variable {Ω : Type} [MeasurableSpace Ω] {ν : Measure Ω} {δ : ℝ} {d e : ℕ} {f g : Ω → ℝ}

/-- A product of `d` functions, each with mean at most `δ` and deviation `1`. -/
inductive IsMon (ν : Measure Ω) (δ : ℝ) : ℕ → (Ω → ℝ) → Prop
  | one : IsMon ν δ 0 fun _ => 1
  | snoc {d : ℕ} {f g : Ω → ℝ} : IsMon ν δ d f → SubG ν g δ 1 → IsMon ν δ (d + 1) fun ω => f ω * g ω

/-- The best parameter for Chernoff's bound on the `d`-th moment. -/
noncomputable def momArg (δ : ℝ) (d : ℕ) : ℝ := (√(δ ^ 2 + 4 * d) - δ) / 2

noncomputable def mom (δ : ℝ) (d : ℕ) : ℝ :=
  if d = 0 then 1 else 2 * (d / momArg δ d) ^ d * Real.exp (momArg δ d * δ + momArg δ d ^ 2 / 2 - d)

theorem momArg_pos (δ : ℝ) (hd : d ≠ 0) : 0 < momArg δ d := by
  have : δ < √(δ ^ 2 + 4 * d) := Real.lt_sqrt_of_sq_lt (lt_add_of_pos_right _ (by positivity))
  unfold momArg
  --> ⊢ 0 < (√(δ ^ 2 + 4 * ↑d) - δ) / 2
  linarith

theorem MomentAux.pow_le_exp {u t : ℝ} (hu : 0 ≤ u) (ht : 0 < t) (d : ℕ) :
    u ^ d ≤ (d / t) ^ d * Real.exp (t * u - d) := by
  rcases eq_or_ne d 0 with rfl | hd
  --> ⊢ u ^ 0 ≤ (↑0 / t) ^ 0 * Real.exp (t * u - ↑0)
  · simpa using mul_nonneg ht.le hu
  --> hd : d ≠ 0
  calc u ^ d = (d / t * (t * u / d - 1 + 1)) ^ d := by congr 1; field_simp; /-> ⊢ u * t = u * t - ↑d + ↑d -/ ring
    _ ≤ (d / t * Real.exp (t * u / d - 1)) ^ d := by
      gcongr
      --> ⊢ 0 ≤ ↑d / t * (t * u / ↑d - 1 + 1)
      · rw [sub_add_cancel]; /-> ⊢ 0 ≤ ↑d / t * (t * u / ↑d) -/ positivity
      --> ⊢ t * u / ↑d - 1 + 1 ≤ Real.exp (t * u / ↑d - 1)
      · exact Real.add_one_le_exp _
    _ = _ := by rw [mul_pow, ← Real.exp_nat_mul]; congr 2; /-> ⊢ ↑d * (t * u / ↑d - 1) = t * u - ↑d -/ field_simp

/-- The inequality of the means. -/
theorem MomentAux.amgm (hd : d ≠ 0) (x : Fin d → ℝ) : |∏ i, x i| ≤ (∑ i, |x i| ^ d) / d := by
  have := Real.geom_mean_le_arith_mean_weighted univ (fun _ : Fin d => (d : ℝ)⁻¹) (fun i => |x i| ^ d)
    (by simp) (by simp [hd]) (by simp)
  --> this : ∏ i, (|x i| ^ d) ^ (↑d)⁻¹ ≤ ∑ i, (↑d)⁻¹ * |x i| ^ d
  simpa [Real.pow_rpow_inv_natCast (abs_nonneg _) hd, abs_prod, ← mul_sum, div_eq_inv_mul] using this

theorem SubG.integrable_pow {a v : ℝ} (h : SubG ν f a v) (d : ℕ) : Integrable (fun ω => f ω ^ d) ν :=
  ProbabilityTheory.integrable_pow_of_integrable_exp_mul one_ne_zero (h.2 1).1 (h.2 (-1)).1 d

theorem SubG.integrable_abs_pow {a v : ℝ} (h : SubG ν f a v) (d : ℕ) :
    Integrable (fun ω => |f ω| ^ d) ν := by
  simpa using (h.integrable_pow d).abs

/-- Chernoff's bound. -/
theorem SubG.integral_abs_pow_le (h : SubG ν f δ 1) {t : ℝ} (ht : 0 < t) (d : ℕ) :
    ∫ ω, |f ω| ^ d ∂ν ≤ 2 * (d / t) ^ d * Real.exp (t * δ + t ^ 2 / 2 - d) := by
  obtain ⟨i1, b1⟩ := h.2 t
  --> i1 : Integrable (fun ω => Real.exp (t * f ω)) ν
  --> b1 : ∫ (ω : Ω), Real.exp (t * f ω) ∂ν ≤ Real.exp (|t| * δ + t ^ 2 * 1 ^ 2 / 2)
  obtain ⟨i2, b2⟩ := h.2 (-t)
  --> i2 : Integrable (fun ω => Real.exp (-t * f ω)) ν
  --> b2 : ∫ (ω : Ω), Real.exp (-t * f ω) ∂ν ≤ Real.exp (|(-t)| * δ + (-t) ^ 2 * 1 ^ 2 / 2)
  simp only [abs_neg, abs_of_pos ht, one_pow, mul_one, neg_sq] at b1 b2
  --> b1 : ∫ (ω : Ω), Real.exp (t * f ω) ∂ν ≤ Real.exp (t * δ + t ^ 2 / 2)
  --> b2 : ∫ (ω : Ω), Real.exp (-t * f ω) ∂ν ≤ Real.exp (t * δ + t ^ 2 / 2)
  refine (integral_mono (h.integrable_abs_pow d)
    (((i1.fun_add i2).div_const (Real.exp d)).const_mul ((d / t) ^ d)) fun ω => ?_).trans ?_
  --> ω : Ω  ⊢ |f ω| ^ d ≤ (↑d / t) ^ d * ((Real.exp (t * f ω) + Real.exp (-t * f ω)) / Real.exp ↑d)
  · refine (MomentAux.pow_le_exp (abs_nonneg _) ht d).trans ?_
    --> ⊢ (↑d / t) ^ d * Real.exp (t * |f ω| - ↑d) ≤ …
    rw [Real.exp_sub]
    --> ⊢ (↑d / t) ^ d * (Real.exp (t * |f ω|) / Real.exp ↑d) ≤ …
    gcongr _ * (?_ / _)
    --> ⊢ Real.exp (t * |f ω|) ≤ Real.exp (t * f ω) + Real.exp (-t * f ω)
    rcases abs_choice (f ω) with e | e <;> simp [e, Real.exp_nonneg]
  --> ⊢ ∫ (x : Ω), (↑d / t) ^ d * ((Real.exp (t * f x) + Real.exp (-t * f x)) / Real.exp ↑d) ∂ν ≤ …
  · rw [integral_const_mul, integral_div, integral_add i1 i2, Real.exp_sub]
    --> ⊢ (↑d / t) ^ d * ((∫ (a : Ω), Real.exp (t * f a) ∂ν + ∫ (a : Ω), Real.exp (-t * f a) ∂ν) / Real.exp ↑d) ≤ 2 * (↑d / t) ^ d * (Real.exp (t * δ + t ^ 2 / 2) / Real.exp ↑d)
    grw [b1, b2]
    --> ⊢ (↑d / t) ^ d * ((Real.exp (t * δ + t ^ 2 / 2) + Real.exp (t * δ + t ^ 2 / 2)) / Real.exp ↑d) ≤ …
    exact le_of_eq (by ring)

theorem mom_nonneg (δ : ℝ) (d : ℕ) : 0 ≤ mom δ d := by
  unfold mom
  --> ⊢ 0 ≤ if d = 0 then 1 else 2 * (↑d / momArg δ d) ^ d * Real.exp (momArg δ d * δ + momArg δ d ^ 2 / 2 - ↑d)
  split_ifs with hd
  --> hd : d = 0  ⊢ 0 ≤ 1
  · exact zero_le_one
  --> hd : ¬d = 0  ⊢ 0 ≤ 2 * (↑d / momArg δ d) ^ d * Real.exp (momArg δ d * δ + momArg δ d ^ 2 / 2 - ↑d)
  · have := momArg_pos δ hd
    --> this : 0 < momArg δ d
    positivity

theorem SubG.div {a v r : ℝ} (h : SubG ν f a v) (hr : 0 < r) (ha : a ≤ δ * r) (hv : v ^ 2 ≤ r ^ 2) :
    SubG ν (fun ω => f ω / r) δ 1 := by
  refine ⟨h.1.div_const r, fun t => ?_⟩
  --> t : ℝ
  --> ⊢ Integrable (fun ω => Real.exp (t * (fun ω => f ω / r) ω)) ν ∧ ∫ (ω : Ω), Real.exp (t * (fun ω => f ω / r) ω) ∂ν ≤ Real.exp (|t| * δ + t ^ 2 * 1 ^ 2 / 2)
  simp only [show ∀ ω, t * (f ω / r) = t / r * f ω from fun _ => by ring]
  --> ⊢ Integrable (fun ω => Real.exp (t / r * f ω)) ν ∧ ∫ (ω : Ω), Real.exp (t / r * f ω) ∂ν ≤ …
  refine ⟨(h.2 _).1, (h.2 _).2.trans ?_⟩
  --> ⊢ Real.exp (|t / r| * a + (t / r) ^ 2 * v ^ 2 / 2) ≤ Real.exp (|t| * δ + t ^ 2 * 1 ^ 2 / 2)
  grw [ha, hv]
  --> ⊢ Real.exp (|t / r| * (δ * r) + (t / r) ^ 2 * r ^ 2 / 2) ≤ Real.exp (|t| * δ + t ^ 2 * 1 ^ 2 / 2)
  rw [abs_div, abs_of_pos hr]
  --> ⊢ Real.exp (|t| / r * (δ * r) + (t / r) ^ 2 * r ^ 2 / 2) ≤ Real.exp (|t| * δ + t ^ 2 * 1 ^ 2 / 2)
  exact le_of_eq (by congr 1; /-> ⊢ |t| / r * (δ * r) + (t / r) ^ 2 * r ^ 2 / 2 = |t| * δ + t ^ 2 * 1 ^ 2 / 2 -/ field_simp)

theorem SubG.isMon_pow (h : SubG ν g δ 1) (d : ℕ) : IsMon ν δ d fun ω => g ω ^ d := by
  induction d with
  --> ⊢ IsMon ν δ 0 fun ω => g ω ^ 0
  | zero => simpa using IsMon.one
  --> ih : IsMon ν δ d fun ω => g ω ^ d  ⊢ IsMon ν δ (d + 1) fun ω => g ω ^ (d + 1)
  | succ d ih => simpa [pow_succ] using ih.snoc h

theorem IsMon.mul (hf : IsMon ν δ d f) (hg : IsMon ν δ e g) :
    IsMon ν δ (d + e) fun ω => f ω * g ω := by
  induction hg with
  --> ⊢ IsMon ν δ (d + 0) fun ω => f ω * (fun x => 1) ω
  | one => simpa using hf
  --> a✝ : IsMon ν δ d✝ f✝;  h : SubG ν g✝ δ 1;  ih : IsMon ν δ (d + d✝) fun ω => f ω * f✝ ω
  --> ⊢ IsMon ν δ (d + (d✝ + 1)) fun ω => f ω * (fun ω => f✝ ω * g✝ ω) ω
  | snoc _ h ih => simpa [mul_assoc, add_assoc] using ih.snoc h

theorem IsMon.exists_prod (hf : IsMon ν δ d f) :
    ∃ G : Fin d → Ω → ℝ, (∀ i, SubG ν (G i) δ 1) ∧ f = fun ω => ∏ i, G i ω := by
  induction hf with
  --> ⊢ ∃ G, (∀ (i : Fin 0), SubG ν (G i) δ 1) ∧ (fun x => 1) = fun ω => ∏ i, G i ω
  | one => exact ⟨Fin.elim0, by simp, by simp⟩
  | @snoc d f g _ hg ih =>
    --> g : Ω → ℝ;  hg : SubG ν g δ 1;  ih : ∃ G, (∀ (i : Fin d), SubG ν (G i) δ 1) ∧ f = fun ω => ∏ i, G i ω
    --> ⊢ ∃ G, (∀ (i : Fin (d + 1)), SubG ν (G i) δ 1) ∧ (fun ω => f ω * g ω) = fun ω => ∏ i, G i ω
    obtain ⟨G, hG, rfl⟩ := ih
    --> G : Fin d → Ω → ℝ;  hG : ∀ (i : Fin d), SubG ν (G i) δ 1;  a✝ : IsMon ν δ d fun ω => ∏ i, G i ω
    --> ⊢ ∃ G_1, (∀ (i : Fin (d + 1)), SubG ν (G_1 i) δ 1) ∧ (fun ω => (fun ω => ∏ i, G i ω) ω * g ω) = fun ω => ∏ i, G_1 i ω
    exact ⟨Fin.cons g G, by simp [Fin.forall_fin_succ, hg, hG], by simp [Fin.prod_univ_succ, mul_comm]⟩

theorem IsMon.measurable (hf : IsMon ν δ d f) : Measurable f := by
  induction hf with
  --> ⊢ Measurable fun x => 1
  | one => exact measurable_const
  --> a✝ : IsMon ν δ d✝ f✝;  h : SubG ν g✝ δ 1;  ih : Measurable f✝  ⊢ Measurable fun ω => f✝ ω * g✝ ω
  | snoc _ h ih => exact ih.mul h.1

theorem IsMon.integrable [IsProbabilityMeasure ν] (hf : IsMon ν δ d f) : Integrable f ν := by
  obtain ⟨G, hG, rfl⟩ := hf.exists_prod
  --> G : Fin d → Ω → ℝ;  hG : ∀ (i : Fin d), SubG ν (G i) δ 1;  hf : IsMon ν δ d fun ω => ∏ i, G i ω
  --> ⊢ Integrable (fun ω => ∏ i, G i ω) ν
  rcases eq_or_ne d 0 with rfl | hd
  --> G : Fin 0 → Ω → ℝ;  hG : ∀ (i : Fin 0), SubG ν (G i) δ 1;  hf : IsMon ν δ 0 fun ω => ∏ i, G i ω
  · simp
  --> hd : d ≠ 0
  exact ((integrable_finsetSum univ fun i _ => (hG i).integrable_abs_pow d).div_const (d : ℝ)).mono'
    hf.measurable.aestronglyMeasurable (.of_forall fun ω => MomentAux.amgm hd _)

theorem IsMon.integral_abs_le_of_pos [IsProbabilityMeasure ν] (hf : IsMon ν δ d f) (hd : d ≠ 0) {t : ℝ}
    (ht : 0 < t) : ∫ ω, |f ω| ∂ν ≤ 2 * (d / t) ^ d * Real.exp (t * δ + t ^ 2 / 2 - d) := by
  obtain ⟨G, hG, rfl⟩ := hf.exists_prod
  --> G : Fin d → Ω → ℝ;  hG : ∀ (i : Fin d), SubG ν (G i) δ 1;  hf : IsMon ν δ d fun ω => ∏ i, G i ω
  --> ⊢ ∫ (ω : Ω), |(fun ω => ∏ i, G i ω) ω| ∂ν ≤ 2 * (↑d / t) ^ d * Real.exp (t * δ + t ^ 2 / 2 - ↑d)
  have hi (i) (_ : i ∈ univ) := (hG i).integrable_abs_pow d
  --> hi : ∀ i ∈ univ, Integrable (fun ω => |G i ω| ^ d) ν
  refine (integral_mono hf.integrable.abs ((integrable_finsetSum _ hi).div_const (d : ℝ))
    fun ω => MomentAux.amgm hd _).trans ?_
  --> ⊢ ∫ (x : Ω), (∑ i, |G i x| ^ d) / ↑d ∂ν ≤ 2 * (↑d / t) ^ d * Real.exp (t * δ + t ^ 2 / 2 - ↑d)
  rw [integral_div, integral_finsetSum _ hi, div_le_iff₀' (by positivity)]
  --> ⊢ ∑ i, ∫ (a : Ω), |G i a| ^ d ∂ν ≤ ↑d * (2 * (↑d / t) ^ d * Real.exp (t * δ + t ^ 2 / 2 - ↑d))
  exact (sum_le_sum fun i _ => (hG i).integral_abs_pow_le ht d).trans (by simp)

theorem IsMon.integral_abs_le [IsProbabilityMeasure ν] (hf : IsMon ν δ d f) :
    ∫ ω, |f ω| ∂ν ≤ mom δ d := by
  unfold mom
  --> ⊢ ∫ (ω : Ω), |f ω| ∂ν ≤ if d = 0 then 1 else 2 * (↑d / momArg δ d) ^ d * Real.exp (momArg δ d * δ + momArg δ d ^ 2 / 2 - ↑d)
  split_ifs with hd
  --> hd : d = 0  ⊢ ∫ (ω : Ω), |f ω| ∂ν ≤ 1
  · subst hd
    --> hf : IsMon ν δ 0 f
    cases hf
    --> ⊢ ∫ (ω : Ω), |(fun x => 1) ω| ∂ν ≤ 1
    simp
  --> hd : ¬d = 0
  --> ⊢ ∫ (ω : Ω), |f ω| ∂ν ≤ 2 * (↑d / momArg δ d) ^ d * Real.exp (momArg δ d * δ + momArg δ d ^ 2 / 2 - ↑d)
  · exact hf.integral_abs_le_of_pos hd (momArg_pos δ hd)

theorem IsMon.abs_integral_le [IsProbabilityMeasure ν] (hf : IsMon ν δ d f) :
    |∫ ω, f ω ∂ν| ≤ mom δ d :=
  abs_integral_le_integral_abs.trans hf.integral_abs_le

end PE

end

section -- PE.TaylorAux



/-! Estimates for `chain_taylor`. -/

namespace PE.TaylorAux

open MeasureTheory Finset

variable {Ω : Type} [MeasurableSpace Ω] {ν : Measure Ω} {δ δ' : ℝ} {D : ℕ} {f z : Ω → ℝ}

theorem pow_le_exp_half {u : ℝ} (hu : 0 ≤ u) (a : ℕ) : u ^ a ≤ (2 * a) ^ a * Real.exp (u / 2) := by
  refine (MomentAux.pow_le_exp hu one_half_pos a).trans ?_
  --> ⊢ (↑a / (1 / 2)) ^ a * Real.exp (1 / 2 * u - ↑a) ≤ (2 * ↑a) ^ a * Real.exp (u / 2)
  gcongr ?_ ^ a * Real.exp ?_ <;> linarith [a.cast_nonneg (α := ℝ)]

theorem exp_le_three_pow {x : ℝ} (k : ℕ) (h : x ≤ k) : Real.exp x ≤ 3 ^ k := by
  grw [h, ← Real.exp_one_pow, Real.exp_one_lt_three]

theorem integrable_site {q0 : ℝ} (h : 0 < q0) (κ : ℝ) (k : ℕ) :
    Integrable fun x : ℝ => x ^ k * Real.exp (-q0 * x ^ 2 / 2 - κ * x) := by
  refine (((integrable_exp_neg_mul_sq (b := q0 / 4) (by positivity)).const_mul
    (Real.exp ((|κ| + 1 / 2) ^ 2 / q0))).const_mul ((2 * k) ^ k)).mono'
    (Continuous.aestronglyMeasurable (by fun_prop)) (.of_forall fun x => ?_)
  --> x : ℝ  ⊢ ‖…‖ ≤ (2 * ↑k) ^ k * (Real.exp ((|κ| + 1 / 2) ^ 2 / q0) * Real.exp (-(q0 / 4) * x ^ 2))
  rw [Real.norm_eq_abs, abs_mul, abs_pow, Real.abs_exp]
  --> ⊢ |x| ^ k * Real.exp (-q0 * x ^ 2 / 2 - κ * x) ≤ …
  grw [pow_le_exp_half (abs_nonneg x) k]
  --> ⊢ (2 * ↑k) ^ k * Real.exp (|x| / 2) * Real.exp (-q0 * x ^ 2 / 2 - κ * x) ≤ …
  rw [mul_assoc, ← Real.exp_add, ← Real.exp_add]
  --> ⊢ (2 * ↑k) ^ k * Real.exp (|x| / 2 + (-q0 * x ^ 2 / 2 - κ * x)) ≤ (2 * ↑k) ^ k * Real.exp ((|κ| + 1 / 2) ^ 2 / q0 + -(q0 / 4) * x ^ 2)
  gcongr _ * Real.exp ?_
  --> ⊢ |x| / 2 + (-q0 * x ^ 2 / 2 - κ * x) ≤ (|κ| + 1 / 2) ^ 2 / q0 + -(q0 / 4) * x ^ 2
  have a1 : -(|κ| * |x|) ≤ κ * x := abs_mul κ x ▸ neg_abs_le _
  have a2 : (|κ| + 1 / 2) * |x| - q0 / 4 * |x| ^ 2 ≤ (|κ| + 1 / 2) ^ 2 / q0 := by
    rw [le_div_iff₀ h]
    --> ⊢ ((|κ| + 1 / 2) * |x| - q0 / 4 * |x| ^ 2) * q0 ≤ (|κ| + 1 / 2) ^ 2
    linarith [sq_nonneg (|κ| + 1 / 2 - q0 * |x| / 2)]
  rw [sq_abs] at a2
  --> a2 : (|κ| + 1 / 2) * |x| - q0 / 4 * x ^ 2 ≤ (|κ| + 1 / 2) ^ 2 / q0
  linarith

/-- Rankin's trick. -/
theorem exp_rankin (u : ℝ) (N i : ℕ) :
    |Real.exp u - ∑ j ∈ range (N - i), u ^ j / j.factorial| ≤
      (4 / 5) ^ N * (5 / 4) ^ i * Real.exp (5 / 4 * |u|) := by
  have s (u : ℝ) := (hasSum_nat_add_iff' (N - i)).2 (NormedSpace.expSeries_div_hasSum_exp u)
  --> s : ∀ (u : ℝ), HasSum (fun n => u ^ (n + (N - i)) / ↑(n + (N - i)).factorial) (NormedSpace.exp u - ∑ i ∈ range (N - i), u ^ i / ↑i.factorial)
  rw [← Real.exp_eq_exp_ℝ] at s
  --> s : ∀ (u : ℝ), HasSum … (Real.exp u - …)
  refine ((s u).norm_le_of_bounded ((s (5 / 4 * |u|)).mul_left ((4 / 5) ^ N * (5 / 4) ^ i))
    fun j => ?_).trans ?_
  --> j : ℕ
  --> ⊢ ‖u ^ (j + (N - i)) / ↑(j + (N - i)).factorial‖ ≤ (4 / 5) ^ N * (5 / 4) ^ i * ((5 / 4 * |u|) ^ (j + (N - i)) / ↑(j + (N - i)).factorial)
  · have : (1 : ℝ) ≤ (4 / 5) ^ N * (5 / 4) ^ (i + (j + (N - i))) := calc
      (1 : ℝ) = (4 / 5) ^ N * (5 / 4) ^ N := by rw [← mul_pow]; /-> ⊢ 1 = (4 / 5 * (5 / 4)) ^ N -/ norm_num
      _ ≤ _ := mul_le_mul_of_nonneg_left (pow_le_pow_right₀ (by norm_num) (by omega)) (by positivity)
    refine (le_mul_of_one_le_left (norm_nonneg _) this).trans (le_of_eq ?_)
    --> ⊢ (4 / 5) ^ N * (5 / 4) ^ (i + (j + (N - i))) * … = …
    rw [Real.norm_eq_abs, abs_div, abs_pow, Nat.abs_cast]
    --> ⊢ … * (|u| ^ (j + (N - i)) / ↑(j + (N - i)).factorial) = …
    ring
  --> ⊢ (4 / 5) ^ N * (5 / 4) ^ i * (Real.exp (5 / 4 * |u|) - ∑ i ∈ range (N - i), (5 / 4 * |u|) ^ i / ↑i.factorial) ≤ …
  · exact mul_le_mul_of_nonneg_left (sub_le_self _ (by positivity)) (by positivity)

theorem site_bound {q0 κ A B c : ℝ} (hq0 : 1.73 ≤ q0) (hκ : |κ| ≤ 0.36) (hA : |A| ≤ 0.18)
    (hB : |B| ≤ 1.25) (hc : |c| ≤ 0.635) (a : ℕ) (x z : ℝ) :
    (5 / 4 * |A * z| + |B * x|) ^ a * Real.exp (5 / 4 * |c * x * z|) *
        Real.exp (-q0 * x ^ 2 / 2 - κ * x) ≤
      3 ^ 9 * (2 * a) ^ a * Real.exp (z ^ 2 / 5) * Real.exp (-(1 / 100) * x ^ 2) := by
  grw [pow_le_exp_half (u := 5 / 4 * |A * z| + |B * x|) (by positivity) a, ← exp_le_three_pow 9 le_rfl]
  --> ⊢ (2 * ↑a) ^ a * Real.exp ((5 / 4 * |A * z| + |B * x|) / 2) * Real.exp (5 / 4 * |c * x * z|) * Real.exp (-q0 * x ^ 2 / 2 - κ * x) ≤ Real.exp ↑9 * (2 * ↑a) ^ a * Real.exp (z ^ 2 / 5) * Real.exp (-(1 / 100) * x ^ 2)
  rw [mul_comm (Real.exp _) (_ ^ a)]
  --> ⊢ … ≤ (2 * ↑a) ^ a * Real.exp ↑9 * Real.exp (z ^ 2 / 5) * Real.exp (-(1 / 100) * x ^ 2)
  simp only [mul_assoc, ← Real.exp_add, abs_mul]
  --> ⊢ (2 * ↑a) ^ a * Real.exp ((5 / 4 * (|A| * |z|) + |B| * |x|) / 2 + 5 / 4 * (|c| * (|x| * |z|)) + (-q0 * x ^ 2 / 2 - κ * x)) ≤ (2 * ↑a) ^ a * Real.exp (↑9 + z ^ 2 / 5 + -(1 / 100) * x ^ 2)
  gcongr _ * Real.exp ?_
  --> ⊢ … + (-q0 * x ^ 2 / 2 - κ * x) ≤ ↑9 + z ^ 2 / 5 + -(1 / 100) * x ^ 2
  grw [← neg_abs_le (κ * x), abs_mul, hA, hB, hc, hκ, ← hq0]
  --> ⊢ (5 / 4 * (0.18 * |z|) + 1.25 * |x|) / 2 + 5 / 4 * (0.635 * (|x| * |z|)) + (-1.73 * x ^ 2 / 2 - -(0.36 * |x|)) ≤ ↑9 + z ^ 2 / 5 + -(1 / 100) * x ^ 2
  rw [← sq_abs x, ← sq_abs z]
  --> ⊢ … + (-1.73 * |x| ^ 2 / 2 - -(0.36 * |x|)) ≤ ↑9 + |z| ^ 2 / 5 + -(1 / 100) * |x| ^ 2
  linarith [sq_nonneg (|z| - 1.984375 * |x| - 0.28125), sq_nonneg (|x| - 9), sq_nonneg (|x| - 8),
    sq_nonneg (|x| - 10)]

theorem subG_mono (h : SubG ν z δ 1) (hδ : δ ≤ δ') : SubG ν z δ' 1 := by
  simpa using h.div (δ := δ') one_pos (by simpa) le_rfl

theorem isMon_mono (h : IsMon ν δ D f) (hδ : δ ≤ δ') : IsMon ν δ' D f := by
  induction h with
  --> ⊢ IsMon ν δ' 0 fun x => 1
  | one => exact .one
  --> a✝ : IsMon ν δ d✝ f✝;  h : SubG ν g✝ δ 1;  ih : IsMon ν δ' d✝ f✝
  --> ⊢ IsMon ν δ' (d✝ + 1) fun ω => f✝ ω * g✝ ω
  | snoc _ h ih => exact ih.snoc (subG_mono h hδ)

theorem hubbard (z : ℝ) : ∫ t : ℝ, Real.exp (-(5 / 8) * t ^ 2) * Real.exp (t * z) =
    √(Real.pi / (5 / 8)) * Real.exp (z ^ 2 / 5) ^ 2 := by
  rw [← integral_add_right_eq_self _ (4 / 5 * z), ← integral_gaussian, ← integral_mul_const]
  --> ⊢ ∫ (x : ℝ), Real.exp (-(5 / 8) * (x + 4 / 5 * z) ^ 2) * Real.exp ((x + 4 / 5 * z) * z) ∂volume = ∫ (a : ℝ), Real.exp (-(5 / 8) * a ^ 2) * Real.exp (z ^ 2 / 5) ^ 2
  congr 1 with t
  --> t : ℝ
  --> ⊢ Real.exp (-(5 / 8) * (t + 4 / 5 * z) ^ 2) * Real.exp ((t + 4 / 5 * z) * z) = Real.exp (-(5 / 8) * t ^ 2) * Real.exp (z ^ 2 / 5) ^ 2
  simp only [sq, ← Real.exp_add]
  --> ⊢ Real.exp (-(5 / 8) * ((t + 4 / 5 * z) * (t + 4 / 5 * z)) + (t + 4 / 5 * z) * z) = Real.exp (-(5 / 8) * (t * t) + (z * z / 5 + z * z / 5))
  congr 1
  --> ⊢ … + (t + 4 / 5 * z) * z = -(5 / 8) * (t * t) + (z * z / 5 + z * z / 5)
  ring

theorem exp_sq [IsProbabilityMeasure ν] (hz : SubG ν z 1.5 1) :
    Integrable (fun ω => Real.exp (z ω ^ 2 / 5) ^ 2) ν ∧
      ∫ ω, Real.exp (z ω ^ 2 / 5) ^ 2 ∂ν ≤ 4 * 3 ^ 9 := by
  have := hz.1
  --> this : Measurable z
  have s0 : 0 < √(Real.pi / (5 / 8)) := by positivity
  let F (t : ℝ) (ω : Ω) := Real.exp (-(5 / 8) * t ^ 2) * Real.exp (t * z ω)
  have F0 (t ω) : 0 ≤ F t ω := by positivity
  have m : AEStronglyMeasurable (Function.uncurry F) (volume.prod ν) :=
    Measurable.aestronglyMeasurable (by fun_prop)
  have g := (integrable_exp_neg_mul_sq (b := 1 / 16) (by norm_num)).const_mul (3 ^ 9)
  --> g : Integrable (fun x => 3 ^ 9 * Real.exp (-(1 / 16) * x ^ 2)) volume
  have b (t : ℝ) : ‖∫ ω, F t ω ∂ν‖ ≤ 3 ^ 9 * Real.exp (-(1 / 16) * t ^ 2) := by
    rw [Real.norm_of_nonneg (integral_nonneg (F0 t)), integral_const_mul]
    --> ⊢ Real.exp (-(5 / 8) * t ^ 2) * ∫ (a : Ω), Real.exp (t * z a) ∂ν ≤ 3 ^ 9 * Real.exp (-(1 / 16) * t ^ 2)
    grw [(hz.2 t).2, ← exp_le_three_pow 9 le_rfl]
    --> ⊢ Real.exp (-(5 / 8) * t ^ 2) * Real.exp (|t| * 1.5 + t ^ 2 * 1 ^ 2 / 2) ≤ Real.exp ↑9 * Real.exp (-(1 / 16) * t ^ 2)
    rw [← Real.exp_add, ← Real.exp_add, Real.exp_le_exp, ← sq_abs t]
    --> ⊢ -(5 / 8) * |t| ^ 2 + (|t| * 1.5 + |t| ^ 2 * 1 ^ 2 / 2) ≤ ↑9 + -(1 / 16) * |t| ^ 2
    push_cast
    --> ⊢ -(5 / 8) * |t| ^ 2 + (|t| * 1.5 + |t| ^ 2 * 1 ^ 2 / 2) ≤ 9 + -(1 / 16) * |t| ^ 2
    linarith [sq_nonneg (|t| - 12)]
  have hi : Integrable (Function.uncurry F) (volume.prod ν) :=
    (integrable_prod_iff m).2 ⟨.of_forall fun t => (hz.2 t).1.const_mul (Real.exp (-(5 / 8) * t ^ 2)),
      g.mono' m.norm.integral_prod_right' (.of_forall fun t => by
        --> t : ℝ  ⊢ ‖∫ (y : Ω), ‖Function.uncurry F (t, y)‖ ∂ν‖ ≤ 3 ^ 9 * Real.exp (-(1 / 16) * t ^ 2)
        simpa only [Function.uncurry, Real.norm_of_nonneg (F0 _ _)] using b t)⟩
  have h1 := hi.integral_prod_right
  --> h1 : Integrable (fun y => ∫ (x : ℝ), Function.uncurry F (x, y)) ν
  have h2 := (Real.le_norm_self _).trans (norm_integral_le_of_norm_le g (.of_forall b))
  --> h2 : ∫ (x : ℝ), ∫ (ω : Ω), F x ω ∂ν ≤ ∫ (x : ℝ), 3 ^ 9 * Real.exp (-(1 / 16) * x ^ 2)
  rw [integral_integral_swap hi] at h2
  --> h2 : ∫ (y : Ω), ∫ (x : ℝ), F x y ∂ν ≤ ∫ (x : ℝ), 3 ^ 9 * Real.exp (-(1 / 16) * x ^ 2)
  simp only [Function.uncurry, F, hubbard, integral_const_mul, integral_gaussian] at h1 h2
  --> h1 : Integrable (fun y => √(Real.pi / (5 / 8)) * Real.exp (z y ^ 2 / 5) ^ 2) ν
  --> h2 : √(Real.pi / (5 / 8)) * ∫ (a : Ω), Real.exp (z a ^ 2 / 5) ^ 2 ∂ν ≤ 3 ^ 9 * √(Real.pi / (1 / 16))
  refine ⟨(integrable_const_mul_iff s0.ne'.isUnit _).1 h1, le_of_mul_le_mul_left (h2.trans ?_) s0⟩
  --> ⊢ 3 ^ 9 * √(Real.pi / (1 / 16)) ≤ √(Real.pi / (5 / 8)) * (4 * 3 ^ 9)
  have : √(Real.pi / (1 / 16)) ≤ 4 * √(Real.pi / (5 / 8)) := by
    rw [Real.sqrt_le_left (by positivity), mul_pow, Real.sq_sqrt (by positivity)]
    --> ⊢ Real.pi / (1 / 16) ≤ 4 ^ 2 * (Real.pi / (5 / 8))
    linarith [Real.pi_pos]
  linarith

theorem weighted [IsProbabilityMeasure ν] (hz : SubG ν z 1.5 1) (hf : IsMon ν 1.5 D f) :
    Integrable (fun ω => Real.exp (z ω ^ 2 / 5) * |f ω|) ν ∧
      ∫ ω, Real.exp (z ω ^ 2 / 5) * |f ω| ∂ν ≤ 40000 * (D : ℝ) ^ D := by
  have := hz.1
  --> this : Measurable z
  have := hf.measurable
  --> this : Measurable f
  obtain ⟨i1, b1⟩ := exp_sq hz
  --> i1 : Integrable (fun ω => Real.exp (z ω ^ 2 / 5) ^ 2) ν
  --> b1 : ∫ (ω : Ω), Real.exp (z ω ^ 2 / 5) ^ 2 ∂ν ≤ 4 * 3 ^ 9
  have i2 := (hf.mul hf).integrable.abs
  --> i2 : Integrable (fun a => |f a * f a|) ν
  have b2 : ∫ ω, |f ω * f ω| ∂ν ≤ 2 * ((D : ℝ) ^ D * D ^ D) * 3 ^ 5 := by
    rcases eq_or_ne D 0 with rfl | hD
    --> hf : IsMon ν 1.5 0 f  ⊢ ∫ (ω : Ω), |f ω * f ω| ∂ν ≤ 2 * (↑0 ^ 0 * ↑0 ^ 0) * 3 ^ 5
    · cases hf
      --> this : Measurable fun x => 1;  i2 : Integrable (fun a => |(fun x => 1) a * (fun x => 1) a|) ν
      --> ⊢ ∫ (ω : Ω), |(fun x => 1) ω * (fun x => 1) ω| ∂ν ≤ 2 * (↑0 ^ 0 * ↑0 ^ 0) * 3 ^ 5
      norm_num
    --> hD : D ≠ 0
    refine ((hf.mul hf).integral_abs_le_of_pos (by omega) two_pos).trans ?_
    --> ⊢ 2 * (↑(D + D) / 2) ^ (D + D) * Real.exp (2 * 1.5 + 2 ^ 2 / 2 - ↑(D + D)) ≤ 2 * (↑D ^ D * ↑D ^ D) * 3 ^ 5
    rw [Nat.cast_add, add_self_div_two, pow_add]
    --> ⊢ 2 * (↑D ^ D * ↑D ^ D) * Real.exp (2 * 1.5 + 2 ^ 2 / 2 - (↑D + ↑D)) ≤ 2 * (↑D ^ D * ↑D ^ D) * 3 ^ 5
    gcongr
    --> ⊢ Real.exp (2 * 1.5 + 2 ^ 2 / 2 - (↑D + ↑D)) ≤ 3 ^ 5
    exact exp_le_three_pow 5 (by push_cast; /-> ⊢ 2 * 1.5 + 2 ^ 2 / 2 - (↑D + ↑D) ≤ 5 -/ linarith [D.cast_nonneg (α := ℝ)])
  have M0 : 0 < (D : ℝ) ^ D := by exact_mod_cast Nat.pow_self_pos
  generalize (D : ℝ) ^ D = M at *
  --> M : ℝ;  b2 : ∫ (ω : Ω), |f ω * f ω| ∂ν ≤ 2 * (M * M) * 3 ^ 5;  M0 : 0 < M  ⊢ … ∧ … ≤ 40000 * M
  have b (ω) : Real.exp (z ω ^ 2 / 5) * |f ω| ≤
      (M ^ 2 * Real.exp (z ω ^ 2 / 5) ^ 2 + |f ω * f ω|) / (2 * M) := by
    rw [le_div_iff₀ (by positivity), abs_mul]
    --> ⊢ Real.exp (z ω ^ 2 / 5) * |f ω| * (2 * M) ≤ M ^ 2 * Real.exp (z ω ^ 2 / 5) ^ 2 + |f ω| * |f ω|
    linarith [sq_nonneg (M * Real.exp (z ω ^ 2 / 5) - |f ω|)]
  have i3 := ((i1.const_mul (M ^ 2)).fun_add i2).div_const (2 * M)
  --> i3 : Integrable (fun x => (M ^ 2 * Real.exp (z x ^ 2 / 5) ^ 2 + |f x * f x|) / (2 * M)) ν
  have i4 : Integrable (fun ω => Real.exp (z ω ^ 2 / 5) * |f ω|) ν :=
    i3.mono' (Measurable.aestronglyMeasurable (by fun_prop)) (.of_forall fun ω => by simpa using b ω)
  refine ⟨i4, (integral_mono i4 i3 b).trans ?_⟩
  --> ⊢ ∫ (x : Ω), (M ^ 2 * Real.exp (z x ^ 2 / 5) ^ 2 + |f x * f x|) / (2 * M) ∂ν ≤ 40000 * M
  rw [integral_div, integral_add (i1.const_mul _) i2, integral_const_mul, div_le_iff₀ (by positivity)]
  --> ⊢ M ^ 2 * ∫ (a : Ω), Real.exp (z a ^ 2 / 5) ^ 2 ∂ν + ∫ (a : Ω), |f a * f a| ∂ν ≤ 40000 * M * (2 * M)
  grw [b1, b2]
  --> ⊢ M ^ 2 * (4 * 3 ^ 9) + 2 * (M * M) * 3 ^ 5 ≤ 40000 * M * (2 * M)
  linarith [sq_nonneg M]

theorem integrable_chain_succ {q : ℕ → ℝ} (hq : Coercive q) {μ κ : ℝ} {n : ℕ}
    {F : (Fin (n + 1) → ℝ) → ℝ} {g : ℝ → ℝ} {h : (Fin n → ℝ) → ℝ} (hF : Measurable F)
    (hg : Integrable g) (hh : Integrable h (chain q μ κ n))
    (hb : ∀ x y, |F (Fin.cons x y) *
      Real.exp (-q 0 * x ^ 2 / 2 - κ * x - x * lin (fun k => q (k + 1)) y)| ≤ h y * g x) :
    Integrable F (chain q μ κ (n + 1)) := by
  have hm : Measurable (ham (n := n + 1) q κ) := by unfold ham toep; /-> ⊢ Measurable fun y => (-∑ i, ∑ j, y i * q ((↑i).dist ↑j) * y j) / 2 - κ * ∑ i, y i -/ fun_prop
  rw [Gibbs.chain_eq, Gibbs.gibbs_integrable_iff hq, ← Gibbs.ham_eq, IntegrableOn] at hh ⊢
  --> hh : Integrable (fun y => h y * Real.exp (ham q κ y)) (volume.restrict (orth μ n))
  --> ⊢ Integrable (fun y => F y * Real.exp (ham q κ y)) (volume.restrict (orth μ (n + 1)))
  rw [← (Gibbs.consEquiv_orth μ n).integrable_comp_emb (MeasurableEquiv.measurableEmbedding _)]
  --> ⊢ Integrable (… ∘ ⇑(Prekopa.consEquiv n)) ((volume.restrict (Set.Ioi (-μ))).prod (volume.restrict (orth μ n)))
  refine (hg.restrict.mul_prod hh).mono' (Measurable.aestronglyMeasurable (by fun_prop))
    (.of_forall fun p => ?_)
  --> p : ℝ × (Fin n → ℝ)  ⊢ ‖… p‖ ≤ g p.1 * (h p.2 * Real.exp (ham q κ p.2))
  rw [Function.comp, Prekopa.consEquiv_apply, Gibbs.ham_cons, Real.exp_add, ← mul_assoc, ← mul_assoc,
    Real.norm_eq_abs, abs_mul, Real.abs_exp, mul_comm (g _)]
  --> ⊢ |F (Fin.cons p.1 p.2) * Real.exp (-q 0 * p.1 ^ 2 / 2 - κ * p.1 - p.1 * lin (fun k => q (k + 1)) p.2)| * Real.exp (ham q κ p.2) ≤ h p.2 * g p.1 * Real.exp (ham q κ p.2)
  grw [hb]

end PE.TaylorAux

end

section -- PE.Taylor


/-! Integrating out the newest site, as a power series in the field. -/

namespace PE

open MeasureTheory Finset

noncomputable def siteMom (q0 μ κ : ℝ) (k : ℕ) : ℝ :=
  ∫ x in Set.Ioi (-μ), x ^ k * Real.exp (-q0 * x ^ 2 / 2 - κ * x)

theorem siteMom_zero {q0 : ℝ} (h : 0 < q0) (μ κ : ℝ) :
    siteMom q0 μ κ 0 = Real.exp (κ ^ 2 / (2 * q0)) * √(Real.pi / (2 * q0)) *
      (1 + 2 / √Real.pi * ∫ t in (0 : ℝ)..(q0 * μ - κ) / √(2 * q0), Real.exp (-t ^ 2)) := by
  obtain ⟨s, s0, rfl⟩ : ∃ s > 0, q0 = s ^ 2 / 2 :=
    ⟨√(2 * q0), by positivity, by rw [Real.sq_sqrt (by positivity)]; /-> ⊢ q0 = 2 * q0 / 2 -/ ring⟩
  have hc : Continuous fun t : ℝ => Real.exp (-t ^ 2) := by fun_prop
  have hd (x : ℝ) : HasDerivAt (fun x => Real.exp (κ ^ 2 / s ^ 2) * (2 / s) *
      ∫ t in (0 : ℝ)..s / 2 * x + κ / s, Real.exp (-t ^ 2))
      (x ^ 0 * Real.exp (-(s ^ 2 / 2) * x ^ 2 / 2 - κ * x)) x := by
    refine (((hc.integral_hasStrictDerivAt 0 _).hasDerivAt.comp x
      (((hasDerivAt_id' x).const_mul (s / 2)).add_const (κ / s))).const_mul _).congr_deriv ?_
    --> ⊢ Real.exp (κ ^ 2 / s ^ 2) * (2 / s) * (Real.exp (-(s / 2 * x + κ / s) ^ 2) * (s / 2 * 1)) = x ^ 0 * …
    rw [mul_mul_mul_comm, ← Real.exp_add, mul_comm]
    --> ⊢ 2 / s * (s / 2 * 1) * Real.exp (κ ^ 2 / s ^ 2 + -(s / 2 * x + κ / s) ^ 2) = …
    congr 1
    --> ⊢ 2 / s * (s / 2 * 1) = x ^ 0
    · field_simp
    --> ⊢ Real.exp (κ ^ 2 / s ^ 2 + -(s / 2 * x + κ / s) ^ 2) = Real.exp (-(s ^ 2 / 2) * x ^ 2 / 2 - κ * x)
    · congr 1
      --> ⊢ κ ^ 2 / s ^ 2 + -(s / 2 * x + κ / s) ^ 2 = -(s ^ 2 / 2) * x ^ 2 / 2 - κ * x
      field_simp
      --> ⊢ κ ^ 2 * 2 ^ 2 + -(s ^ 2 * x + κ * 2) ^ 2 = s ^ 2 * x * (-(s ^ 2 * x) - κ * 2 ^ 2)
      ring
  have lim := intervalIntegral_tendsto_integral_Ioi 0 (integrable_exp_neg_mul_sq one_pos).integrableOn
    (Filter.tendsto_atTop_add_const_right _ (κ / s) (Filter.tendsto_id.const_mul_atTop (half_pos s0)))
  --> lim : Filter.Tendsto (fun i => ∫ (x : ℝ) in 0..s / 2 * id i + κ / s, Real.exp (-1 * x ^ 2)) Filter.atTop (nhds (∫ (x : ℝ) in Set.Ioi 0, Real.exp (-1 * x ^ 2) ∂volume))
  rw [integral_gaussian_Ioi] at lim
  --> lim : Filter.Tendsto … Filter.atTop (nhds (√(Real.pi / 1) / 2))
  simp only [neg_mul, one_mul, div_one, id] at lim
  --> lim : Filter.Tendsto (fun i => ∫ (x : ℝ) in 0..s / 2 * i + κ / s, Real.exp (-x ^ 2)) Filter.atTop (nhds (√Real.pi / 2))
  have odd (u : ℝ) : ∫ t in (0 : ℝ)..-u, Real.exp (-t ^ 2) = -∫ t in (0 : ℝ)..u, Real.exp (-t ^ 2) := by
    rw [← intervalIntegral.integral_symm]
    --> ⊢ ∫ (t : ℝ) in 0..-u, Real.exp (-t ^ 2) = ∫ (x : ℝ) in u..0, Real.exp (-x ^ 2)
    have := intervalIntegral.integral_comp_neg (a := u) (b := 0) fun t => Real.exp (-t ^ 2)
    --> this : ∫ (x : ℝ) in u..0, Real.exp (-(-x) ^ 2) = ∫ (x : ℝ) in -0..-u, Real.exp (-x ^ 2)
    simpa only [neg_sq, neg_zero] using this.symm
  rw [siteMom, integral_Ioi_of_hasDerivAt_of_tendsto' (fun x _ => hd x)
    (TaylorAux.integrable_site h κ 0).integrableOn (lim.const_mul _),
    mul_div_cancel₀ _ two_ne_zero, Real.sqrt_div Real.pi_nonneg, Real.sqrt_sq s0.le,
    show s / 2 * -μ + κ / s = -((s ^ 2 / 2 * μ - κ) / s) by field_simp; ring, odd]
  generalize ∫ t in (0 : ℝ)..(s ^ 2 / 2 * μ - κ) / s, Real.exp (-t ^ 2) = I
  --> I : ℝ  ⊢ … - Real.exp (κ ^ 2 / s ^ 2) * (2 / s) * -I = … * (1 + 2 / √Real.pi * I)
  field_simp
  --> ⊢ √Real.pi - -(2 * I) = √Real.pi + 2 * I
  ring

theorem siteMom_succ {q0 : ℝ} (h : 0 < q0) (μ κ : ℝ) (k : ℕ) :
    siteMom q0 μ κ (k + 1) = (k * siteMom q0 μ κ (k - 1)
      + (-μ) ^ k * Real.exp (κ * μ - q0 * μ ^ 2 / 2) - κ * siteMom q0 μ κ k) / q0 := by
  have i0 (k : ℕ) := (TaylorAux.integrable_site h κ k).restrict (s := Set.Ioi (-μ))
  --> i0 : ∀ (k : ℕ), Integrable (fun x => x ^ k * Real.exp (-q0 * x ^ 2 / 2 - κ * x)) (volume.restrict (Set.Ioi (-μ)))
  have hd (x : ℝ) : HasDerivAt (fun x => x ^ k * Real.exp (-q0 * x ^ 2 / 2 - κ * x))
      (k * (x ^ (k - 1) * Real.exp (-q0 * x ^ 2 / 2 - κ * x))
        + -κ * (x ^ k * Real.exp (-q0 * x ^ 2 / 2 - κ * x))
        + -q0 * (x ^ (k + 1) * Real.exp (-q0 * x ^ 2 / 2 - κ * x))) x := by
    refine ((hasDerivAt_pow k x).fun_mul ((((hasDerivAt_pow 2 x).const_mul (-q0)).div_const 2).fun_sub
      ((hasDerivAt_id' x).const_mul κ)).exp).congr_deriv ?_
    --> ⊢ ↑k * x ^ (k - 1) * Real.exp (-q0 * x ^ 2 / 2 - κ * x) + x ^ k * (Real.exp (-q0 * x ^ 2 / 2 - κ * x) * (-q0 * (↑2 * x ^ (2 - 1)) / 2 - κ * 1)) = … + …
    push_cast
    --> ⊢ … + x ^ k * (Real.exp (-q0 * x ^ 2 / 2 - κ * x) * (-q0 * (2 * x ^ 1) / 2 - κ * 1)) = …
    ring
  have i1 := ((i0 (k - 1)).const_mul k).fun_add ((i0 k).const_mul (-κ))
  --> i1 : Integrable (fun i => ↑k * (i ^ (k - 1) * Real.exp (-q0 * i ^ 2 / 2 - κ * i)) + -κ * (i ^ k * Real.exp (-q0 * i ^ 2 / 2 - κ * i))) (volume.restrict (Set.Ioi (-μ)))
  have i2 := i1.fun_add ((i0 (k + 1)).const_mul (-q0))
  --> i2 : Integrable (fun i => ↑k * (i ^ (k - 1) * Real.exp (-q0 * i ^ 2 / 2 - κ * i)) + -κ * (i ^ k * Real.exp (-q0 * i ^ 2 / 2 - κ * i)) + -q0 * (i ^ (k + 1) * Real.exp (-q0 * i ^ 2 / 2 - κ * i))) (volume.restrict (Set.Ioi (-μ)))
  have key := integral_Ioi_of_hasDerivAt_of_tendsto' (fun x _ => hd x) i2
    (tendsto_zero_of_hasDerivAt_of_integrableOn_Ioi (fun x _ => hd x) i2 (i0 k))
  --> key : ∫ (x : ℝ) in Set.Ioi (-μ), ↑k * (x ^ (k - 1) * Real.exp (-q0 * x ^ 2 / 2 - κ * x)) + -κ * (x ^ k * Real.exp (-q0 * x ^ 2 / 2 - κ * x)) + -q0 * (x ^ (k + 1) * Real.exp (-q0 * x ^ 2 / 2 - κ * x)) = 0 - (-μ) ^ k * Real.exp (-q0 * (-μ) ^ 2 / 2 - κ * -μ)
  rw [integral_add i1 ((i0 _).const_mul _), integral_add ((i0 _).const_mul _) ((i0 _).const_mul _),
    show -q0 * (-μ) ^ 2 / 2 - κ * -μ = κ * μ - q0 * μ ^ 2 / 2 by ring] at key
  --> key : ((∫ (a : ℝ) in Set.Ioi (-μ), ↑k * (a ^ (k - 1) * Real.exp (-q0 * a ^ 2 / 2 - κ * a))) + ∫ (a : ℝ) in Set.Ioi (-μ), -κ * (a ^ k * Real.exp (-q0 * a ^ 2 / 2 - κ * a))) + ∫ (a : ℝ) in Set.Ioi (-μ), -q0 * (a ^ (k + 1) * Real.exp (-q0 * a ^ 2 / 2 - κ * a)) = 0 - (-μ) ^ k * Real.exp (κ * μ - q0 * μ ^ 2 / 2)
  simp only [integral_const_mul] at key
  --> key : ((↑k * ∫ (a : ℝ) in Set.Ioi (-μ), a ^ (k - 1) * Real.exp (-q0 * a ^ 2 / 2 - κ * a)) + -κ * ∫ (a : ℝ) in Set.Ioi (-μ), a ^ k * Real.exp (-q0 * a ^ 2 / 2 - κ * a)) + -q0 * ∫ (a : ℝ) in Set.Ioi (-μ), a ^ (k + 1) * Real.exp (-q0 * a ^ 2 / 2 - κ * a) = …
  simp only [eq_div_iff h.ne', siteMom]
  --> ⊢ (∫ (x : ℝ) in Set.Ioi (-μ), x ^ (k + 1) * Real.exp (-q0 * x ^ 2 / 2 - κ * x)) * q0 = (↑k * ∫ (x : ℝ) in Set.Ioi (-μ), x ^ (k - 1) * Real.exp (-q0 * x ^ 2 / 2 - κ * x)) + … - κ * ∫ (x : ℝ) in Set.Ioi (-μ), x ^ k * Real.exp (-q0 * x ^ 2 / 2 - κ * x)
  linarith

/-- The coefficient of `z ^ b` in `∫ (B * x + A * z) ^ a * exp (c * x * z)`, for a measure with
moments `nu`. -/
noncomputable def siteKer (nu : ℕ → ℝ) (A B c : ℝ) (a b : ℕ) : ℝ :=
  ∑ i ∈ range (min a b + 1),
    (a.choose i * A ^ i * B ^ (a - i)) * (c ^ (b - i) / (b - i).factorial) * nu (a - i + (b - i))

noncomputable def taylorRem (Nb d : ℕ) : ℝ := 10 ^ 12 * (4 / 5) ^ Nb * (2 * d + 2) ^ d

theorem TaylorAux.siteKer_sum (A B c x z : ℝ) (a N : ℕ) :
    ∑ b ∈ range N, siteKer (x ^ ·) A B c a b * z ^ b = ∑ i ∈ range (a + 1),
      (A * z) ^ i * (B * x) ^ (a - i) * a.choose i *
        ∑ j ∈ range (N - i), (c * x * z) ^ j / j.factorial := by
  simp only [siteKer, sum_mul, mul_sum, sum_sigma']
  --> ⊢ ∑ x_1 ∈ (range N).sigma fun a_1 => range (min a a_1 + 1), ↑(a.choose x_1.snd) * A ^ x_1.snd * B ^ (a - x_1.snd) * (c ^ (x_1.fst - x_1.snd) / ↑(x_1.fst - x_1.snd).factorial) * x ^ (a - x_1.snd + (x_1.fst - x_1.snd)) * z ^ x_1.fst = ∑ x_1 ∈ (range (a + 1)).sigma fun a => range (N - a), (A * z) ^ x_1.fst * (B * x) ^ (a - x_1.fst) * ↑(a.choose x_1.fst) * ((c * x * z) ^ x_1.snd / ↑x_1.snd.factorial)
  symm
  --> ⊢ … = ∑ x_1 ∈ (range N).sigma fun a_1 => range (min a a_1 + 1), ↑(a.choose x_1.snd) * A ^ x_1.snd * B ^ (a - x_1.snd) * (c ^ (x_1.fst - x_1.snd) / ↑(x_1.fst - x_1.snd).factorial) * x ^ (a - x_1.snd + (x_1.fst - x_1.snd)) * z ^ x_1.fst
  refine sum_nbij' (fun p => ⟨p.1 + p.2, p.1⟩) (fun p => ⟨p.2, p.1 - p.2⟩) ?_ ?_ ?_ ?_ ?_
  --> ⊢ ∀ a_1 ∈ …, ⟨a_1.fst + a_1.snd, a_1.fst⟩ ∈ (range N).sigma fun a_3 => range (min a a_3 + 1)
  iterate 4 (rintro ⟨i, j⟩; simp <;> omega)
  rintro ⟨i, j⟩ -
  --> i j : ℕ  ⊢ (long)
  simp only [Nat.add_sub_cancel_left]
  --> ⊢ (A * z) ^ i * (B * x) ^ (a - i) * ↑(a.choose i) * ((c * x * z) ^ j / ↑j.factorial) = ↑(a.choose i) * A ^ i * B ^ (a - i) * (c ^ j / ↑j.factorial) * x ^ (a - i + j) * z ^ (i + j)
  ring

theorem TaylorAux.rankin (A B c x z : ℝ) (a N : ℕ) :
    |(B * x + A * z) ^ a * Real.exp (c * x * z) - ∑ b ∈ range N, siteKer (x ^ ·) A B c a b * z ^ b| ≤
      (4 / 5) ^ N * ((5 / 4 * |A * z| + |B * x|) ^ a * Real.exp (5 / 4 * |c * x * z|)) := by
  rw [siteKer_sum, add_comm (B * x), add_pow, add_pow, sum_mul, sum_mul, mul_sum, ← sum_sub_distrib]
  --> ⊢ |∑ x_1 ∈ range (a + 1), ((A * z) ^ x_1 * (B * x) ^ (a - x_1) * ↑(a.choose x_1) * Real.exp (c * x * z) - (A * z) ^ x_1 * (B * x) ^ (a - x_1) * ↑(a.choose x_1) * ∑ j ∈ range (N - x_1), (c * x * z) ^ j / ↑j.factorial)| ≤ ∑ i ∈ range (a + 1), (4 / 5) ^ N * ((5 / 4 * |A * z|) ^ i * |B * x| ^ (a - i) * ↑(a.choose i) * Real.exp (5 / 4 * |c * x * z|))
  refine (abs_sum_le_sum_abs _ _).trans (sum_le_sum fun i _ => ?_)
  --> i : ℕ;  x✝ : i ∈ range (a + 1)
  --> ⊢ |(A * z) ^ i * (B * x) ^ (a - i) * ↑(a.choose i) * Real.exp (c * x * z) - (A * z) ^ i * (B * x) ^ (a - i) * ↑(a.choose i) * ∑ j ∈ range (N - i), (c * x * z) ^ j / ↑j.factorial| ≤ …
  rw [← mul_sub, abs_mul]
  --> ⊢ |…| * |Real.exp (c * x * z) - …| ≤ …
  grw [exp_rankin]
  --> ⊢ … * ((4 / 5) ^ N * (5 / 4) ^ i * Real.exp (5 / 4 * |c * x * z|)) ≤ …
  simp only [abs_mul, abs_pow, Nat.abs_cast]
  --> ⊢ (|A| * |z|) ^ i * (|B| * |x|) ^ (a - i) * ↑(a.choose i) * ((4 / 5) ^ N * (5 / 4) ^ i * Real.exp (5 / 4 * (|c| * |x| * |z|))) ≤ (4 / 5) ^ N * ((5 / 4 * (|A| * |z|)) ^ i * (|B| * |x|) ^ (a - i) * ↑(a.choose i) * Real.exp (5 / 4 * (|c| * |x| * |z|)))
  exact le_of_eq (by ring)

theorem TaylorAux.pointwise {q0 κ A B c : ℝ} (hq0 : 1.73 ≤ q0) (hκ : |κ| ≤ 0.36) (hA : |A| ≤ 0.18)
    (hB : |B| ≤ 1.25) (hc : |c| ≤ 0.635) (a N : ℕ) (x z : ℝ) :
    |(B * x + A * z) ^ a * Real.exp (-q0 * x ^ 2 / 2 - κ * x - x * -(c * z)) - ∑ b ∈ range N,
        siteKer (fun k => x ^ k * Real.exp (-q0 * x ^ 2 / 2 - κ * x)) A B c a b * z ^ b| ≤
      (4 / 5) ^ N * (3 ^ 9 * (2 * a) ^ a * Real.exp (z ^ 2 / 5) * Real.exp (-(1 / 100) * x ^ 2)) := by
  grw [← site_bound hq0 hκ hA hB hc, ← mul_assoc, ← rankin]
  --> ⊢ … ≤ |(B * x + A * z) ^ a * Real.exp (c * x * z) - ∑ b ∈ range N, siteKer (fun x_1 => x ^ x_1) A B c a b * z ^ b| * Real.exp (-q0 * x ^ 2 / 2 - κ * x)
  conv_rhs => rw [← Real.abs_exp (_ - _), ← abs_mul, sub_mul, mul_assoc, ← Real.exp_add, sum_mul]
  --> ⊢ … ≤ |(B * x + A * z) ^ a * Real.exp (c * x * z + (-q0 * x ^ 2 / 2 - κ * x)) - ∑ i ∈ range N, siteKer (fun x_1 => x ^ x_1) A B c a i * z ^ i * Real.exp (-q0 * x ^ 2 / 2 - κ * x)|
  refine le_of_eq ?_
  --> ⊢ |(B * x + A * z) ^ a * Real.exp (-q0 * x ^ 2 / 2 - κ * x - x * -(c * z)) - ∑ b ∈ range N, siteKer (fun k => x ^ k * Real.exp (-q0 * x ^ 2 / 2 - κ * x)) A B c a b * z ^ b| = |(B * x + A * z) ^ a * Real.exp (c * x * z + (-q0 * x ^ 2 / 2 - κ * x)) - ∑ i ∈ range N, siteKer (fun x_1 => x ^ x_1) A B c a i * z ^ i * Real.exp (-q0 * x ^ 2 / 2 - κ * x)|
  congr 2
  --> ⊢ (B * x + A * z) ^ a * Real.exp (-q0 * x ^ 2 / 2 - κ * x - x * -(c * z)) = (B * x + A * z) ^ a * Real.exp (c * x * z + (-q0 * x ^ 2 / 2 - κ * x))
  · congr 2
    --> ⊢ -q0 * x ^ 2 / 2 - κ * x - x * -(c * z) = c * x * z + (-q0 * x ^ 2 / 2 - κ * x)
    ring
  --> ⊢ ∑ b ∈ range N, siteKer (fun k => x ^ k * Real.exp (-q0 * x ^ 2 / 2 - κ * x)) A B c a b * z ^ b = ∑ i ∈ range N, siteKer (fun x_1 => x ^ x_1) A B c a i * z ^ i * Real.exp (-q0 * x ^ 2 / 2 - κ * x)
  · simp only [siteKer, sum_mul]
    --> ⊢ ∑ x_1 ∈ range N, ∑ i ∈ range (min a x_1 + 1), ↑(a.choose i) * A ^ i * B ^ (a - i) * (c ^ (x_1 - i) / ↑(x_1 - i).factorial) * (x ^ (a - i + (x_1 - i)) * Real.exp (-q0 * x ^ 2 / 2 - κ * x)) * z ^ x_1 = ∑ x_1 ∈ range N, ∑ i ∈ range (min a x_1 + 1), ↑(a.choose i) * A ^ i * B ^ (a - i) * (c ^ (x_1 - i) / ↑(x_1 - i).factorial) * x ^ (a - i + (x_1 - i)) * z ^ x_1 * Real.exp (-q0 * x ^ 2 / 2 - κ * x)
    exact sum_congr rfl fun b _ => sum_congr rfl fun i _ => by ring

theorem TaylorAux.site_taylor {q0 κ A B c : ℝ} (hq0 : 1.73 ≤ q0) (hκ : |κ| ≤ 0.36) (hA : |A| ≤ 0.18)
    (hB : |B| ≤ 1.25) (hc : |c| ≤ 0.635) (a N : ℕ) (μ z : ℝ) :
    |(∫ x in Set.Ioi (-μ), (B * x + A * z) ^ a * Real.exp (-q0 * x ^ 2 / 2 - κ * x - x * -(c * z)))
        - ∑ b ∈ range N, siteKer (siteMom q0 μ κ) A B c a b * z ^ b| ≤
      (4 / 5) ^ N * (3 ^ 9 * (2 * a) ^ a * Real.exp (z ^ 2 / 5) * 20) := by
  have i0 (k : ℕ) := (integrable_site (q0 := q0) (by linarith) κ k).restrict (s := Set.Ioi (-μ))
  --> i0 : ∀ (k : ℕ), Integrable (fun x => x ^ k * Real.exp (-q0 * x ^ 2 / 2 - κ * x)) (volume.restrict (Set.Ioi (-μ)))
  have g := integrable_exp_neg_mul_sq (b := 1 / 100) (by norm_num)
  --> g : Integrable (fun x => Real.exp (-(1 / 100) * x ^ 2)) volume
  have g' (N : ℕ) := ((g.const_mul (3 ^ 9 * (2 * a) ^ a * Real.exp (z ^ 2 / 5))).const_mul
    ((4 / 5) ^ N)).restrict (s := Set.Ioi (-μ))
  --> g' : ∀ (N : ℕ), Integrable (fun x => (4 / 5) ^ N * (3 ^ 9 * (2 * ↑a) ^ a * Real.exp (z ^ 2 / 5) * Real.exp (-(1 / 100) * x ^ 2))) (volume.restrict (Set.Ioi (-μ)))
  have e (b : ℕ) : siteKer (siteMom q0 μ κ) A B c a b * z ^ b = ∫ x in Set.Ioi (-μ),
      siteKer (fun k => x ^ k * Real.exp (-q0 * x ^ 2 / 2 - κ * x)) A B c a b * z ^ b := by
    simp only [integral_mul_const, siteKer]
    --> ⊢ (∑ i ∈ range (min a b + 1), ↑(a.choose i) * A ^ i * B ^ (a - i) * (c ^ (b - i) / ↑(b - i).factorial) * siteMom q0 μ κ (a - i + (b - i))) * z ^ b = (∫ (a_1 : ℝ) in Set.Ioi (-μ), ∑ x ∈ range (min a b + 1), ↑(a.choose x) * A ^ x * B ^ (a - x) * (c ^ (b - x) / ↑(b - x).factorial) * (a_1 ^ (a - x + (b - x)) * Real.exp (-q0 * a_1 ^ 2 / 2 - κ * a_1))) * z ^ b
    rw [integral_finsetSum _ fun i _ => (i0 _).const_mul _]
    --> ⊢ … = (∑ i ∈ range (min a b + 1), ∫ (a_1 : ℝ) in Set.Ioi (-μ), ↑(a.choose i) * A ^ i * B ^ (a - i) * (c ^ (b - i) / ↑(b - i).factorial) * (a_1 ^ (a - i + (b - i)) * …)) * z ^ b
    simp only [integral_const_mul, siteMom]
  have i1 (b) (_ : b ∈ range N) : Integrable (fun x =>
      siteKer (fun k => x ^ k * Real.exp (-q0 * x ^ 2 / 2 - κ * x)) A B c a b * z ^ b)
      (volume.restrict (Set.Ioi (-μ))) :=
    (integrable_finsetSum _ fun i _ => (i0 _).const_mul _).mul_const _
  simp only [e]
  --> ⊢ |… - ∑ x ∈ range N, ∫ (x_1 : ℝ) in Set.Ioi (-μ), siteKer (fun k => x_1 ^ k * Real.exp (-q0 * x_1 ^ 2 / 2 - κ * x_1)) A B c a x * z ^ x| ≤ …
  rw [← integral_finsetSum _ i1, ← integral_sub _ (integrable_finsetSum _ i1)]
  --> ⊢ |∫ (a_1 : ℝ) in Set.Ioi (-μ), (B * a_1 + A * z) ^ a * Real.exp (-q0 * a_1 ^ 2 / 2 - κ * a_1 - a_1 * -(c * z)) - ∑ i ∈ range N, siteKer (fun k => a_1 ^ k * Real.exp (-q0 * a_1 ^ 2 / 2 - κ * a_1)) A B c a i * z ^ i| ≤ …
  · refine (norm_integral_le_of_norm_le (G := ℝ) (g' N)
      (.of_forall fun x => pointwise hq0 hκ hA hB hc a N x z)).trans ?_
    --> ⊢ ∫ (x : ℝ) in Set.Ioi (-μ), (4 / 5) ^ N * (… * Real.exp (-(1 / 100) * x ^ 2)) ≤ (4 / 5) ^ N * (3 ^ 9 * (2 * ↑a) ^ a * Real.exp (z ^ 2 / 5) * 20)
    rw [integral_const_mul, integral_const_mul]
    --> ⊢ (4 / 5) ^ N * (… * ∫ (a : ℝ) in Set.Ioi (-μ), Real.exp (-(1 / 100) * a ^ 2)) ≤ …
    gcongr
    --> ⊢ ∫ (a : ℝ) in Set.Ioi (-μ), Real.exp (-(1 / 100) * a ^ 2) ≤ 20
    refine (setIntegral_le_integral g (.of_forall fun _ => Real.exp_nonneg _)).trans ?_
    --> ⊢ ∫ (x : ℝ), Real.exp (-(1 / 100) * x ^ 2) ≤ 20
    rw [integral_gaussian, Real.sqrt_le_left (by norm_num)]
    --> ⊢ Real.pi / (1 / 100) ≤ 20 ^ 2
    linarith [Real.pi_le_four]
  --> ⊢ Integrable (fun x => …) (volume.restrict (Set.Ioi (-μ)))
  · refine (g' 0).mono' (Continuous.aestronglyMeasurable (by fun_prop)) (.of_forall fun x => ?_)
    --> x : ℝ
    --> ⊢ ‖…‖ ≤ (4 / 5) ^ 0 * (3 ^ 9 * (2 * ↑a) ^ a * Real.exp (z ^ 2 / 5) * Real.exp (-(1 / 100) * x ^ 2))
    simpa only [sum_range_zero, sub_zero, Real.norm_eq_abs] using pointwise hq0 hκ hA hB hc a 0 x z

theorem chain_taylor {q : ℕ → ℝ} (hq : Coercive q) {μ κ δ A B c : ℝ} (hq0 : 1.73 ≤ q 0)
    (hκ : |κ| ≤ 0.36) (hδ : δ ≤ 1.5) (hA : |A| ≤ 0.18) (hB : |B| ≤ 1.25) (hc : |c| ≤ 0.635)
    {n D : ℕ} {z f : (Fin n → ℝ) → ℝ} (hz : SubG (chain q μ κ n) z δ 1)
    (hfield : ∀ y, lin (fun k => q (k + 1)) y = -(c * z y)) (hf : IsMon (chain q μ κ n) δ D f)
    (a Nb : ℕ) :
    Integrable (fun y => (B * y 0 + A * z (Fin.tail y)) ^ a * f (Fin.tail y)) (chain q μ κ (n + 1)) ∧
    |partFn q μ κ (n + 1) / partFn q μ κ n *
        ∫ y, (B * y 0 + A * z (Fin.tail y)) ^ a * f (Fin.tail y) ∂chain q μ κ (n + 1)
      - ∑ b ∈ range Nb, siteKer (siteMom (q 0) μ κ) A B c a b * ∫ y, z y ^ b * f y ∂chain q μ κ n|
      ≤ taylorRem Nb (a + D) := by
  have := chain_prob hq μ κ n
  --> this : IsProbabilityMeasure (chain q μ κ n)
  have mz := hz.1
  --> mz : Measurable z
  have mf := hf.measurable
  --> mf : Measurable f
  have mt : Measurable (Fin.tail : (Fin (n + 1) → ℝ) → Fin n → ℝ) := by unfold Fin.tail; /-> ⊢ Measurable fun q i => q i.succ -/ fun_prop
  obtain ⟨i0, b0⟩ := TaylorAux.weighted (TaylorAux.subG_mono hz hδ) (TaylorAux.isMon_mono hf hδ)
  --> i0 : Integrable (fun ω => Real.exp (z ω ^ 2 / 5) * |f ω|) (chain q μ κ n)
  --> b0 : ∫ (ω : Fin n → ℝ), Real.exp (z ω ^ 2 / 5) * |f ω| ∂chain q μ κ n ≤ 40000 * ↑D ^ D
  have hi : Integrable (fun y => (B * y 0 + A * z (Fin.tail y)) ^ a * f (Fin.tail y))
      (chain q μ κ (n + 1)) := by
    refine TaylorAux.integrable_chain_succ hq (by fun_prop)
      (integrable_exp_neg_mul_sq (b := 1 / 100) (by norm_num)) (i0.const_mul (3 ^ 9 * (2 * a) ^ a))
      fun x y => ?_
    --> x : ℝ;  y : Fin n → ℝ
    --> ⊢ |(B * Fin.cons x y 0 + A * z (Fin.tail (Fin.cons x y))) ^ a * f (Fin.tail (Fin.cons x y)) * Real.exp (-q 0 * x ^ 2 / 2 - κ * x - x * lin (fun k => q (k + 1)) y)| ≤ 3 ^ 9 * (2 * ↑a) ^ a * (Real.exp (z y ^ 2 / 5) * |f y|) * Real.exp (-(1 / 100) * x ^ 2)
    have := TaylorAux.pointwise hq0 hκ hA hB hc a 0 x (z y)
    --> this : |(B * x + A * z y) ^ a * Real.exp (-q 0 * x ^ 2 / 2 - κ * x - x * -(c * z y)) - ∑ b ∈ range 0, siteKer (fun k => x ^ k * Real.exp (-q 0 * x ^ 2 / 2 - κ * x)) A B c a b * z y ^ b| ≤ (4 / 5) ^ 0 * (3 ^ 9 * (2 * ↑a) ^ a * Real.exp (z y ^ 2 / 5) * Real.exp (-(1 / 100) * x ^ 2))
    rw [sum_range_zero, sub_zero] at this
    --> this : |(B * x + A * z y) ^ a * Real.exp (-q 0 * x ^ 2 / 2 - κ * x - x * -(c * z y))| ≤ (4 / 5) ^ 0 * (3 ^ 9 * (2 * ↑a) ^ a * Real.exp (z y ^ 2 / 5) * Real.exp (-(1 / 100) * x ^ 2))
    rw [Fin.cons_zero, Fin.tail_cons, hfield, mul_right_comm, abs_mul]
    --> ⊢ |(B * x + A * z y) ^ a * Real.exp (-q 0 * x ^ 2 / 2 - κ * x - x * -(c * z y))| * |f y| ≤ …
    grw [this]
    --> ⊢ (4 / 5) ^ 0 * (3 ^ 9 * (2 * ↑a) ^ a * Real.exp (z y ^ 2 / 5) * Real.exp (-(1 / 100) * x ^ 2)) * |f y| ≤ …
    exact le_of_eq (by ring)
  refine ⟨hi, ?_⟩
  --> ⊢ |partFn q μ κ (n + 1) / partFn q μ κ n * ∫ (y : Fin (n + 1) → ℝ), (B * y 0 + A * z (Fin.tail y)) ^ a * f (Fin.tail y) ∂chain q μ κ (n + 1) - ∑ b ∈ range Nb, siteKer (siteMom (q 0) μ κ) A B c a b * ∫ (y : Fin n → ℝ), z y ^ b * f y ∂chain q μ κ n| ≤ taylorRem Nb (a + D)
  let F (y) := ∫ x in Set.Ioi (-μ),
    (B * x + A * z y) ^ a * Real.exp (-q 0 * x ^ 2 / 2 - κ * x - x * -(c * z y))
  have mF : Measurable F :=
    (StronglyMeasurable.integral_prod_right (Measurable.stronglyMeasurable (by fun_prop))).measurable
  have key (N : ℕ) (y) :
      ‖F y * f y - ∑ b ∈ range N, siteKer (siteMom (q 0) μ κ) A B c a b * (z y ^ b * f y)‖ ≤
        (4 / 5) ^ N * 3 ^ 9 * (2 * a) ^ a * 20 * (Real.exp (z y ^ 2 / 5) * |f y|) := by
    simp only [← mul_assoc, ← sum_mul, ← sub_mul _ _ (f y), Real.norm_eq_abs, abs_mul, F]
    --> ⊢ |(∫ (x : ℝ) in Set.Ioi (-μ), (B * x + A * z y) ^ a * Real.exp (-q 0 * x ^ 2 / 2 - κ * x - x * -(c * z y))) - ∑ i ∈ range N, siteKer (siteMom (q 0) μ κ) A B c a i * z y ^ i| * |f y| ≤ … * Real.exp (z y ^ 2 / 5) * |f y|
    grw [TaylorAux.site_taylor hq0 hκ hA hB hc]
    --> ⊢ (4 / 5) ^ N * (3 ^ 9 * (2 * ↑a) ^ a * Real.exp (z y ^ 2 / 5) * 20) * |f y| ≤ …
    exact le_of_eq (by ring)
  have i1 : Integrable (fun y => F y * f y) (chain q μ κ n) := by
    simpa using (i0.const_mul _).mono' (Measurable.aestronglyMeasurable (by fun_prop)) (.of_forall (key 0))
  have i2 (b) (_ : b ∈ range Nb) :=
    ((hz.isMon_pow b).mul hf).integrable.const_mul (siteKer (siteMom (q 0) μ κ) A B c a b)
  --> i2 : ∀ b ∈ range Nb, Integrable (fun x => siteKer (siteMom (q 0) μ κ) A B c a b * (z x ^ b * f x)) (chain q μ κ n)
  have b1 := norm_integral_le_of_norm_le (i0.const_mul _) (.of_forall (key Nb))
  --> b1 : ‖∫ (x : Fin n → ℝ), F x * f x - ∑ b ∈ range Nb, siteKer (siteMom (q 0) μ κ) A B c a b * (z x ^ b * f x) ∂chain q μ κ n‖ ≤ ∫ (x : Fin n → ℝ), (4 / 5) ^ Nb * 3 ^ 9 * (2 * ↑a) ^ a * 20 * (Real.exp (z x ^ 2 / 5) * |f x|) ∂chain q μ κ n
  rw [integral_sub i1 (integrable_finsetSum _ i2), integral_finsetSum _ i2] at b1
  --> b1 : ‖∫ (a : Fin n → ℝ), F a * f a ∂chain q μ κ n - ∑ i ∈ range Nb, ∫ (a_1 : Fin n → ℝ), siteKer (siteMom (q 0) μ κ) A B c a i * (z a_1 ^ i * f a_1) ∂chain q μ κ n‖ ≤ …
  simp only [integral_const_mul] at b1
  --> b1 : ‖… - ∑ x ∈ range Nb, siteKer (siteMom (q 0) μ κ) A B c a x * ∫ (a : Fin n → ℝ), z a ^ x * f a ∂chain q μ κ n‖ ≤ … * ∫ (a : Fin n → ℝ), Real.exp (z a ^ 2 / 5) * |f a| ∂chain q μ κ n
  rw [div_mul_eq_mul_div, chain_succ hq μ κ hi, mul_div_cancel_left₀ _ (partFn_pos hq μ κ n).ne']
  --> ⊢ |∫ (y : Fin n → ℝ), ∫ (x : ℝ) in Set.Ioi (-μ), (B * Fin.cons x y 0 + A * z (Fin.tail (Fin.cons x y))) ^ a * f (Fin.tail (Fin.cons x y)) * Real.exp (-q 0 * x ^ 2 / 2 - κ * x - x * lin (fun k => q (k + 1)) y) ∂chain q μ κ n - …| ≤ taylorRem Nb (a + D)
  simp only [Fin.cons_zero, Fin.tail_cons, hfield, mul_right_comm _ (f _), integral_mul_const]
  --> ⊢ |∫ (y : Fin n → ℝ), (∫ (a_1 : ℝ) in Set.Ioi (-μ), (B * a_1 + A * z y) ^ a * Real.exp (-q 0 * a_1 ^ 2 / 2 - κ * a_1 - a_1 * -(c * z y))) * f y ∂chain q μ κ n - …| ≤ taylorRem Nb (a + D)
  refine b1.trans ?_
  --> ⊢ (4 / 5) ^ Nb * 3 ^ 9 * (2 * ↑a) ^ a * 20 * ∫ (a : Fin n → ℝ), Real.exp (z a ^ 2 / 5) * |f a| ∂chain q μ κ n ≤ taylorRem Nb (a + D)
  have a0 := a.cast_nonneg (α := ℝ)
  --> a0 : 0 ≤ ↑a
  have D0 := D.cast_nonneg (α := ℝ)
  --> D0 : 0 ≤ ↑D
  grw [b0]
  --> ⊢ (4 / 5) ^ Nb * 3 ^ 9 * (2 * ↑a) ^ a * 20 * (40000 * ↑D ^ D) ≤ taylorRem Nb (a + D)
  calc _ = 3 ^ 9 * 20 * 40000 * (4 / 5 : ℝ) ^ Nb * ((2 * a) ^ a * D ^ D) := by ring
    _ ≤ _ := by
      rw [taylorRem, pow_add _ a, Nat.cast_add]
      --> ⊢ … ≤ 10 ^ 12 * (4 / 5) ^ Nb * ((2 * (↑a + ↑D) + 2) ^ a * (2 * (↑a + ↑D) + 2) ^ D)
      gcongr ?_ * _ * (?_ ^ a * ?_ ^ D) <;> linarith

end PE

end

section -- PE.CertDef



/-! The certificate: a sparse polynomial `h` in variables `z 0, …, z (m - 1)`, and the two stages in
which the transfer operator is applied to it, with the formulas for their errors. -/

namespace PE

open MeasureTheory Finset

noncomputable section

/-- A list of `N` monomials in `m` variables. -/
structure Mons where
  m : ℕ
  N : ℕ
  /-- The exponent, in monomial `i`, of variable `k`. -/
  ex : ℕ → ℕ → ℕ
  /-- Monomial `i` times variable `j`, or something `≥ N` if that isn't in the list. -/
  mul : ℕ → ℕ → ℕ
  /-- The least variable of a monomial. -/
  var : ℕ → ℕ
  /-- The quotient by the least variable. -/
  par : ℕ → ℕ
  /-- The number of variables that occur. -/
  nd : ℕ → ℕ
  /-- The variables that occur. -/
  dv : ℕ → ℕ → ℕ
  /-- The quotients by them. -/
  dq : ℕ → ℕ → ℕ
  /-- The monomial without its factors `z 0` and `z 1`. -/
  gam : ℕ → ℕ
  /-- `idx g b0 b1` is `g * z 0 ^ b0 * z 1 ^ b1`, if that is in the list. -/
  idx : ℕ → ℕ → ℕ → ℕ

def Mons.deg (M : Mons) (i : ℕ) : ℕ := ∑ k ∈ range M.m, M.ex i k

/-- The first variable whose product with monomial `i` isn't among the first `n` monomials. -/
def Mons.cut (M : Mons) (i n : ℕ) : ℕ := ∑ j ∈ range M.m, if M.mul i j < n then 1 else 0

structure Mons.OK (M : Mons) : Prop where
  two_le : 2 ≤ M.m
  pos : 0 < M.N
  ex_zero : ∀ k < M.m, M.ex 0 k = 0
  inj : ∀ i < M.N, ∀ j < M.N, (∀ k < M.m, M.ex i k = M.ex j k) → i = j
  ex_mul : ∀ i < M.N, ∀ j < M.m, M.mul i j < M.N →
    ∀ k < M.m, M.ex (M.mul i j) k = M.ex i k + if k = j then 1 else 0
  mul_mono : ∀ i < M.N, ∀ j < M.m - 1, M.mul i j ≤ M.mul i (j + 1)
  par : ∀ i < M.N, i ≠ 0 → M.par i < i ∧ M.var i < M.m ∧ M.mul (M.par i) (M.var i) = i
  child : ∀ u < M.N, ∀ k < M.m, k ≤ M.var u → M.mul u k < M.N →
    M.par (M.mul u k) = u ∧ M.var (M.mul u k) = k
  div : ∀ i < M.N, ∀ s < M.nd i, M.dq i s < M.N ∧ M.dv i s < M.m ∧ M.mul (M.dq i s) (M.dv i s) = i
  dv_mono : ∀ i < M.N, ∀ s < M.nd i - 1, M.dv i s < M.dv i (s + 1)
  nd_eq : ∀ i < M.N, M.nd i = ∑ k ∈ range M.m, min (M.ex i k) 1
  gam : ∀ i < M.N, M.gam i < M.N ∧ M.idx (M.gam i) (M.ex i 0) (M.ex i 1) = i ∧
    ∀ k < M.m, M.ex (M.gam i) k = if k < 2 then 0 else M.ex i k

/-- The polynomial has the term `h u a * z 0 ^ a * monomial u` for each "row" `(u, a)` with
`a < na u`. For each `a` the rows form a tree, along which Horner's rule replaces the new variables
`k ≥ 1` by the old ones. `G u a` is the image of the subtree at `(u, a)`, cut off after `len u a`
monomials. -/
structure Horner where
  na : ℕ → ℕ
  h : ℕ → ℕ → ℝ
  len : ℕ → ℕ → ℕ
  /-- The children of `(u, a)` are among the `(mul u k, a)` with `1 ≤ k ≤ nk u a`. -/
  nk : ℕ → ℕ → ℕ
  /-- A bound on the `len` of the children. -/
  reach : ℕ → ℕ → ℕ
  G : ℕ → ℕ → ℕ → ℝ

structure Horner.OK (P : Horner) (M : Mons) (A : ℕ → ℕ → ℝ) : Prop where
  len_zero : ∀ u a, ¬(u < M.N ∧ a < P.na u) → P.len u a = 0
  row : ∀ u < M.N, ∀ a < P.na u, M.ex u 0 = 0 ∧ 0 < P.len u a ∧ P.len u a ≤ M.N ∧
    P.reach u a ≤ M.N ∧ P.nk u a ≤ M.var u ∧ P.nk u a < M.m
  parent : ∀ u < M.N, ∀ a < P.na u, u ≠ 0 →
    a < P.na (M.par u) ∧ M.var u ≤ P.nk (M.par u) a ∧ P.len u a ≤ P.reach (M.par u) a
  G_eq : ∀ u < M.N, ∀ a < P.na u, ∀ i < P.len u a, P.G u a i = if i = 0 then P.h u a else
    ∑ s ∈ range (M.nd i), ∑ k ∈ range (P.nk u a),
      if M.dq i s < P.len (M.mul u (k + 1)) a then
        A (k + 1) (M.dv i s) * P.G (M.mul u (k + 1)) a (M.dq i s) else 0

variable {Ω : Type} [MeasurableSpace Ω]

/-- The new variables `X`, the old ones `Y`, and the remainders `X - A Y`. -/
def triple (m : ℕ) (A : ℕ → ℕ → ℝ) (X Y : ℕ → Ω → ℝ) (k : ℕ) (ω : Ω) : ℝ :=
  if k < m then X k ω else if k < 2 * m then Y (k - m) ω
  else X (k - 2 * m) ω - ∑ j ∈ range m, A (k - 2 * m) j * Y j ω

/-- The squared Fock norm of a power. -/
def powWt (θ : ℝ) (a : ℕ) : ℝ := a.factorial / (θ ^ 2) ^ a

/-- The expectation of the polynomial. -/
def Horner.mean (P : Horner) (M : Mons) (ν : Measure Ω) (X : ℕ → Ω → ℝ) : ℝ :=
  ∑ u ∈ range M.N, ∑ a ∈ range (P.na u), P.h u a * ∫ ω, X 0 ω ^ a * monom M.m X (M.ex u) ω ∂ν

def tailA (m : ℕ) (A : ℕ → ℕ → ℝ) (θ : ℕ → ℝ) (k j0 : ℕ) : ℝ :=
  √((∑ j ∈ range m, if j0 ≤ j then (A k j / θ (m + j)) ^ 2 else 0) + 1 / θ (2 * m + k) ^ 2)

def errA (P : Horner) (M : Mons) (A : ℕ → ℕ → ℝ) (θ : ℕ → ℝ) : ℝ :=
  ∑ u ∈ range M.N, ∑ a ∈ range (P.na u), fockWt M.m θ (M.ex u) * powWt (θ 0) a *
    ∑ i ∈ range (P.reach u a), fockWt M.m (fun j => θ (M.m + j)) (M.ex i) * (M.deg i + 1) *
      (∑ k ∈ range (P.nk u a), if i < P.len (M.mul u (k + 1)) a then
        |P.G (M.mul u (k + 1)) a i| * tailA M.m A θ (k + 1) (M.cut i (P.len u a)) else 0) ^ 2

/-- The second stage replaces `(new z 0) ^ a = (t + A01 * z 1) ^ a` by its expansion, then `t ^ a`
by `∑ b < Nb, K a b * z 0 ^ b`, and subtracts `lam * h`. It treats each `g = gam i` separately, in a
dense box `a < nt g`, `ex i 0 < n0 g`, `ex i 1 < n1 g`. The coefficient of `g * z 1 ^ c1 * z 0 ^ c0`
is computed if `c0 < nc g c1`, and otherwise only bounded. -/
structure Boxes where
  nt : ℕ → ℕ
  n0 : ℕ → ℕ
  n1 : ℕ → ℕ
  nc : ℕ → ℕ → ℕ
  A01 : ℝ
  K : ℕ → ℕ → ℝ
  Nb : ℕ
  lam : ℝ

namespace Boxes

variable (X : Boxes) (P : Horner) (M : Mons)

structure OK : Prop where
  image : ∀ a < P.na 0, ∀ i < P.len 0 a,
    a < X.nt (M.gam i) ∧ M.ex i 0 < X.n0 (M.gam i) ∧ M.ex i 1 < X.n1 (M.gam i)
  row : ∀ u < M.N, ∀ a < P.na u, M.ex u 1 < X.n1 (M.gam u) ∧ a < X.nc (M.gam u) (M.ex u 1)
  nc_le : ∀ g < M.N, ∀ c1 < X.n1 g + X.nt g, X.nc g c1 ≤ X.Nb

def bin (a e : ℕ) : ℝ := (a + e).choose e * X.A01 ^ e

def rootAt (g a b0 b1 : ℕ) : ℝ :=
  if M.idx g b0 b1 < P.len 0 a ∧ M.gam (M.idx g b0 b1) = g ∧ M.ex (M.idx g b0 b1) 0 = b0 ∧
    M.ex (M.idx g b0 b1) 1 = b1 then P.G 0 a (M.idx g b0 b1) else 0

def coefAt (g c1 c0 : ℕ) : ℝ :=
  if M.idx g 0 c1 < M.N ∧ c0 < P.na (M.idx g 0 c1) ∧ M.gam (M.idx g 0 c1) = g ∧
    M.ex (M.idx g 0 c1) 1 = c1 then P.h (M.idx g 0 c1) c0 else 0

/-- The coefficient of `g * z 1 ^ c1 * z 0 ^ b0 * t ^ a`. -/
def shifted (g c1 b0 a : ℕ) : ℝ :=
  ∑ b1 ∈ range (min (X.n1 g) (c1 + 1)),
    if a + (c1 - b1) < X.nt g then X.bin a (c1 - b1) * rootAt P M g (a + (c1 - b1)) b0 b1 else 0

/-- `shifted` vanishes from this `a` on. -/
def top (g c1 : ℕ) : ℕ := X.nt g - (c1 + 1 - X.n1 g)

def resid (g c1 c0 : ℕ) : ℝ :=
  (∑ b0 ∈ range (min (X.n0 g) (c0 + 1)), ∑ a ∈ range (X.top g c1),
    X.shifted P M g c1 b0 a * X.K a (c0 - b0)) - X.lam * coefAt P M g c1 c0

def tail (θ0 : ℝ) (n b0 a : ℕ) : ℝ :=
  √(∑ b ∈ range X.Nb, if n ≤ b0 + b then X.K a b ^ 2 * powWt θ0 (b0 + b) else 0)

def errC (θ : ℕ → ℝ) : ℝ :=
  ∑ g ∈ range M.N, fockWt M.m θ (M.ex g) * ∑ c1 ∈ range (X.n1 g + X.nt g), powWt (θ 1) c1 *
    ((∑ c0 ∈ range (X.nc g c1), powWt (θ 0) c0 * X.resid P M g c1 c0 ^ 2) +
      (∑ b0 ∈ range (X.n0 g), ∑ a ∈ range (X.top g c1),
        |X.shifted P M g c1 b0 a| * X.tail (θ 0) (X.nc g c1) b0 a) ^ 2)

end Boxes

/-- What the certificate needs to know about its variables `z n k`, as functions on `n` sites. -/
structure Family (q : ℕ → ℝ) (μ κ : ℝ) (m : ℕ) (z : (n : ℕ) → ℕ → (Fin n → ℝ) → ℝ)
    (A : ℕ → ℕ → ℝ) (B c0 : ℝ) (ρ θA θC : ℕ → ℝ) (ΓA ΓC : ℝ) : Prop where
  coercive : Coercive q
  sizes : 1.73 ≤ q 0 ∧ |κ| ≤ 0.36 ∧ |A 0 0| ≤ 0.18 ∧ |B| ≤ 1.25 ∧ |c0| ≤ 0.635 ∧ |A 0 1| ≤ 0.5
  scale : ∀ k < m, 0 < ρ k ∧ ρ k ≤ 3
  rho_zero : ρ 0 = 1
  field : ∀ n y, lin (fun k => q (k + 1)) y = -(c0 * z n 0 y)
  head : ∀ n y, z (n + 1) 0 y = B * y 0 + A 0 0 * z n 0 (Fin.tail y) + A 0 1 * z n 1 (Fin.tail y)
  unit : ∀ᶠ n in Filter.atTop, ∀ k < m, SubG (chain q μ κ n) (fun y => z n k y / ρ k) 1.15 1
  fockC : ∀ᶠ n in Filter.atTop, FockBound (chain q μ κ n) m (z n) θC ΓC
  fockA : ∀ᶠ n in Filter.atTop, FockBound (chain q μ κ (n + 1)) (3 * m)
    (triple m A (z (n + 1)) fun k y => z n k (Fin.tail y)) θA ΓA

/-- The error from cutting off the power series at degree `Nb`. -/
def errT (P : Horner) (M : Mons) (Nb : ℕ) : ℝ :=
  ∑ a ∈ range (P.na 0), ∑ i ∈ range (P.len 0 a),
    |P.G 0 a i| * (3 ^ (a + M.deg i) * taylorRem Nb (a + M.deg i))

/-- A lower bound on the expectation of the polynomial. -/
def meanLow (P : Horner) (M : Mons) (ρ : ℕ → ℝ) : ℝ :=
  ∑ u ∈ range M.N, ∑ a ∈ range (P.na u), if u = 0 ∧ a = 0 then P.h u a else
    (if u = 0 ∧ a % 2 = 0 then min (P.h u a) 0 else -|P.h u a|) *
      (ρ 0 ^ a * (∏ k ∈ range M.m, ρ k ^ M.ex u k) * mom 1.15 (a + M.deg u))

end

end PE

end

section -- PE.Fam



/-! `Family` follows from finitely many numerical conditions on the functionals `U k` of the state. -/

namespace PE.Fam

open MeasureTheory Finset Filter

noncomputable section

def gramC (md : Model) (V U : ℕ → ℕ → ℝ) (k j : ℕ) : ℝ := md.dot (U k) fun i => md.dot (V i) (U j)

def new (md : Model) (V : ℕ → ℕ → ℝ) (b : ℝ) (l : ℕ → ℝ) : ℝ := b + md.dot l fun i => md.dot (V i) md.C

def gramA (md : Model) (V : ℕ → ℕ → ℝ) (b : ℕ → ℝ) (U : ℕ → ℕ → ℝ) (k j : ℕ) : ℝ :=
  gramC md V U k j + new md V (b k) (U k) * new md V (b j) (U j) / (md.q0 - md.form V md.C md.C)

/-- The coefficient of the newest site in member `k` of `triple`. -/
def tripleHead (md : Model) (m : ℕ) (U : ℕ → ℕ → ℝ) (k : ℕ) : ℝ :=
  if k < m then md.lead (U k) else if k < 2 * m then 0 else md.lead (U (k - 2 * m))

/-- The functional of the old state in member `k` of `triple`. -/
def tripleTail (md : Model) (m : ℕ) (U A : ℕ → ℕ → ℝ) (k i : ℕ) : ℝ :=
  if k < m then md.pull (U k) i else if k < 2 * m then U (k - m) i
  else md.pull (U (k - 2 * m)) i - comb m (A (k - 2 * m)) U i

def Checked (md : Model) (m : ℕ) (V U A LA LC : ℕ → ℕ → ℝ) (ρ θA θC pA pC : ℕ → ℝ) (B c0 : ℝ) : Prop :=
  (|A 0 0| ≤ 0.18 ∧ |B| ≤ 1.25 ∧ |c0| ≤ 0.635 ∧ |A 0 1| ≤ 0.5) ∧ c0 ≠ 0 ∧ A 0 1 ≠ 0 ∧
  (∀ k < m, 0 < ρ k ∧ ρ k ≤ 3 ∧ √(gramC md V U k k) ≤ ρ k ∧
    0.937 * √(gramC md V U k k) + 0.1121 * |md.dot (U k) md.steady| < 1.15 * ρ k) ∧
  GaugeOK m (gramC md V U) LC (fun k => md.dot (U k) md.steady) θC pC ∧
  GaugeOK (3 * m) (gramA md V (tripleHead md m U) (tripleTail md m U A)) LA
    (fun k => tripleHead md m U k + md.dot (tripleTail md m U A k) md.steady) θA pA

variable {md : Model} {m : ℕ} {N P V U A L LA LC : ℕ → ℕ → ℝ} {b ρ θ θA θC p pA pC : ℕ → ℝ}
  {μ κ B c0 : ℝ}

theorem dot_comb (l s : ℕ → ℝ) : md.dot (comb m l U) s = ∑ k ∈ range m, l k * md.dot (U k) s := by
  simp only [Model.dot, comb, sum_mul, mul_sum, mul_assoc]
  --> ⊢ ∑ i ∈ range md.M, ∑ x ∈ range m, l x * (U x i * s i) = ∑ k ∈ range m, ∑ i ∈ range md.M, l k * (U k i * s i)
  exact sum_comm

theorem form_dot (a b : ℕ → ℝ) : md.form V a b = md.dot a fun i => md.dot (V i) b := LMI.form_eq a b

theorem gramC_eq (k j : ℕ) : gramC md V U k j = md.form V (U k) (U j) := (form_dot _ _).symm

theorem gramC_symm (hV : ∀ i j, V i j = V j i) (k j : ℕ) : gramC md V U k j = gramC md V U j k := by
  rw [gramC_eq, gramC_eq, LMI.form_comm hV]

theorem form_comb (hV : ∀ i j, V i j = V j i) (l : ℕ → ℝ) :
    md.form V (comb m l U) (comb m l U) = qform m (gramC md V U) l := by
  rw [form_dot, dot_comb]
  --> ⊢ (∑ k ∈ range m, l k * md.dot (U k) fun i => md.dot (V i) (comb m l U)) = qform m (gramC md V U) l
  refine sum_congr rfl fun k _ => ?_
  --> k : ℕ;  x✝ : k ∈ range m
  --> ⊢ (l k * md.dot (U k) fun i => md.dot (V i) (comb m l U)) = ∑ j ∈ range m, l k * gramC md V U k j * l j
  rw [← form_dot, LMI.form_comm hV, form_dot, dot_comb, mul_sum]
  --> ⊢ ∑ i ∈ range m, l k * (l i * md.dot (U i) fun i => md.dot (V i) (U k)) = …
  exact sum_congr rfl fun j _ => by rw [gramC_symm hV, gramC]; /-> j : ℕ;  x✝ : j ∈ range m  ⊢ l k * (l j * md.dot (U j) fun i => md.dot (V i) (U k)) = (l k * md.dot (U j) fun i => md.dot (V i) (U k)) * l j -/ ring

theorem qform_gramA (hV : ∀ i j, V i j = V j i) (l : ℕ → ℝ) :
    qform m (gramA md V b U) l = md.form V (comb m l U) (comb m l U) +
      (∑ k ∈ range m, l k * b k + md.form V (comb m l U) md.C) ^ 2 / (md.q0 - md.form V md.C md.C) := by
  rw [form_comb hV, form_dot (comb m l U), dot_comb, ← sum_add_distrib, sq, sum_mul_sum]
  --> ⊢ qform m (gramA md V b U) l = qform m (gramC md V U) l + (∑ i ∈ range m, ∑ j ∈ range m, (l i * b i + l i * md.dot (U i) fun i => md.dot (V i) md.C) * (l j * b j + l j * md.dot (U j) fun i => md.dot (V i) md.C)) / (md.q0 - md.form V md.C md.C)
  simp only [qform, gramA, new, sum_div, ← sum_add_distrib]
  --> ⊢ ∑ i ∈ range m, ∑ j ∈ range m, l i * (gramC md V U i j + (b i + …) * (b j + …) / (md.q0 - md.form V md.C md.C)) * l j = ∑ x ∈ range m, ∑ x_1 ∈ range m, (l x * gramC md V U x x_1 * l x_1 + (l x * b x + l x * md.dot (U x) fun i => md.dot (V i) md.C) * (l x_1 * b x_1 + l x_1 * md.dot (U x_1) fun i => md.dot (V i) md.C) / (md.q0 - md.form V md.C md.C))
  exact sum_congr rfl fun i _ => sum_congr rfl fun j _ => by ring

theorem triple_eq (n : ℕ) :
    triple m A (fun k (y : Fin (n + 1) → ℝ) => md.dot (U k) (md.state y))
      (fun k y => md.dot (U k) (md.state (Fin.tail y))) =
      fun k y => lin (scons (tripleHead md m U k) (md.seq (tripleTail md m U A k))) y := by
  ext k y
  --> k : ℕ;  y : Fin (n + 1) → ℝ  ⊢ triple m A … (fun k y => …) k y = …
  rw [LMI.lin_scons_seq]
  --> ⊢ … = tripleHead md m U k * y 0 + md.dot (tripleTail md m U A k) (md.state (Fin.tail y))
  unfold triple tripleHead tripleTail
  split_ifs
  --> h✝ : k < m  ⊢ … k y = md.lead (U k) * y 0 + md.dot (fun i => md.pull (U k) i) (md.state (Fin.tail y))
  · exact md.dot_step _ _ _
  --> h✝¹ : ¬k < m;  h✝ : k < 2 * m
  --> ⊢ … (k - m) y = 0 * y 0 + md.dot (fun i => U (k - m) i) (md.state (Fin.tail y))
  · rw [zero_mul, zero_add]
  --> h✝¹ : ¬k < m;  h✝ : ¬k < 2 * m
  --> ⊢ … (k - 2 * m) y - ∑ j ∈ range m, A (k - 2 * m) j * … j y = md.lead (U (k - 2 * m)) * y 0 + md.dot (fun i => md.pull (U (k - 2 * m)) i - comb m (A (k - 2 * m)) U i) (md.state (Fin.tail y))
  · beta_reduce
    --> ⊢ md.dot (U (k - 2 * m)) (md.state y) - ∑ j ∈ range m, A (k - 2 * m) j * md.dot (U j) (md.state (Fin.tail y)) = …
    rw [← dot_comb, Model.state, Model.dot_step, add_sub_assoc]
    --> ⊢ md.lead (U (k - 2 * m)) * y 0 + (md.dot (md.pull (U (k - 2 * m))) (md.state (Fin.tail y)) - md.dot (comb m (A (k - 2 * m)) U) (md.state (Fin.tail y))) = …
    simp only [Model.dot, sub_mul, sum_sub_distrib]

theorem family (hmd : md.Checked N P V μ) (hV : ∀ i j, V i j = V j i)
    (hκ : κ = μ * (md.q0 - 2 * md.dot md.C md.steady))
    (h : Checked md m V U A LA LC ρ θA θC pA pC B c0) (hρ0 : ρ 0 = 1) (hB : B = md.lead (U 0))
    (hU0 : ∀ i, U 0 i = md.C i / c0) (hU1 : ∀ i, U 1 i = (md.pull (U 0) i - A 0 0 * U 0 i) / A 0 1) :
    Family md.q μ κ m (fun _ k y => md.dot (U k) (md.state y)) A B c0 ρ θA θC
      (gamma (3 * m) LA pA) (gamma m LC pC) := by
  have hs := hmd.stable
  --> hs : md.Stable
  have hq := hs.coercive
  --> hq : Coercive md.q
  have hb := hmd.meanBound hκ
  --> hb : MeanBound md.q μ κ
  obtain ⟨-, -, -, hμ, hq0, h0, -, hC, -, -, -, -, -, -, hV0, hV1⟩ := hmd
  --> hμ : μ ∈ Set.Icc 1.1079 1.1085;  hq0 : md.q0 ∈ Set.Icc 1.7369 1.737
  --> h0 : md.q0 - 2 * md.dot md.C md.steady ∈ Set.Icc 0.3171 0.3172;  hC : md.form V md.C md.C < md.q0
  --> hV0 : PSD md.M V;  hV1 : PSD (md.M + 1) (LMI.dual md V)
  obtain ⟨hsize, hc0, hA, hρ, hGC, hGA⟩ := h
  --> hsize : |A 0 0| ≤ 0.18 ∧ |B| ≤ 1.25 ∧ |c0| ≤ 0.635 ∧ |A 0 1| ≤ 0.5;  hc0 : c0 ≠ 0;  hA : A 0 1 ≠ 0
  --> hρ : ∀ k < m, 0 < ρ k ∧ ρ k ≤ 3 ∧ √(gramC md V U k k) ≤ ρ k ∧ 0.937 * √(gramC md V U k k) + 0.1121 * |md.dot (U k) md.steady| < 1.15 * ρ k
  --> hGC : GaugeOK m (gramC md V U) LC (fun k => md.dot (U k) md.steady) θC pC
  --> hGA : GaugeOK (3 * m) (gramA md V (tripleHead md m U) (tripleTail md m U A)) LA (fun k => tripleHead md m U k + md.dot (tripleTail md m U A k) md.steady) θA pA
  refine ⟨hq, ⟨le_trans (by norm_num) hq0.1, ?_, hsize⟩, fun k hk => ⟨(hρ k hk).1, (hρ k hk).2.1⟩, hρ0,
    fun n y => ?_, fun n y => ?_, (Set.finite_lt_nat m).eventually_all.2 fun k hk => ?_, ?_, ?_⟩
  --> ⊢ |κ| ≤ 0.36
  · rw [hκ, abs_mul]
    --> ⊢ |μ| * |md.q0 - 2 * md.dot md.C md.steady| ≤ 0.36
    exact (mul_le_mul (abs_le.2 ⟨le_trans (by norm_num) hμ.1, hμ.2⟩)
      (abs_le.2 ⟨le_trans (by norm_num) h0.1, h0.2⟩) (abs_nonneg _) (by norm_num)).trans (by norm_num)
  --> n : ℕ;  y : Fin n → ℝ  ⊢ lin (fun k => md.q (k + 1)) y = -(c0 * md.dot (U 0) (md.state y))
  · have h1 : lin (fun k => md.q (k + 1)) y = -lin (md.seq md.C) y := by simp [lin, Model.q]
    simp only [h1, Model.lin_seq, Model.dot, mul_sum, hU0, ← mul_assoc, mul_div_cancel₀ _ hc0]
  --> n : ℕ;  y : Fin (n + 1) → ℝ
  --> ⊢ md.dot (U 0) (md.state y) = B * y 0 + A 0 0 * md.dot (U 0) (md.state (Fin.tail y)) + A 0 1 * md.dot (U 1) (md.state (Fin.tail y))
  · rw [Model.state, Model.dot_step, hB, add_assoc]
    --> ⊢ md.lead (U 0) * y 0 + md.dot (md.pull (U 0)) (md.state (Fin.tail y)) = md.lead (U 0) * y 0 + (… + …)
    simp only [Model.dot, mul_sum, ← sum_add_distrib, hU1, ← mul_assoc, mul_div_cancel₀ _ hA,
      ← add_mul, add_sub_cancel]
  --> k : ℕ;  hk : k ∈ {i | i < m}
  --> ⊢ ∀ᶠ (x : ℕ) in atTop, SubG (chain md.q μ κ x) (fun y => md.dot (U k) (md.state y) / ρ k) 1.15 1
  · obtain ⟨h1, -, h2, h3⟩ := hρ k hk
    --> h1 : 0 < ρ k;  h2 : √(gramC md V U k k) ≤ ρ k
    --> h3 : 0.937 * √(gramC md V U k k) + 0.1121 * |md.dot (U k) md.steady| < 1.15 * ρ k
    have h4 := LMI.normSqLE_seq hV hV0 hV1 (U k)
    --> h4 : NormSqLE md.q (md.seq (U k)) (md.form V (U k) (U k))
    rw [← gramC_eq] at h4
    --> h4 : NormSqLE md.q (md.seq (U k)) (gramC md V U k k)
    rw [← Real.sq_sqrt (SetupAux.normSq_nonneg h4)] at h4
    --> h4 : NormSqLE md.q (md.seq (U k)) (√(gramC md V U k k) ^ 2)
    filter_upwards [hb.subG hq (hs.hasSum_seq _) (Real.sqrt_nonneg _) h4 h3] with n hn
    --> n : ℕ;  hn : SubG (chain md.q μ κ n) (fun y => lin (md.seq (U k)) y) (1.15 * ρ k) √(gramC md V U k k)
    --> ⊢ SubG (chain md.q μ κ n) (fun y => md.dot (U k) (md.state y) / ρ k) 1.15 1
    simpa only [Model.lin_seq] using hn.div h1 le_rfl (pow_le_pow_left₀ (Real.sqrt_nonneg _) h2 2)
  --> ⊢ ∀ᶠ (n : ℕ) in atTop, FockBound (chain md.q μ κ n) m (fun k y => md.dot (U k) (md.state y)) θC (gamma m LC pC)
  · simp only [← Model.lin_seq]
    --> ⊢ ∀ᶠ (n : ℕ) in atTop, FockBound (chain md.q μ κ n) m (fun k y => lin (md.seq (U k)) y) θC (gamma m LC pC)
    refine fock hq hb (fun k => hs.hasSum_seq (U k)) hGC (gramC_symm hV) fun l n y => ?_
    --> l : ℕ → ℝ;  n : ℕ;  y : Fin n → ℝ
    --> ⊢ 2 * lin (comb m l fun k => md.seq (U k)) y - toep md.q y ≤ qform m (gramC md V U) l
    simpa only [lin_comb, Model.lin_seq, dot_comb, form_comb hV] using
      LMI.normSqLE_seq hV hV0 hV1 (comb m l U) n y
  --> ⊢ ∀ᶠ (n : ℕ) in atTop, FockBound (chain md.q μ κ (n + 1)) (3 * m) (triple m A (fun k y => md.dot (U k) (md.state y)) fun k y => md.dot (U k) (md.state (Fin.tail y))) θA (gamma (3 * m) LA pA)
  · simp only [triple_eq]
    --> ⊢ ∀ᶠ (n : ℕ) in atTop, FockBound (chain md.q μ κ (n + 1)) (3 * m) (fun k y => lin (scons (tripleHead md m U k) (md.seq (tripleTail md m U A k))) y) θA (gamma (3 * m) LA pA)
    generalize tripleHead md m U = b, tripleTail md m U A = T, 3 * m = r at hGA ⊢
    --> b : ℕ → ℝ;  T : ℕ → ℕ → ℝ;  r : ℕ
    --> hGA : GaugeOK r (gramA md V b T) LA (fun k => b k + md.dot (T k) md.steady) θA pA
    --> ⊢ ∀ᶠ (n : ℕ) in atTop, FockBound (chain md.q μ κ (n + 1)) r (fun k y => lin (scons (b k) (md.seq (T k))) y) θA (gamma r LA pA)
    refine (tendsto_add_atTop_nat 1).eventually <| fock (u := fun k => scons (b k) (md.seq (T k)))
      hq hb (fun k => HasSum.zero_add (hs.hasSum_seq (T k))) hGA (fun i j => ?_) fun l n y => ?_
    --> i j : ℕ  ⊢ gramA md V b T i j = gramA md V b T j i
    · rw [gramA, gramA, gramC_symm hV, mul_comm]
    --> l : ℕ → ℝ;  n : ℕ;  y : Fin n → ℝ
    --> ⊢ 2 * lin (comb r l fun k => scons (b k) (md.seq (T k))) y - toep md.q y ≤ qform r (gramA md V b T) l
    rw [qform_gramA hV, lin_comb]
    --> ⊢ 2 * ∑ k ∈ range r, l k * lin (scons (b k) (md.seq (T k))) y - toep md.q y ≤ md.form V (comb r l T) (comb r l T) + (∑ k ∈ range r, l k * b k + md.form V (comb r l T) md.C) ^ 2 / (md.q0 - md.form V md.C md.C)
    convert LMI.normSqLE_scons hV hV0 hV1 hC (∑ k ∈ range r, l k * b k) (comb r l T) n y using 3
    --> ⊢ … = lin (scons (∑ k ∈ range r, l k * b k) (md.seq (comb r l T))) y
    cases n with
    --> y : Fin 0 → ℝ
    | zero => simp [lin]
    --> y : Fin (n + 1) → ℝ
    | succ n => simp only [LMI.lin_scons_seq, dot_comb, mul_add, sum_add_distrib, sum_mul, mul_assoc]

end

end PE.Fam

end

section -- PE.FamGlue



/-! The concrete variables of num/fam.py form a `Family`. -/

namespace PE

open Numerics

/-- The single assertion of fam.py, up to unfolding. -/
def FamFacts : Prop :=
  Fam.Checked theModel fam_m mdl_V fam_U fam_A fam_LA fam_LC fam_rho fam_thetaA fam_thetaC
    fam_priceA fam_priceC fam_B fam_c0

/-- This needs that assertion to be the second one of the program. -/
theorem famFacts (h : Facts) : FamFacts := h.2.1

noncomputable def theVars (n k : ℕ) (y : Fin n → ℝ) : ℝ := theModel.dot (fam_U k) (theModel.state y)

theorem theFamily (h : Facts) :
    Family theModel.q mdl_mu mdl_kappa fam_m theVars fam_A fam_B fam_c0 fam_rho fam_thetaA fam_thetaC
      fam_GammaA fam_GammaC :=
  Fam.family (modelFacts h) mdl_V_symm rfl (famFacts h) rfl rfl (fun _ => rfl) fun _ => rfl

end PE

end

section -- PE.HorAux


/-! The recursions by which the numerics compute weights of monomials and cut loops short. -/

namespace PE

open Finset

theorem HorAux.chain {r : ℕ → ℕ → Prop} (tr : ∀ {a b c}, r a b → r b c → r a c) {f : ℕ → ℕ} {n : ℕ}
    (h : ∀ i < n - 1, r (f i) (f (i + 1))) {i j : ℕ} (hij : i < j) (hj : j < n) : r (f i) (f j) := by
  induction j, hij using Nat.le_induction with
  --> hj : i.succ < n  ⊢ r (f i) (f i.succ)
  | base => exact h i (by omega)
  --> hmn✝ : i.succ ≤ j;  ih : j < n → r (f i) (f j);  hj : j + 1 < n  ⊢ r (f i) (f (j + 1))
  | succ j _ ih => exact tr (ih (by omega)) (h j (by omega))

theorem HorAux.inj {m N : ℕ} {ex : ℕ → ℕ → ℕ} {key w : ℕ → ℕ} (h : ∀ i < N - 1, key i < key (i + 1))
    (hk : ∀ i < N, key i = ∑ k ∈ range m, ex i k * w k) :
    ∀ i < N, ∀ j < N, (∀ k < m, ex i k = ex j k) → i = j := by
  intro i hi j hj he
  --> i : ℕ;  hi : i < N;  j : ℕ;  hj : j < N;  he : ∀ k < m, ex i k = ex j k
  have : key i = key j := by
    rw [hk i hi, hk j hj]
    --> ⊢ ∑ k ∈ range m, ex i k * w k = ∑ k ∈ range m, ex j k * w k
    exact sum_congr rfl fun k hk => by rw [he k (mem_range.1 hk)]
  rcases lt_trichotomy i j with l | e | l
  --> l : i < j
  · exact absurd this (chain (r := (· < ·)) lt_trans h l hj).ne
  --> e : i = j
  · exact e
  --> l : j < i
  · exact absurd this (chain (r := (· < ·)) lt_trans h l hi).ne'

theorem HorAux.sum_top {t l : ℕ → ℕ} {q : ℕ}
    (ht : ∀ n, t n = if n = 0 ∨ q < l (n - 1) then n else t (n - 1)) (f : ℕ → ℝ) (n : ℕ) :
    (∑ k ∈ range (t n), if q < l k then f k else 0) = ∑ k ∈ range n, if q < l k then f k else 0 := by
  induction n with
  --> ⊢ (∑ k ∈ range (t 0), if q < l k then f k else 0) = ∑ k ∈ range 0, if q < l k then f k else 0
  | zero => rw [ht, if_pos (.inl rfl)]
  | succ n ih =>
    --> ih : (∑ k ∈ range (t n), if q < l k then f k else 0) = ∑ k ∈ range n, if q < l k then f k else 0
    --> ⊢ (∑ k ∈ range (t (n + 1)), if q < l k then f k else 0) = ∑ k ∈ range (n + 1), if q < l k then f k else 0
    rw [ht]
    --> ⊢ (∑ k ∈ range (if n + 1 = 0 ∨ q < l (n + 1 - 1) then n + 1 else t (n + 1 - 1)), if q < l k then f k else 0) = …
    by_cases h : q < l n <;> simp [h, ih, sum_range_succ]

namespace Mons.OK

variable {M : Mons} {w : ℕ → ℝ}

theorem cut_rec (hM : M.OK) {i n : ℕ} (hi : i < M.N) {c : ℕ → ℕ}
    (hc : ∀ j, c j = if j < M.m then if M.mul i j < n then c (j + 1) else j else j) :
    c 0 = M.cut i n := by
  suffices ∀ t j, j + t = M.m → c j = j + ∑ k ∈ range t, if M.mul i (j + k) < n then 1 else 0 by
    --> this : ∀ (t j : ℕ), j + t = M.m → c j = j + ∑ k ∈ range t, if M.mul i (j + k) < n then 1 else 0
    simpa only [zero_add, Mons.cut] using this M.m 0 (zero_add _)
  intro t
  --> t : ℕ  ⊢ ∀ (j : ℕ), j + t = M.m → c j = j + ∑ k ∈ range t, if M.mul i (j + k) < n then 1 else 0
  induction t with
  --> ⊢ ∀ (j : ℕ), j + 0 = M.m → c j = j + ∑ k ∈ range 0, if M.mul i (j + k) < n then 1 else 0
  | zero => exact fun j hj => by rw [hc, if_neg (by omega), sum_range_zero, add_zero]
  | succ t ih =>
    --> ih : ∀ (j : ℕ), j + t = M.m → c j = j + ∑ k ∈ range t, if M.mul i (j + k) < n then 1 else 0
    --> ⊢ ∀ (j : ℕ), j + (t + 1) = M.m → c j = j + ∑ k ∈ range (t + 1), if M.mul i (j + k) < n then 1 else 0
    intro j hj
    --> j : ℕ;  hj : j + (t + 1) = M.m
    rw [hc, if_pos (by omega), sum_range_succ', add_zero]
    --> ⊢ (if M.mul i j < n then c (j + 1) else j) = j + ((∑ k ∈ range t, if M.mul i (j + (k + 1)) < n then 1 else 0) + if M.mul i j < n then 1 else 0)
    split_ifs with h
    --> h : M.mul i j < n
    --> ⊢ c (j + 1) = j + ((∑ k ∈ range t, if M.mul i (j + (k + 1)) < n then 1 else 0) + 1)
    · simp only [ih (j + 1) (by omega), add_assoc, add_comm 1]
    --> h : ¬M.mul i j < n  ⊢ j = j + ((∑ k ∈ range t, if M.mul i (j + (k + 1)) < n then 1 else 0) + 0)
    · rw [sum_eq_zero fun k hk => if_neg fun h' => h (lt_of_le_of_lt ?_ h'), add_zero, add_zero]
      --> k : ℕ;  hk : k ∈ range t;  h' : M.mul i (j + (k + 1)) < n  ⊢ M.mul i j ≤ M.mul i (j + (k + 1))
      have := mem_range.1 hk
      --> this : k < t
      exact HorAux.chain (r := (· ≤ ·)) le_trans (hM.mul_mono i hi) (by omega) (by omega)

theorem prod_rec (hM : M.OK) {f F : ℕ → ℕ → ℝ} (h0 : ∀ k, F k 0 = 1)
    (h1 : ∀ k e, F k (e + 1) = F k e * f k (e + 1))
    (hw : ∀ i < M.N, w i = if M.par i < i then w (M.par i) * f (M.var i) (M.ex i (M.var i)) else 1) :
    ∀ i < M.N, w i = ∏ k ∈ range M.m, F k (M.ex i k) := by
  intro i
  --> i : ℕ  ⊢ i < M.N → w i = ∏ k ∈ range M.m, F k (M.ex i k)
  induction i using Nat.strong_induction_on with | _ i ih
  --> ih : ∀ m < i, m < M.N → w m = ∏ k ∈ range M.m, F k (M.ex m k)
  intro hi
  --> hi : i < M.N
  rw [hw i hi]
  --> ⊢ (if M.par i < i then w (M.par i) * f (M.var i) (M.ex i (M.var i)) else 1) = ∏ k ∈ range M.m, F k (M.ex i k)
  rcases eq_or_ne i 0 with rfl | i0
  --> ih : ∀ m < 0, m < M.N → w m = ∏ k ∈ range M.m, F k (M.ex m k);  hi : 0 < M.N
  --> ⊢ (if M.par 0 < 0 then w (M.par 0) * f (M.var 0) (M.ex 0 (M.var 0)) else 1) = ∏ k ∈ range M.m, F k (M.ex 0 k)
  · rw [if_neg (Nat.not_lt_zero _), prod_eq_one fun k hk => by rw [hM.ex_zero k (mem_range.1 hk), h0]]
  --> i0 : i ≠ 0
  obtain ⟨hp, hv, hm⟩ := hM.par i hi i0
  --> hp : M.par i < i;  hv : M.var i < M.m;  hm : M.mul (M.par i) (M.var i) = i
  have he := hM.ex_mul _ (hp.trans hi) _ hv (by omega)
  --> he : ∀ k < M.m, M.ex (M.mul (M.par i) (M.var i)) k = M.ex (M.par i) k + if k = M.var i then 1 else 0
  rw [hm] at he
  --> he : ∀ k < M.m, M.ex i k = M.ex (M.par i) k + if k = M.var i then 1 else 0
  have step : ∀ k ∈ range M.m,
      F k (M.ex i k) = F k (M.ex (M.par i) k) * if k = M.var i then f k (M.ex i k) else 1 := by
    intro k hk
    --> k : ℕ;  hk : k ∈ range M.m
    rw [he k (mem_range.1 hk)]
    --> ⊢ F k (M.ex (M.par i) k + if k = M.var i then 1 else 0) = F k (M.ex (M.par i) k) * if k = M.var i then f k (M.ex (M.par i) k + if k = M.var i then 1 else 0) else 1
    split_ifs <;> simp [h1]
  rw [if_pos hp, ih _ hp (hp.trans hi), prod_congr rfl step, prod_mul_distrib, prod_ite_eq',
    if_pos (mem_range.2 hv)]

theorem fockWt_rec (hM : M.OK) {θ : ℕ → ℝ} (hw : ∀ i < M.N,
    w i = if M.par i < i then w (M.par i) * (M.ex i (M.var i) * (1 / θ (M.var i) ^ 2)) else 1) :
    ∀ i < M.N, w i = fockWt M.m θ (M.ex i) :=
  hM.prod_rec (f := fun k e => e * (1 / θ k ^ 2)) (F := fun k e => e.factorial / (θ k ^ 2) ^ e)
    (by simp) (fun k e => by push_cast [Nat.factorial_succ]; ring) hw

theorem pow_rec (hM : M.OK) {ρ : ℕ → ℝ}
    (hw : ∀ i < M.N, w i = if M.par i < i then w (M.par i) * ρ (M.var i) else 1) :
    ∀ i < M.N, w i = ∏ k ∈ range M.m, ρ k ^ M.ex i k :=
  hM.prod_rec (f := fun k _ => ρ k) (F := fun k e => ρ k ^ e) (by simp) (fun _ _ => pow_succ _ _) hw

end Mons.OK

end PE

end

section -- PE.HorGlue



/-! The monomials and the Horner scheme of hor.py are valid. -/

namespace PE

open Numerics Finset

noncomputable def theMons : Mons :=
  ⟨fam_m, mon_N, mon_ex, mon_mul, mon_var, mon_par, mon_nd, mon_dv, mon_dq, mon_gam, mon_idx⟩

noncomputable def theHorner : Horner := ⟨hor_na, hor_h, hor_len, hor_nk, hor_reach, hor_G⟩

/-- The single assertion of hor.py. -/
def HorFacts : Prop :=
  (2 ≤ fam_m ∧ 0 < mon_N ∧ (∀ k < fam_m, mon_ex 0 k = 0) ∧
    (∀ i < mon_N - 1, mon_key i < mon_key (i + 1)) ∧
    (∀ i < mon_N, mon_key i = ∑ k ∈ range fam_m, mon_ex i k * mon_weight k) ∧
    (∀ i < mon_N, ∀ j < fam_m, mon_N ≤ mon_mul i j ∨
      ∀ k < fam_m, mon_ex (mon_mul i j) k = mon_ex i k + if k = j then 1 else 0) ∧
    (∀ i < mon_N, ∀ j < fam_m - 1, mon_mul i j ≤ mon_mul i (j + 1)) ∧
    (∀ i < mon_N, i = 0 ∨ mon_par i < i ∧ mon_var i < fam_m ∧ mon_mul (mon_par i) (mon_var i) = i) ∧
    (∀ u < mon_N, ∀ k < mon_var u + 1,
      mon_N ≤ mon_mul u k ∨ mon_par (mon_mul u k) = u ∧ mon_var (mon_mul u k) = k) ∧
    (∀ i < mon_N, ∀ s < mon_nd i,
      mon_dq i s < mon_N ∧ mon_dv i s < fam_m ∧ mon_mul (mon_dq i s) (mon_dv i s) = i) ∧
    (∀ i < mon_N, ∀ s < mon_nd i - 1, mon_dv i s < mon_dv i (s + 1)) ∧
    (∀ i < mon_N, mon_nd i = ∑ k ∈ range fam_m, min (mon_ex i k) 1) ∧
    ∀ i < mon_N, mon_gam i < mon_N ∧ mon_idx (mon_gam i) (mon_ex i 0) (mon_ex i 1) = i ∧
      ∀ k < fam_m, mon_ex (mon_gam i) k = if k < 2 then 0 else mon_ex i k) ∧
  (∀ i < mon_N, mon_deg i = ∑ k ∈ range fam_m, mon_ex i k) ∧
  ∀ u < mon_N, ∀ a < hor_na u,
    (mon_ex u 0 = 0 ∧ 0 < hor_len u a ∧ hor_len u a ≤ mon_N ∧ hor_reach u a ≤ mon_N ∧
      hor_nk u a ≤ mon_var u ∧ hor_nk u a < fam_m) ∧
    (u = 0 ∨ a < hor_na (mon_par u) ∧ mon_var u ≤ hor_nk (mon_par u) a ∧
      hor_len u a ≤ hor_reach (mon_par u) a) ∧
    mon_deg u < 26 ∧ hor_rowU (hor_off u + a) = u ∧
    (∀ i < hor_len u a, hor_row (mon_deg u) (hor_at u a + i) = hor_off u + a) ∧
    ∀ k < hor_nk u a, hor_kidLen (hor_slot (hor_off u + a) + k) = hor_len (mon_mul u (k + 1)) a ∧
      (hor_len (mon_mul u (k + 1)) a = 0 ∨
        hor_kidAt (hor_slot (hor_off u + a) + k) = hor_at (mon_mul u (k + 1)) a ∧
        mon_deg u + 1 = mon_deg (mon_mul u (k + 1)))

theorem hor_G_root (a i : ℕ) : hor_G 0 a i = hor_G0 (hor_at 0 a + i) := by
  rw [hor_G, mon_deg, if_neg (Nat.not_lt_zero _), hor_level, if_pos rfl]

/-- The table of level `d`, from the table `G` of the next level. -/
noncomputable def HorAux.step (G : ℕ → ℝ) (d p : ℕ) : ℝ :=
  let r := hor_row d p
  let i := p - (hor_pos r - hor_base d)
  if i = 0 then hor_coef r else
    ∑ s ∈ range (mon_nd i), ∑ k ∈ range (hor_top (hor_slot r) (mon_dq i s) (hor_rowNk r)),
      if mon_dq i s < hor_kidLen (hor_slot r + k) then
        fam_A (k + 1) (mon_dv i s) * G (hor_kidAt (hor_slot r + k) + mon_dq i s) else 0

theorem HorAux.level_eq {d : ℕ} (hd : d < 26) : hor_level d = step (hor_level (d + 1)) d := by
  unfold hor_level
  interval_cases d
  --> hd : 0 < 26  ⊢ (long)
  all_goals
    simp only [Nat.reduceAdd, Nat.reduceEqDiff, ↓reduceIte]
    rfl

namespace HorFacts

theorem mons (h : HorFacts) : theMons.OK := by
  obtain ⟨h1, h2, h3, h4, h5, h6, h7, h8, h9, h10, h11, h12, h13⟩ := h.1
  --> h1 : 2 ≤ fam_m;  h2 : 0 < mon_N;  h3 : ∀ k < fam_m, mon_ex 0 k = 0
  --> h4 : ∀ i < mon_N - 1, mon_key i < mon_key (i + 1)
  --> h5 : ∀ i < mon_N, mon_key i = ∑ k ∈ range fam_m, mon_ex i k * mon_weight k
  --> h6 : ∀ i < mon_N, ∀ j < fam_m, mon_N ≤ mon_mul i j ∨ ∀ k < fam_m, mon_ex (mon_mul i j) k = mon_ex i k + if k = j then 1 else 0
  --> h7 : ∀ i < mon_N, ∀ j < fam_m - 1, mon_mul i j ≤ mon_mul i (j + 1)
  --> h8 : ∀ i < mon_N, i = 0 ∨ mon_par i < i ∧ mon_var i < fam_m ∧ mon_mul (mon_par i) (mon_var i) = i
  --> h9 : ∀ u < mon_N, ∀ k < mon_var u + 1, mon_N ≤ mon_mul u k ∨ mon_par (mon_mul u k) = u ∧ mon_var (mon_mul u k) = k
  --> h10 : ∀ i < mon_N, ∀ s < mon_nd i, mon_dq i s < mon_N ∧ mon_dv i s < fam_m ∧ mon_mul (mon_dq i s) (mon_dv i s) = i
  --> h11 : ∀ i < mon_N, ∀ s < mon_nd i - 1, mon_dv i s < mon_dv i (s + 1)
  --> h12 : ∀ i < mon_N, mon_nd i = ∑ k ∈ range fam_m, min (mon_ex i k) 1
  --> h13 : ∀ i < mon_N, mon_gam i < mon_N ∧ mon_idx (mon_gam i) (mon_ex i 0) (mon_ex i 1) = i ∧ ∀ k < fam_m, mon_ex (mon_gam i) k = if k < 2 then 0 else mon_ex i k
  constructor <;> dsimp only [theMons]
  --> ⊢ 2 ≤ fam_m
  exacts [h1, h2, h3, HorAux.inj h4 h5, fun i hi j hj hm => (h6 i hi j hj).resolve_left hm.not_ge, h7,
    fun i hi => (h8 i hi).resolve_left,
    fun u hu k _ hk hm => (h9 u hu k (Nat.lt_succ_of_le hk)).resolve_left hm.not_ge,
    h10, h11, h12, h13]

theorem deg (h : HorFacts) : ∀ i < mon_N, mon_deg i = theMons.deg i := h.2.1

theorem sum_kids (h : HorFacts) {u a : ℕ} (hu : u < mon_N) (ha : a < hor_na u) (q : ℕ)
    (f : ℕ → ℝ → ℝ) :
    (∑ k ∈ range (hor_top (hor_slot (hor_off u + a)) q (hor_rowNk (hor_off u + a))),
      if q < hor_kidLen (hor_slot (hor_off u + a) + k) then
        f k (hor_level (mon_deg u + 1) (hor_kidAt (hor_slot (hor_off u + a) + k) + q)) else 0) =
    ∑ k ∈ range (hor_nk u a),
      if q < hor_len (mon_mul u (k + 1)) a then f k (hor_G (mon_mul u (k + 1)) a q) else 0 := by
  rw [HorAux.sum_top (l := fun k => hor_kidLen (hor_slot (hor_off u + a) + k)) (hor_top.eq_1 _ q)]
  --> ⊢ (∑ k ∈ range (hor_rowNk (hor_off u + a)), …) = …
  refine sum_congr rfl fun k hk => ?_
  --> k : ℕ;  hk : k ∈ range (hor_nk u a)  ⊢ (if … then … else 0) = …
  obtain ⟨e, z | ⟨e1, e2⟩⟩ := (h.2.2 u hu a ha).2.2.2.2.2 k (mem_range.1 hk)
  --> e : hor_kidLen (hor_slot (hor_off u + a) + k) = hor_len (mon_mul u (k + 1)) a
  --> z : hor_len (mon_mul u (k + 1)) a = 0
  · rw [e, z, if_neg (Nat.not_lt_zero _), if_neg (Nat.not_lt_zero _)]
  --> e : hor_kidLen (hor_slot (hor_off u + a) + k) = hor_len (mon_mul u (k + 1)) a
  --> e1 : hor_kidAt (hor_slot (hor_off u + a) + k) = hor_at (mon_mul u (k + 1)) a
  --> e2 : mon_deg u + 1 = mon_deg (mon_mul u (k + 1))
  · rw [e, e1, e2, hor_G]

theorem horner (h : HorFacts) : theHorner.OK theMons fam_A := by
  constructor <;> dsimp only [theMons, theHorner]
  --> ⊢ ∀ (u a : ℕ), ¬(u < mon_N ∧ a < hor_na u) → hor_len u a = 0
  · exact fun u a hn => if_neg hn
  --> ⊢ ∀ u < mon_N, ∀ a < hor_na u, mon_ex u 0 = 0 ∧ 0 < hor_len u a ∧ hor_len u a ≤ mon_N ∧ hor_reach u a ≤ mon_N ∧ hor_nk u a ≤ mon_var u ∧ hor_nk u a < fam_m
  · exact fun u hu a ha => (h.2.2 u hu a ha).1
  --> ⊢ ∀ u < mon_N, ∀ a < hor_na u, u ≠ 0 → a < hor_na (mon_par u) ∧ mon_var u ≤ hor_nk (mon_par u) a ∧ hor_len u a ≤ hor_reach (mon_par u) a
  · exact fun u hu a ha => (h.2.2 u hu a ha).2.1.resolve_left
  --> ⊢ ∀ u < mon_N, ∀ a < hor_na u, ∀ i < hor_len u a, hor_G u a i = if i = 0 then hor_h u a else ∑ s ∈ range (mon_nd i), ∑ k ∈ range (hor_nk u a), if mon_dq i s < hor_len (mon_mul u (k + 1)) a then fam_A (k + 1) (mon_dv i s) * hor_G (mon_mul u (k + 1)) a (mon_dq i s) else 0
  intro u hu a ha i hi
  --> u : ℕ;  hu : u < mon_N;  a : ℕ;  ha : a < hor_na u;  i : ℕ;  hi : i < hor_len u a
  obtain ⟨-, -, hd, -, hr, -⟩ := h.2.2 u hu a ha
  --> hd : mon_deg u < 26;  hr : ∀ i < hor_len u a, hor_row (mon_deg u) (hor_at u a + i) = hor_off u + a
  have e : hor_at u a + i - (hor_pos (hor_off u + a) - hor_base (mon_deg u)) = i := by
    rw [hor_at, Nat.add_sub_cancel_left]
  rw [hor_G, HorAux.level_eq hd]
  --> ⊢ HorAux.step (hor_level (mon_deg u + 1)) (mon_deg u) (hor_at u a + i) = …
  simp only [HorAux.step, hr i hi, e, hor_h]
  --> ⊢ (if i = 0 then hor_coef (hor_off u + a) else ∑ x ∈ range (mon_nd i), ∑ x_1 ∈ range (hor_top (hor_slot (hor_off u + a)) (mon_dq i x) (hor_rowNk (hor_off u + a))), if mon_dq i x < hor_kidLen (hor_slot (hor_off u + a) + x_1) then fam_A (x_1 + 1) (mon_dv i x) * hor_level (mon_deg u + 1) (hor_kidAt (hor_slot (hor_off u + a) + x_1) + mon_dq i x) else 0) = if i = 0 then hor_coef (hor_off u + a) else …
  exact if_congr .rfl rfl <| sum_congr rfl fun s _ =>
    h.sum_kids hu ha _ fun k x => fam_A (k + 1) (mon_dv i s) * x

theorem wt (h : HorFacts) (b : ℕ) :
    ∀ i < mon_N, hor_wt b i = fockWt fam_m (fun j => fam_thetaA (b * fam_m + j)) (mon_ex i) :=
  h.mons.fockWt_rec fun i _ => hor_wt.eq_1 b i

theorem errA (h : HorFacts) : hor_errA = PE.errA theHorner theMons fam_A fam_thetaA := by
  refine sum_congr rfl fun u hu => sum_congr rfl fun a ha => ?_
  --> u : ℕ;  hu : u ∈ range theMons.N;  a : ℕ;  ha : a ∈ range (theHorner.na u)  ⊢ (long)
  replace hu : u < mon_N := mem_range.1 hu
  replace ha : a < hor_na u := mem_range.1 ha
  obtain ⟨hrow, -, -, hU, -⟩ := h.2.2 u hu a ha
  --> hrow : mon_ex u 0 = 0 ∧ 0 < hor_len u a ∧ hor_len u a ≤ mon_N ∧ hor_reach u a ≤ mon_N ∧ hor_nk u a ≤ mon_var u ∧ hor_nk u a < fam_m
  --> hU : hor_rowU (hor_off u + a) = u  ⊢ (long)
  have hl : hor_rowLen (hor_off u + a) = hor_len u a := by rw [hor_len, if_pos ⟨hu, ha⟩]
  simp only [h.wt 0 u hu, zero_mul, zero_add, hor_rowErr, hU, hl]
  refine congrArg _ (sum_congr rfl fun i hi => ?_)
  --> i : ℕ;  hi : i ∈ range (theHorner.reach u a)  ⊢ (long)
  replace hi : i < mon_N := (mem_range.1 hi).trans_le hrow.2.2.2.1
  rw [hor_lost, h.sum_kids hu ha i fun k x => |x| * hor_tail (k + 1) (mon_cut i (hor_len u a) 0),
    h.mons.cut_rec hi (mon_cut.eq_1 i _), hor_wtOld, h.wt 1 i hi, h.deg i hi, one_mul]
  rfl

end HorFacts

end PE

end

section -- PE.StageA


/-! Horner's rule with truncation. -/

namespace PE

open MeasureTheory Finset

namespace StageAAux

variable {Ω : Type}

/-! ### Monomials -/

theorem monom_congr {n : ℕ} {α β : ℕ → ℕ} (h : ∀ k < n, α k = β k) (Y : ℕ → Ω → ℝ) (ω : Ω) :
    monom n Y α ω = monom n Y β ω :=
  prod_congr rfl fun k hk => by rw [h k (mem_range.1 hk)]

theorem fockWt_congr {n : ℕ} {α β : ℕ → ℕ} (h : ∀ k < n, α k = β k) (θ : ℕ → ℝ) :
    fockWt n θ α = fockWt n θ β :=
  prod_congr rfl fun k hk => by rw [h k (mem_range.1 hk)]

/-- Multiplication by the `a`-th power of variable `j`. -/
def bump (α : ℕ → ℕ) (j a k : ℕ) : ℕ := α k + if k = j then a else 0

theorem prod_bump {n j a : ℕ} {α : ℕ → ℕ} {c : ℝ} (f : ℕ → ℕ → ℝ) (hj : j < n)
    (h : f j (α j + a) = f j (α j) * c) :
    ∏ k ∈ range n, f k (bump α j a k) = (∏ k ∈ range n, f k (α k)) * c := by
  have (k : ℕ) : f k (bump α j a k) = f k (α k) * if k = j then c else 1 := by
    by_cases e : k = j <;> simp [bump, e, h]
  simp only [this, prod_mul_distrib]
  --> ⊢ ((∏ x ∈ range n, f x (α x)) * ∏ x ∈ range n, if x = j then c else 1) = (∏ x ∈ range n, f x (α x)) * c
  simp [hj]

theorem monom_bump {n j : ℕ} (hj : j < n) (Y : ℕ → Ω → ℝ) (α : ℕ → ℕ) (a : ℕ) (ω : Ω) :
    monom n Y (bump α j a) ω = monom n Y α ω * Y j ω ^ a :=
  prod_bump (fun k e => Y k ω ^ e) hj (pow_add _ _ _)

theorem fockWt_bump_one {n j : ℕ} (hj : j < n) (θ : ℕ → ℝ) (α : ℕ → ℕ) :
    fockWt n θ (bump α j 1) = fockWt n θ α * ((α j + 1) / θ j ^ 2) := by
  refine prod_bump (fun k e => e.factorial / (θ k ^ 2) ^ e) hj ?_
  --> ⊢ ↑(α j + 1).factorial / (θ j ^ 2) ^ (α j + 1) = ↑(α j).factorial / (θ j ^ 2) ^ α j * ((↑(α j) + 1) / θ j ^ 2)
  push_cast [Nat.factorial_succ]
  --> ⊢ (↑(α j) + 1) * ↑(α j).factorial / (θ j ^ 2) ^ (α j + 1) = …
  ring

theorem fockWt_bump {n j : ℕ} {α : ℕ → ℕ} (hj : j < n) (h : α j = 0) (θ : ℕ → ℝ) (a : ℕ) :
    fockWt n θ (bump α j a) = fockWt n θ α * powWt (θ j) a :=
  prod_bump (fun k e => e.factorial / (θ k ^ 2) ^ e) hj (by simp [h, powWt])

/-! ### Consequences of `FockBound` -/

section Fock

variable [MeasurableSpace Ω] {ν : Measure Ω} {n : ℕ} {Y : ℕ → Ω → ℝ} {θ : ℕ → ℝ} {Γ : ℝ}
  {ι : Type} {s : Finset ι} {J : Finset ℕ}

theorem fockWt_pos (hF : FockBound ν n Y θ Γ) (α : ℕ → ℕ) : 0 < fockWt n θ α :=
  prod_pos fun k hk => by
    --> ⊢ 0 < ↑(α k).factorial / (θ k ^ 2) ^ α k
    have := hF.pos k (mem_range.1 hk)
    --> this : 0 < θ k
    positivity

/-- A monomial may be repeated, with weights that add up to at most one. -/
theorem bound_weighted (hF : FockBound ν n Y θ Γ) (α : ι → ℕ → ℕ) (w : ι → ℝ)
    (h : ∀ t ∈ s, ∑ t' ∈ s with ∀ k < n, α t' k = α t k, w t' ≤ 1) :
    ∑ t ∈ s, w t * ((∫ ω, monom n Y (α t) ω ∂ν) ^ 2 / fockWt n θ (α t)) ≤ Γ := by
  classical
  let β (t : ι) (k : ℕ) : ℕ := if k < n then α t k else 0
  have hβ (t t' : ι) : β t' = β t ↔ ∀ k < n, α t' k = α t k := by
    simp only [funext_iff, β]
    --> ⊢ (∀ (x : ℕ), (if x < n then α t' x else 0) = if x < n then α t x else 0) ↔ ∀ k < n, α t' k = α t k
    exact forall_congr' fun k => by split_ifs <;> simp [*]
  refine le_trans ?_ (hF.bound (s.image β) id ?_)
  --> ⊢ … ≤ ∑ i ∈ image β s, (∫ (ω : Ω), monom n Y (id i) ω ∂ν) ^ 2 / fockWt n θ (id i)
  · rw [← sum_fiberwise_of_maps_to (g := β) fun t => mem_image_of_mem β]
    --> ⊢ ∑ j ∈ image β s, ∑ i ∈ s with β i = j, w i * ((∫ (ω : Ω), monom n Y (α i) ω ∂ν) ^ 2 / fockWt n θ (α i)) ≤ …
    refine sum_le_sum (forall_mem_image.2 fun t ht => ?_)
    --> t : ι;  ht : t ∈ s
    --> ⊢ ∑ i ∈ s with β i = β t, … ≤ (∫ (ω : Ω), monom n Y (id (β t)) ω ∂ν) ^ 2 / fockWt n θ (id (β t))
    have := fockWt_pos hF (β t)
    --> this : 0 < fockWt n θ (β t)
    refine le_trans (le_of_eq ?_) (mul_le_of_le_one_left (by positivity) (h t ht))
    --> ⊢ … = (∑ t' ∈ s with ∀ k < n, α t' k = α t k, w t') * (… / fockWt n θ (id (β t)))
    rw [sum_mul]
    --> ⊢ … = ∑ i ∈ s with ∀ k < n, α i k = α t k, w i * …
    refine sum_congr (by simp only [hβ]) fun t' ht' => ?_
    --> t' : ι;  ht' : t' ∈ {t' ∈ s | ∀ k < n, α t' k = α t k}
    --> ⊢ w t' * ((∫ (ω : Ω), monom n Y (α t') ω ∂ν) ^ 2 / fockWt n θ (α t')) = w t' * …
    have e : ∀ k < n, α t' k = β t k := fun k hk => by simp [β, hk, (mem_filter.1 ht').2 k hk]
    simp only [monom_congr e, fockWt_congr e, id]
  --> ⊢ ∀ i ∈ image β s, ∀ j ∈ image β s, (∀ k < n, id i k = id j k) → i = j
  · simp only [forall_mem_image, hβ]
    --> ⊢ ∀ ⦃x : ι⦄, x ∈ s → ∀ ⦃x_1 : ι⦄, x_1 ∈ s → (∀ k < n, id (β x) k = id (β x_1) k) → ∀ k < n, α x k = α x_1 k
    exact fun t _ t' _ e k hk => by simpa [β, hk] using e k hk

/-- The squared norm of the functional `v ↦ ∫ monom α * ∑ j ∈ J, v j * Y j`. -/
noncomputable def dualSq (ν : Measure Ω) (n : ℕ) (Y : ℕ → Ω → ℝ) (θ : ℕ → ℝ) (J : Finset ℕ)
    (α : ℕ → ℕ) : ℝ :=
  ∑ j ∈ J, (θ j * ∫ ω, monom n Y (bump α j 1) ω ∂ν) ^ 2

theorem dualSq_nonneg (α : ℕ → ℕ) : 0 ≤ dualSq ν n Y θ J α :=
  sum_nonneg fun _ _ => sq_nonneg _

theorem sum_dualSq_le (hF : FockBound ν n Y θ Γ) (hJ : ∀ j ∈ J, j < n) {α : ι → ℕ → ℕ}
    (hα : ∀ t ∈ s, ∀ t' ∈ s, (∀ k < n, α t k = α t' k) → t = t') :
    ∑ t ∈ s, dualSq ν n Y θ J (α t) / (fockWt n θ (α t) * ((∑ j ∈ J, α t j : ℕ) + 1)) ≤ Γ := by
  let w (β : ℕ → ℕ) (j : ℕ) : ℝ := β j / ∑ k ∈ J, (β k : ℝ)
  refine le_trans (le_of_eq ?_) (bound_weighted (s := s ×ˢ J) hF (fun p => bump (α p.1) p.2 1)
    (fun p => w (bump (α p.1) p.2 1) p.2) fun p _ => ?_)
  --> ⊢ … = ∑ t ∈ s ×ˢ J, w (bump (α t.1) t.2 1) t.2 * ((∫ (ω : Ω), monom n Y (bump (α t.1) t.2 1) ω ∂ν) ^ 2 / fockWt n θ (bump (α t.1) t.2 1))
  · simp only [sum_product, dualSq, sum_div]
    --> ⊢ ∑ t ∈ s, ∑ i ∈ J, (θ i * ∫ (ω : Ω), monom n Y (bump (α t) i 1) ω ∂ν) ^ 2 / … = ∑ x ∈ s, ∑ x_1 ∈ J, w (bump (α x) x_1 1) x_1 * ((∫ (ω : Ω), monom n Y (bump (α x) x_1 1) ω ∂ν) ^ 2 / fockWt n θ (bump (α x) x_1 1))
    refine sum_congr rfl fun t _ => sum_congr rfl fun j hj => ?_
    --> t : ι;  x✝ : t ∈ s;  j : ℕ;  hj : j ∈ J
    --> ⊢ (θ j * ∫ (ω : Ω), monom n Y (bump (α t) j 1) ω ∂ν) ^ 2 / … = w (bump (α t) j 1) j * ((∫ (ω : Ω), monom n Y (bump (α t) j 1) ω ∂ν) ^ 2 / fockWt n θ (bump (α t) j 1))
    have e : w (bump (α t) j 1) j = (α t j + 1) / ((∑ j ∈ J, α t j : ℕ) + 1) := by
      simp [w, bump, sum_add_distrib, hj]
    have := fockWt_pos hF (α t)
    --> this : 0 < fockWt n θ (α t)
    have := hF.pos j (hJ j hj)
    --> this : 0 < θ j
    rw [e, fockWt_bump_one (hJ j hj)]
    --> ⊢ … = (↑(α t j) + 1) / (↑(∑ j ∈ J, α t j) + 1) * (… / (fockWt n θ (α t) * ((↑(α t j) + 1) / θ j ^ 2)))
    field_simp
  --> p : ι × ℕ;  x✝ : p ∈ s ×ˢ J
  --> ⊢ ∑ t' ∈ s ×ˢ J with ∀ k < n, bump (α t'.1) t'.2 1 k = bump (α p.1) p.2 1 k, w (bump (α t'.1) t'.2 1) t'.2 ≤ 1
  · generalize bump (α p.1) p.2 1 = β
    --> β : ℕ → ℕ
    --> ⊢ ∑ t' ∈ s ×ˢ J with ∀ k < n, bump (α t'.1) t'.2 1 k = β k, w (bump (α t'.1) t'.2 1) t'.2 ≤ 1
    calc _ = ∑ p ∈ s ×ˢ J with ∀ k < n, bump (α p.1) p.2 1 k = β k, w β p.2 := ?_
      _ ≤ ∑ j ∈ J, w β j := ?_
      _ ≤ 1 := by rw [← sum_div]; /-> ⊢ (∑ i ∈ J, ↑(β i)) / ∑ k ∈ J, ↑(β k) ≤ 1 -/ exact div_self_le_one _
    --> ⊢ … = ∑ p ∈ s ×ˢ J with ∀ k < n, bump (α p.1) p.2 1 k = β k, w β p.2
    · refine sum_congr rfl fun p hp => ?_
      --> x✝ : p✝ ∈ s ×ˢ J;  hp : p ∈ {p ∈ s ×ˢ J | ∀ k < n, bump (α p.1) p.2 1 k = β k}
      --> ⊢ w (bump (α p.1) p.2 1) p.2 = w β p.2
      simp only [mem_filter, mem_product] at hp
      --> hp : (p.1 ∈ s ∧ p.2 ∈ J) ∧ ∀ k < n, bump (α p.1) p.2 1 k = β k
      have e (k) (hk : k ∈ J) : (bump (α p.1) p.2 1 k : ℝ) = β k := by rw [hp.2 k (hJ k hk)]
      simp only [w, e _ hp.1.2, sum_congr rfl e]
    --> ⊢ ∑ p ∈ s ×ˢ J with ∀ k < n, bump (α p.1) p.2 1 k = β k, w β p.2 ≤ ∑ j ∈ J, w β j
    · rw [← sum_image (f := w β) (g := Prod.snd)]
      --> ⊢ ∑ x ∈ image Prod.snd ({p ∈ s ×ˢ J | ∀ k < n, bump (α p.1) p.2 1 k = β k}), w β x ≤ ∑ j ∈ J, w β j
      · refine sum_le_sum_of_subset_of_nonneg (image_subset_iff.2 fun p hp => ?_)
          fun _ _ _ => by positivity
        --> x✝ : p✝ ∈ s ×ˢ J;  hp : p ∈ {p ∈ s ×ˢ J | ∀ k < n, bump (α p.1) p.2 1 k = β k}  ⊢ p.2 ∈ J
        exact (mem_product.1 (mem_filter.1 hp).1).2
      --> ⊢ Set.InjOn Prod.snd ↑({p ∈ s ×ˢ J | ∀ k < n, bump (α p.1) p.2 1 k = β k})
      · rintro ⟨t, j⟩ h ⟨t', j'⟩ h' (rfl : j = j')
        --> t : ι;  j : ℕ;  h : (t, j) ∈ ↑({p ∈ s ×ˢ J | ∀ k < n, bump (α p.1) p.2 1 k = β k});  t' : ι
        --> h' : (t', j) ∈ ↑({p ∈ s ×ˢ J | ∀ k < n, bump (α p.1) p.2 1 k = β k})  ⊢ (t, j) = (t', j)
        simp only [mem_coe, mem_filter, mem_product] at h h'
        --> h : (t ∈ s ∧ j ∈ J) ∧ ∀ k < n, bump (α t) j 1 k = β k
        --> h' : (t' ∈ s ∧ j ∈ J) ∧ ∀ k < n, bump (α t') j 1 k = β k
        rw [hα t h.1.1 t' h'.1.1 fun k hk => add_right_cancel ((h.2 k hk).trans (h'.2 k hk).symm)]

/-- Cauchy–Schwarz. -/
theorem sq_sum_le (hF : FockBound ν n Y θ Γ) (hJ : ∀ j ∈ J, j < n) {α : ι → ℕ → ℕ}
    (hα : ∀ t ∈ s, ∀ t' ∈ s, (∀ k < n, α t k = α t' k) → t = t') {r T W : ι → ℝ}
    (hr : ∀ t ∈ s, |r t| ≤ T t * √(dualSq ν n Y θ J (α t)))
    (hW : ∀ t ∈ s, W t = fockWt n θ (α t) * ((∑ j ∈ J, α t j : ℕ) + 1)) :
    (∑ t ∈ s, r t) ^ 2 ≤ Γ * ∑ t ∈ s, W t * T t ^ 2 := by
  have pos (t) (ht : t ∈ s) : 0 < W t := by
    have := fockWt_pos hF (α t)
    --> this : 0 < fockWt n θ (α t)
    rw [hW t ht]
    --> ⊢ 0 < fockWt n θ (α t) * (↑(∑ j ∈ J, α t j) + 1)
    positivity
  have nn (t) (ht : t ∈ s) : 0 ≤ W t * T t ^ 2 := mul_nonneg (pos t ht).le (sq_nonneg _)
  refine le_trans ?_ (mul_le_mul_of_nonneg_right (sum_dualSq_le hF hJ hα) (sum_nonneg nn))
  --> ⊢ (∑ t ∈ s, r t) ^ 2 ≤ (∑ t ∈ s, dualSq ν n Y θ J (α t) / (fockWt n θ (α t) * (↑(∑ j ∈ J, α t j) + 1))) * ∑ t ∈ s, W t * T t ^ 2
  refine sum_sq_le_sum_mul_sum_of_sq_le_mul s (fun t ht => ?_) nn fun t ht => ?_ <;> rw [← hW t ht]
  --> t : ι;  ht : t ∈ s  ⊢ 0 ≤ dualSq ν n Y θ J (α t) / W t
  · exact div_nonneg (dualSq_nonneg _) (pos t ht).le
  --> t : ι;  ht : t ∈ s  ⊢ r t ^ 2 ≤ dualSq ν n Y θ J (α t) / W t * (W t * T t ^ 2)
  · have := pos t ht
    --> this : 0 < W t
    grw [← sq_abs, hr t ht]
    --> ⊢ (T t * √(dualSq ν n Y θ J (α t))) ^ 2 ≤ dualSq ν n Y θ J (α t) / W t * (W t * T t ^ 2)
    rw [mul_pow, Real.sq_sqrt (dualSq_nonneg _)]
    --> ⊢ T t ^ 2 * dualSq ν n Y θ J (α t) ≤ dualSq ν n Y θ J (α t) / W t * (W t * T t ^ 2)
    exact le_of_eq (by field_simp)

theorem integral_mul_sum (hF : FockBound ν n Y θ Γ) (hJ : ∀ j ∈ J, j < n) (α : ℕ → ℕ) (v : ℕ → ℝ) :
    Integrable (fun ω => monom n Y α ω * ∑ j ∈ J, v j * Y j ω) ν ∧
    |∫ ω, monom n Y α ω * ∑ j ∈ J, v j * Y j ω ∂ν| ≤
      √(∑ j ∈ J, (v j / θ j) ^ 2) * √(dualSq ν n Y θ J α) := by
  have e (ω : Ω) : monom n Y α ω * ∑ j ∈ J, v j * Y j ω = ∑ j ∈ J, v j * monom n Y (bump α j 1) ω := by
    rw [mul_sum]
    --> ⊢ ∑ i ∈ J, monom n Y α ω * (v i * Y i ω) = ∑ j ∈ J, v j * monom n Y (bump α j 1) ω
    exact sum_congr rfl fun j hj => by rw [monom_bump (hJ j hj)]; /-> j : ℕ;  hj : j ∈ J  ⊢ monom n Y α ω * (v j * Y j ω) = v j * (monom n Y α ω * Y j ω ^ 1) -/ ring
  have hi (j) (_ : j ∈ J) := (hF.integrable (bump α j 1)).const_mul (v j)
  --> hi : ∀ j ∈ J, Integrable (fun x => v j * monom n Y (bump α j 1) x) ν
  simp only [e]
  --> ⊢ Integrable (fun ω => ∑ j ∈ J, v j * monom n Y (bump α j 1) ω) ν ∧ |∫ (ω : Ω), ∑ j ∈ J, v j * monom n Y (bump α j 1) ω ∂ν| ≤ …
  refine ⟨integrable_finsetSum _ hi, ?_⟩
  --> ⊢ |∫ (ω : Ω), ∑ j ∈ J, v j * monom n Y (bump α j 1) ω ∂ν| ≤ √(∑ j ∈ J, (v j / θ j) ^ 2) * √(dualSq ν n Y θ J α)
  rw [integral_finsetSum _ hi, ← Real.sqrt_mul' _ (dualSq_nonneg _)]
  --> ⊢ |∑ i ∈ J, ∫ (a : Ω), v i * monom n Y (bump α i 1) a ∂ν| ≤ √((∑ j ∈ J, (v j / θ j) ^ 2) * dualSq ν n Y θ J α)
  refine Real.abs_le_sqrt (le_trans (le_of_eq ?_) (sum_mul_sq_le_sq_mul_sq _ _ _))
  --> ⊢ (∑ i ∈ J, …) ^ 2 = (∑ i ∈ J, v i / θ i * (θ i * ∫ (ω : Ω), monom n Y (bump α i 1) ω ∂ν)) ^ 2
  refine congrArg (· ^ 2) (sum_congr rfl fun j hj => ?_)
  --> j : ℕ;  hj : j ∈ J
  --> ⊢ ∫ (a : Ω), v j * monom n Y (bump α j 1) a ∂ν = v j / θ j * (θ j * ∫ (ω : Ω), monom n Y (bump α j 1) ω ∂ν)
  have := hF.pos j (hJ j hj)
  --> this : 0 < θ j
  rw [integral_const_mul]
  --> ⊢ v j * ∫ (a : Ω), monom n Y (bump α j 1) a ∂ν = v j / θ j * (θ j * ∫ (ω : Ω), monom n Y (bump α j 1) ω ∂ν)
  field_simp

end Fock

/-! ### The list of monomials -/

variable {M : Mons} {P : Horner} {A : ℕ → ℕ → ℝ} {u a i j k L : ℕ}

theorem monom_mul (hM : M.OK) (hi : i < M.N) (hj : j < M.m) (h : M.mul i j < M.N) (Y : ℕ → Ω → ℝ)
    (ω : Ω) : monom M.m Y (M.ex (M.mul i j)) ω = monom M.m Y (M.ex i) ω * Y j ω := by
  rw [monom_congr (β := bump (M.ex i) j 1) (hM.ex_mul i hi j hj h), monom_bump hj, pow_one]

theorem monom_zero (hM : M.OK) (Y : ℕ → Ω → ℝ) (ω : Ω) : monom M.m Y (M.ex 0) ω = 1 :=
  prod_eq_one fun k hk => by rw [hM.ex_zero k (mem_range.1 hk), pow_zero]

theorem ex_mul_ne_zero (hM : M.OK) (hi : i < M.N) (hj : j < M.m) (hu : u < M.N)
    (h : M.mul i j = u) : M.ex u j ≠ 0 := by
  subst h
  --> hu : M.mul i j < M.N  ⊢ M.ex (M.mul i j) j ≠ 0
  simp [hM.ex_mul i hi j hj hu j hj]

theorem cut_le (hM : M.OK) (hi : i < M.N) (h : L ≤ M.mul i j) : M.cut i L ≤ j := by
  have key (k : ℕ) (hjk : j ≤ k) (hk : k < M.m) : L ≤ M.mul i k := by
    induction k, hjk using Nat.le_induction with
    --> hk : j < M.m  ⊢ L ≤ M.mul i j
    | base => exact h
    --> ih : k < M.m → L ≤ M.mul i k;  hk : k + 1 < M.m  ⊢ L ≤ M.mul i (k + 1)
    | succ k _ ih => exact (ih (by omega)).trans (hM.mul_mono i hi k (by omega))
  rw [Mons.cut, ← card_filter]
  --> ⊢ #({i_1 ∈ range M.m | M.mul i i_1 < L}) ≤ j
  refine (card_le_card fun k hk => ?_).trans (card_range j).le
  --> k : ℕ;  hk : k ∈ {i_1 ∈ range M.m | M.mul i i_1 < L}  ⊢ k ∈ range j
  simp only [mem_filter, mem_range] at hk ⊢
  --> hk : k < M.m ∧ M.mul i k < L  ⊢ k < j
  have := key k
  --> this : j ≤ k → k < M.m → L ≤ M.mul i k
  omega

theorem dv_inj (hM : M.OK) (hi : i < M.N) : Set.InjOn (M.dv i) (range (M.nd i)) := by
  refine StrictMonoOn.injOn fun s _ t ht hst => ?_
  --> s : ℕ;  x✝ : s ∈ ↑(range (M.nd i));  t : ℕ;  ht : t ∈ ↑(range (M.nd i));  hst : s < t
  --> ⊢ M.dv i s < M.dv i t
  rw [mem_coe, mem_range] at ht
  --> ht : t < M.nd i
  induction t, hst using Nat.le_induction with
  --> ht : s.succ < M.nd i  ⊢ M.dv i s < M.dv i s.succ
  | base => exact hM.dv_mono i hi s (by omega)
  --> hmn✝ : s.succ ≤ t;  ih : t < M.nd i → M.dv i s < M.dv i t;  ht : t + 1 < M.nd i
  --> ⊢ M.dv i s < M.dv i (t + 1)
  | succ t _ ih => exact (ih (by omega)).trans (hM.dv_mono i hi t (by omega))

theorem dv_surj (hM : M.OK) (hi : i < M.N) (hj : j < M.m) (h : M.ex i j ≠ 0) :
    ∃ s < M.nd i, M.dv i s = j := by
  have : (range (M.nd i)).image (M.dv i) = {k ∈ range M.m | M.ex i k ≠ 0} := by
    refine eq_of_subset_of_card_le (image_subset_iff.2 fun s hs => ?_) ?_
    --> s : ℕ;  hs : s ∈ range (M.nd i)  ⊢ M.dv i s ∈ {k ∈ range M.m | M.ex i k ≠ 0}
    · obtain ⟨h1, h2, h3⟩ := hM.div i hi s (mem_range.1 hs)
      --> h1 : M.dq i s < M.N;  h2 : M.dv i s < M.m;  h3 : M.mul (M.dq i s) (M.dv i s) = i
      exact mem_filter.2 ⟨mem_range.2 h2, ex_mul_ne_zero hM h1 h2 hi h3⟩
    --> ⊢ #({k ∈ range M.m | M.ex i k ≠ 0}) ≤ #(image (M.dv i) (range (M.nd i)))
    · rw [card_image_of_injOn (dv_inj hM hi), card_range, hM.nd_eq i hi, card_filter]
      --> ⊢ (∑ i_1 ∈ range M.m, if M.ex i i_1 ≠ 0 then 1 else 0) ≤ ∑ k ∈ range M.m, min (M.ex i k) 1
      exact sum_le_sum fun k _ => by split_ifs <;> omega
  simpa [hj, h] using Finset.ext_iff.1 this j

/-- Pulling from the divisors is pushing to the multiples. -/
theorem sum_divisors (hM : M.OK) (hL : L ≤ M.N) (F : ℕ → ℕ → ℝ) :
    ∑ i ∈ range L, ∑ s ∈ range (M.nd i), F (M.dq i s) (M.dv i s) =
      ∑ i ∈ range M.N, ∑ j ∈ range M.m with M.mul i j < L, F i j := by
  rw [sum_sigma', sum_sigma']
  --> ⊢ ∑ x ∈ (range L).sigma fun i => range (M.nd i), F (M.dq x.fst x.snd) (M.dv x.fst x.snd) = ∑ x ∈ (range M.N).sigma fun i => {j ∈ range M.m | M.mul i j < L}, F x.fst x.snd
  refine sum_bij (fun p _ => ⟨M.dq p.1 p.2, M.dv p.1 p.2⟩) ?_ ?_ ?_ fun _ _ => rfl
  --> ⊢ ∀ a ∈ …, ⟨M.dq a.fst a.snd, M.dv a.fst a.snd⟩ ∈ …
  · rintro ⟨i, s⟩ h
    --> i s : ℕ;  h : ⟨i, s⟩ ∈ (range L).sigma fun i => range (M.nd i)
    --> ⊢ ⟨M.dq ⟨i, s⟩.fst ⟨i, s⟩.snd, M.dv ⟨i, s⟩.fst ⟨i, s⟩.snd⟩ ∈ …
    simp only [mem_sigma, mem_range, mem_filter] at h ⊢
    --> h : i < L ∧ s < M.nd i  ⊢ M.dq i s < M.N ∧ M.dv i s < M.m ∧ M.mul (M.dq i s) (M.dv i s) < L
    have := hM.div i (by omega) s h.2
    --> this : M.dq i s < M.N ∧ M.dv i s < M.m ∧ M.mul (M.dq i s) (M.dv i s) = i
    omega
  --> ⊢ ∀ a₁ ∈ …, ∀ a₂ ∈ (range L).sigma fun i => range (M.nd i), ⟨M.dq a₁.fst a₁.snd, M.dv a₁.fst a₁.snd⟩ = ⟨M.dq a₂.fst a₂.snd, M.dv a₂.fst a₂.snd⟩ → a₁ = a₂
  · rintro ⟨i, s⟩ h ⟨i', s'⟩ h' e
    --> i s : ℕ;  h : ⟨i, s⟩ ∈ (range L).sigma fun i => range (M.nd i);  i' s' : ℕ
    --> h' : ⟨i', s'⟩ ∈ (range L).sigma fun i => range (M.nd i)
    --> e : ⟨M.dq ⟨i, s⟩.fst ⟨i, s⟩.snd, M.dv ⟨i, s⟩.fst ⟨i, s⟩.snd⟩ = ⟨M.dq ⟨i', s'⟩.fst ⟨i', s'⟩.snd, M.dv ⟨i', s'⟩.fst ⟨i', s'⟩.snd⟩
    --> ⊢ ⟨i, s⟩ = ⟨i', s'⟩
    simp only [mem_sigma, mem_range, Sigma.mk.injEq, heq_eq_eq] at h h' e ⊢
    --> h : i < L ∧ s < M.nd i;  h' : i' < L ∧ s' < M.nd i'
    --> e : M.dq i s = M.dq i' s' ∧ M.dv i s = M.dv i' s'  ⊢ i = i' ∧ s = s'
    obtain rfl : i = i' := by
      rw [← (hM.div i (by omega) s h.2).2.2, e.1, e.2, (hM.div i' (by omega) s' h'.2).2.2]
    --> ⊢ i = i ∧ s = s'
    exact ⟨rfl, dv_inj hM (h.1.trans_le hL) (by simpa using h.2) (by simpa using h'.2) e.2⟩
  --> ⊢ ∀ b ∈ …, ∃ a, ∃ (_ : a ∈ (range L).sigma fun i => range (M.nd i)), ⟨M.dq a.fst a.snd, M.dv a.fst a.snd⟩ = b
  · rintro ⟨i, j⟩ h
    --> i j : ℕ;  h : ⟨i, j⟩ ∈ (range M.N).sigma fun i => {j ∈ range M.m | M.mul i j < L}
    --> ⊢ ∃ a, ∃ (_ : a ∈ (range L).sigma fun i => range (M.nd i)), ⟨M.dq a.fst a.snd, M.dv a.fst a.snd⟩ = ⟨i, j⟩
    simp only [mem_sigma, mem_range, mem_filter] at h
    --> h : i < M.N ∧ j < M.m ∧ M.mul i j < L
    obtain ⟨hi, hj, h⟩ := h
    --> hi : i < M.N;  hj : j < M.m;  h : M.mul i j < L
    have hN := h.trans_le hL
    --> hN : M.mul i j < M.N
    obtain ⟨s, hs, e⟩ := dv_surj hM hN hj (ex_mul_ne_zero hM hi hj hN rfl)
    --> s : ℕ;  hs : s < M.nd (M.mul i j);  e : M.dv (M.mul i j) s = j
    obtain ⟨h1, -, h3⟩ := hM.div _ hN s hs
    --> h1 : M.dq (M.mul i j) s < M.N;  h3 : M.mul (M.dq (M.mul i j) s) (M.dv (M.mul i j) s) = M.mul i j
    rw [e] at h3
    --> h3 : M.mul (M.dq (M.mul i j) s) j = M.mul i j
    have := hM.inj _ h1 i hi fun k hk => by
      --> k : ℕ;  hk : k < M.m  ⊢ M.ex (M.dq (M.mul i j) s) k = M.ex i k
      have e1 := hM.ex_mul _ h1 j hj (by omega) k hk
      --> e1 : M.ex (M.mul (M.dq (M.mul i j) s) j) k = M.ex (M.dq (M.mul i j) s) k + if k = j then 1 else 0
      rw [h3, hM.ex_mul i hi j hj hN k hk] at e1
      --> e1 : (M.ex i k + if k = j then 1 else 0) = M.ex (M.dq (M.mul i j) s) k + if k = j then 1 else 0
      omega
    --> this : M.dq (M.mul i j) s = i
    exact ⟨⟨M.mul i j, s⟩, by simp [h, hs], by simp [e, this]⟩

/-! ### The tree -/

theorem child_lt (hP : P.OK M A) (hu : u < M.N) (ha : a < P.na u) (hk : k < P.nk u a) :
    k + 1 < M.m := by
  have := hP.row u hu a ha
  --> this : M.ex u 0 = 0 ∧ 0 < P.len u a ∧ P.len u a ≤ M.N ∧ P.reach u a ≤ M.N ∧ P.nk u a ≤ M.var u ∧ P.nk u a < M.m
  omega

theorem child_spec (hM : M.OK) (hP : P.OK M A) (hu : u < M.N) (ha : a < P.na u) (hk : k < P.nk u a)
    (h : M.mul u (k + 1) < M.N) :
    M.mul u (k + 1) ≠ 0 ∧ M.par (M.mul u (k + 1)) = u ∧ M.var (M.mul u (k + 1)) = k + 1 := by
  have hm := child_lt hP hu ha hk
  --> hm : k + 1 < M.m
  have := hP.row u hu a ha
  --> this : M.ex u 0 = 0 ∧ 0 < P.len u a ∧ P.len u a ≤ M.N ∧ P.reach u a ≤ M.N ∧ P.nk u a ≤ M.var u ∧ P.nk u a < M.m
  exact ⟨fun e => ex_mul_ne_zero hM hu hm hM.pos e (hM.ex_zero _ hm), hM.child u hu _ hm (by omega) h⟩

theorem len_le_reach (hM : M.OK) (hP : P.OK M A) (hu : u < M.N) (ha : a < P.na u)
    (hk : k < P.nk u a) : P.len (M.mul u (k + 1)) a ≤ P.reach u a := by
  by_cases h : M.mul u (k + 1) < M.N ∧ a < P.na (M.mul u (k + 1))
  --> h : M.mul u (k + 1) < M.N ∧ a < P.na (M.mul u (k + 1))
  · obtain ⟨h0, h1, -⟩ := child_spec hM hP hu ha hk h.1
    --> h0 : M.mul u (k + 1) ≠ 0;  h1 : M.par (M.mul u (k + 1)) = u
    simpa only [h1] using (hP.parent _ h.1 a h.2 h0).2.2
  --> h : ¬(M.mul u (k + 1) < M.N ∧ a < P.na (M.mul u (k + 1)))
  · simp [hP.len_zero _ _ h]

/-- Each row is a root, or the child of exactly one row. -/
theorem sum_children (hM : M.OK) (hP : P.OK M A) (F : ℕ → ℕ → ℝ)
    (hF : ∀ u a, F u a ≠ 0 → u < M.N ∧ a < P.na u) :
    ∑ a ∈ range (P.na 0), F 0 a +
      ∑ u ∈ range M.N, ∑ a ∈ range (P.na u), ∑ k ∈ range (P.nk u a), F (M.mul u (k + 1)) a =
      ∑ u ∈ range M.N, ∑ a ∈ range (P.na u), F u a := by
  refine Eq.trans ?_ (add_sum_erase _ _ (mem_range.2 hM.pos))
  --> ⊢ … = ∑ a ∈ range (P.na 0), F 0 a + ∑ x ∈ (range M.N).erase 0, ∑ a ∈ range (P.na x), F x a
  congr 1
  --> ⊢ ∑ u ∈ range M.N, ∑ a ∈ range (P.na u), ∑ k ∈ range (P.nk u a), F (M.mul u (k + 1)) a = ∑ x ∈ (range M.N).erase 0, ∑ a ∈ range (P.na x), F x a
  simp only [sum_sigma']
  --> ⊢ ∑ x ∈ (range M.N).sigma fun a => (range (P.na a)).sigma fun a_1 => range (P.nk a a_1), F (M.mul x.fst (x.snd.snd + 1)) x.snd.fst = ∑ x ∈ ((range M.N).erase 0).sigma fun a => range (P.na a), F x.fst x.snd
  refine sum_bij_ne_zero (fun p _ _ => ⟨M.mul p.1 (p.2.2 + 1), p.2.1⟩) ?_ ?_ ?_ fun _ _ _ => rfl
  --> ⊢ ∀ a ∈ …, F (M.mul a.fst (a.snd.snd + 1)) a.snd.fst ≠ 0 → ⟨M.mul a.fst (a.snd.snd + 1), a.snd.fst⟩ ∈ …
  · rintro ⟨u, a, k⟩ h h0
    --> u a k : ℕ
    --> h : ⟨u, ⟨a, k⟩⟩ ∈ (range M.N).sigma fun a => (range (P.na a)).sigma fun a_1 => range (P.nk a a_1)
    --> h0 : F (M.mul ⟨u, ⟨a, k⟩⟩.fst (⟨u, ⟨a, k⟩⟩.snd.snd + 1)) ⟨u, ⟨a, k⟩⟩.snd.fst ≠ 0
    --> ⊢ ⟨M.mul ⟨u, ⟨a, k⟩⟩.fst (⟨u, ⟨a, k⟩⟩.snd.snd + 1), ⟨u, ⟨a, k⟩⟩.snd.fst⟩ ∈ …
    simp only [mem_sigma, mem_range, mem_erase] at h ⊢
    --> h : u < M.N ∧ a < P.na u ∧ k < P.nk u a
    --> ⊢ (M.mul u (k + 1) ≠ 0 ∧ M.mul u (k + 1) < M.N) ∧ a < P.na (M.mul u (k + 1))
    obtain ⟨h1, h2⟩ := hF _ _ h0
    --> h1 : M.mul ⟨u, ⟨a, k⟩⟩.fst (⟨u, ⟨a, k⟩⟩.snd.snd + 1) < M.N
    --> h2 : ⟨u, ⟨a, k⟩⟩.snd.fst < P.na (M.mul ⟨u, ⟨a, k⟩⟩.fst (⟨u, ⟨a, k⟩⟩.snd.snd + 1))
    exact ⟨⟨(child_spec hM hP h.1 h.2.1 h.2.2 h1).1, h1⟩, h2⟩
  --> ⊢ ∀ a₁ ∈ …, F (M.mul a₁.fst (a₁.snd.snd + 1)) a₁.snd.fst ≠ 0 → ∀ a₂ ∈ (range M.N).sigma fun a => (range (P.na a)).sigma fun a_1 => range (P.nk a a_1), F (M.mul a₂.fst (a₂.snd.snd + 1)) a₂.snd.fst ≠ 0 → ⟨M.mul a₁.fst (a₁.snd.snd + 1), a₁.snd.fst⟩ = ⟨M.mul a₂.fst (a₂.snd.snd + 1), a₂.snd.fst⟩ → a₁ = a₂
  · rintro ⟨u, a, k⟩ h h0 ⟨u', a', k'⟩ h' h0' e
    --> u a k : ℕ
    --> h : ⟨u, ⟨a, k⟩⟩ ∈ (range M.N).sigma fun a => (range (P.na a)).sigma fun a_1 => range (P.nk a a_1)
    --> h0 : F (M.mul ⟨u, ⟨a, k⟩⟩.fst (⟨u, ⟨a, k⟩⟩.snd.snd + 1)) ⟨u, ⟨a, k⟩⟩.snd.fst ≠ 0;  u' a' k' : ℕ
    --> h' : ⟨u', ⟨a', k'⟩⟩ ∈ (range M.N).sigma fun a => (range (P.na a)).sigma fun a_1 => range (P.nk a a_1)
    --> h0' : F (M.mul ⟨u', ⟨a', k'⟩⟩.fst (⟨u', ⟨a', k'⟩⟩.snd.snd + 1)) ⟨u', ⟨a', k'⟩⟩.snd.fst ≠ 0
    --> e : ⟨M.mul ⟨u, ⟨a, k⟩⟩.fst (⟨u, ⟨a, k⟩⟩.snd.snd + 1), ⟨u, ⟨a, k⟩⟩.snd.fst⟩ = ⟨M.mul ⟨u', ⟨a', k'⟩⟩.fst (⟨u', ⟨a', k'⟩⟩.snd.snd + 1), ⟨u', ⟨a', k'⟩⟩.snd.fst⟩
    --> ⊢ ⟨u, ⟨a, k⟩⟩ = ⟨u', ⟨a', k'⟩⟩
    simp only [mem_sigma, mem_range, Sigma.mk.injEq, heq_eq_eq] at h h' e ⊢
    --> h : u < M.N ∧ a < P.na u ∧ k < P.nk u a;  h' : u' < M.N ∧ a' < P.na u' ∧ k' < P.nk u' a'
    --> e : M.mul u (k + 1) = M.mul u' (k' + 1) ∧ a = a'  ⊢ u = u' ∧ a = a' ∧ k = k'
    have h1 := child_spec hM hP h.1 h.2.1 h.2.2 (hF _ _ h0).1
    --> h1 : M.mul u (k + 1) ≠ 0 ∧ M.par (M.mul u (k + 1)) = u ∧ M.var (M.mul u (k + 1)) = k + 1
    have h2 := child_spec hM hP h'.1 h'.2.1 h'.2.2 (hF _ _ h0').1
    --> h2 : M.mul u' (k' + 1) ≠ 0 ∧ M.par (M.mul u' (k' + 1)) = u' ∧ M.var (M.mul u' (k' + 1)) = k' + 1
    rw [e.1] at h1
    --> h1 : M.mul u' (k' + 1) ≠ 0 ∧ M.par (M.mul u' (k' + 1)) = u ∧ M.var (M.mul u' (k' + 1)) = k + 1
    omega
  --> ⊢ ∀ b ∈ …, F b.fst b.snd ≠ 0 → ∃ a, ∃ (_ : a ∈ (range M.N).sigma fun a => (range (P.na a)).sigma fun a_1 => range (P.nk a a_1)) (_ : F (M.mul a.fst (a.snd.snd + 1)) a.snd.fst ≠ 0), ⟨M.mul a.fst (a.snd.snd + 1), a.snd.fst⟩ = b
  · rintro ⟨u, a⟩ h h0
    --> u a : ℕ;  h : ⟨u, a⟩ ∈ ((range M.N).erase 0).sigma fun a => range (P.na a)
    --> h0 : F ⟨u, a⟩.fst ⟨u, a⟩.snd ≠ 0
    --> ⊢ ∃ a_1, ∃ (_ : a_1 ∈ (range M.N).sigma fun a => (range (P.na a)).sigma fun a_2 => range (P.nk a a_2)) (_ : F (M.mul a_1.fst (a_1.snd.snd + 1)) a_1.snd.fst ≠ 0), ⟨M.mul a_1.fst (a_1.snd.snd + 1), a_1.snd.fst⟩ = ⟨u, a⟩
    simp only [mem_sigma, mem_range, mem_erase] at h
    --> h : (u ≠ 0 ∧ u < M.N) ∧ a < P.na u
    obtain ⟨⟨hu0, hu⟩, ha⟩ := h
    --> ha : a < P.na u;  hu0 : u ≠ 0;  hu : u < M.N
    obtain ⟨h1, h2, h3⟩ := hM.par u hu hu0
    --> h1 : M.par u < u;  h2 : M.var u < M.m;  h3 : M.mul (M.par u) (M.var u) = u
    obtain ⟨h4, h5, -⟩ := hP.parent u hu a ha hu0
    --> h4 : a < P.na (M.par u);  h5 : M.var u ≤ P.nk (M.par u) a
    have h6 := ex_mul_ne_zero hM (h1.trans hu) h2 hu h3
    --> h6 : M.ex u (M.var u) ≠ 0
    obtain ⟨k, hk⟩ : ∃ k, M.var u = k + 1 :=
      Nat.exists_eq_succ_of_ne_zero fun e => h6 (by rw [e, (hP.row u hu a ha).1])
    rw [hk] at h3
    --> h3 : M.mul (M.par u) (k + 1) = u
    exact ⟨⟨M.par u, a, k⟩, by simp only [mem_sigma, mem_range]; omega, by simpa [h3] using h0,
      by simp [h3]⟩

/-- The coefficients of the image of a subtree, extended by zero. -/
def coef (P : Horner) (u a i : ℕ) : ℝ := if i < P.len u a then P.G u a i else 0

noncomputable def img (P : Horner) (M : Mons) (Y : ℕ → Ω → ℝ) (u a : ℕ) (ω : Ω) : ℝ :=
  ∑ i ∈ range (P.len u a), P.G u a i * monom M.m Y (M.ex i) ω

/-- The part of `X k` that is kept when it multiplies monomial `i`. -/
def kept (M : Mons) (A : ℕ → ℕ → ℝ) (Y : ℕ → Ω → ℝ) (k i L : ℕ) (ω : Ω) : ℝ :=
  ∑ j ∈ range M.m with M.mul i j < L, A k j * Y j ω

theorem sum_coef (h : P.len u a ≤ L) (f : ℕ → ℝ) :
    ∑ i ∈ range L, coef P u a i * f i = ∑ i ∈ range (P.len u a), P.G u a i * f i := by
  simp only [coef, ite_mul, zero_mul, ← sum_filter]
  --> ⊢ ∑ a_1 ∈ range L with a_1 < P.len u a, P.G u a a_1 * f a_1 = ∑ a_1 ∈ range (P.len u a), P.G u a a_1 * f a_1
  congr 1
  --> ⊢ {a_1 ∈ range L | a_1 < P.len u a} = range (P.len u a)
  ext i
  --> i : ℕ  ⊢ i ∈ {a_1 ∈ range L | a_1 < P.len u a} ↔ i ∈ range (P.len u a)
  simp only [mem_filter, mem_range]
  --> ⊢ i < L ∧ i < P.len u a ↔ i < P.len u a
  omega

theorem img_eq (hM : M.OK) (hP : P.OK M A) (hu : u < M.N) (ha : a < P.na u) (Y : ℕ → Ω → ℝ) (ω : Ω) :
    img P M Y u a ω = P.h u a + ∑ k ∈ range (P.nk u a), ∑ i ∈ range M.N,
      coef P (M.mul u (k + 1)) a i * (monom M.m Y (M.ex i) ω * kept M A Y (k + 1) i (P.len u a) ω) := by
  obtain ⟨-, h0, hL, -⟩ := hP.row u hu a ha
  --> h0 : 0 < P.len u a;  hL : P.len u a ≤ M.N
  let F (i j : ℕ) : ℝ := ∑ k ∈ range (P.nk u a),
    coef P (M.mul u (k + 1)) a i * (monom M.m Y (M.ex i) ω * (A (k + 1) j * Y j ω))
  have e (i) (hi : i ∈ range (P.len u a)) : P.G u a i * monom M.m Y (M.ex i) ω =
      (if i = 0 then P.h u a else 0) + ∑ s ∈ range (M.nd i), F (M.dq i s) (M.dv i s) := by
    rw [mem_range] at hi
    --> hi : i < P.len u a
    rw [hP.G_eq u hu a ha i hi]
    --> ⊢ (if i = 0 then P.h u a else ∑ s ∈ range (M.nd i), ∑ k ∈ range (P.nk u a), if M.dq i s < P.len (M.mul u (k + 1)) a then A (k + 1) (M.dv i s) * P.G (M.mul u (k + 1)) a (M.dq i s) else 0) * monom M.m Y (M.ex i) ω = …
    split_ifs with h
    --> h : i = 0
    --> ⊢ P.h u a * monom M.m Y (M.ex i) ω = P.h u a + ∑ s ∈ range (M.nd i), F (M.dq i s) (M.dv i s)
    · have : M.nd 0 = 0 := by
        rw [hM.nd_eq 0 hM.pos]
        --> ⊢ ∑ k ∈ range M.m, min (M.ex 0 k) 1 = 0
        exact sum_eq_zero fun k hk => by simp [hM.ex_zero k (mem_range.1 hk)]
      simp [h, this, monom_zero hM]
    --> h : ¬i = 0  ⊢ (∑ s ∈ range (M.nd i), …) * monom M.m Y (M.ex i) ω = 0 + …
    · simp only [sum_mul, zero_add, F]
      --> ⊢ ∑ x ∈ range (M.nd i), ∑ i_1 ∈ range (P.nk u a), (if M.dq i x < P.len (M.mul u (i_1 + 1)) a then A (i_1 + 1) (M.dv i x) * P.G (M.mul u (i_1 + 1)) a (M.dq i x) else 0) * monom M.m Y (M.ex i) ω = ∑ x ∈ range (M.nd i), ∑ k ∈ range (P.nk u a), coef P (M.mul u (k + 1)) a (M.dq i x) * (monom M.m Y (M.ex (M.dq i x)) ω * (A (k + 1) (M.dv i x) * Y (M.dv i x) ω))
      refine sum_congr rfl fun s hs => sum_congr rfl fun k _ => ?_
      --> s : ℕ;  hs : s ∈ range (M.nd i);  k : ℕ;  x✝ : k ∈ range (P.nk u a)
      --> ⊢ (if M.dq i s < P.len (M.mul u (k + 1)) a then A (k + 1) (M.dv i s) * P.G (M.mul u (k + 1)) a (M.dq i s) else 0) * monom M.m Y (M.ex i) ω = coef P (M.mul u (k + 1)) a (M.dq i s) * (monom M.m Y (M.ex (M.dq i s)) ω * (A (k + 1) (M.dv i s) * Y (M.dv i s) ω))
      obtain ⟨h1, h2, h3⟩ := hM.div i (by omega) s (mem_range.1 hs)
      --> h1 : M.dq i s < M.N;  h2 : M.dv i s < M.m;  h3 : M.mul (M.dq i s) (M.dv i s) = i
      have := monom_mul hM h1 h2 (by omega) Y ω
      --> this : monom M.m Y (M.ex (M.mul (M.dq i s) (M.dv i s))) ω = monom M.m Y (M.ex (M.dq i s)) ω * Y (M.dv i s) ω
      rw [h3] at this
      --> this : monom M.m Y (M.ex i) ω = monom M.m Y (M.ex (M.dq i s)) ω * Y (M.dv i s) ω
      rw [this, coef]
      --> ⊢ … * (monom M.m Y (M.ex (M.dq i s)) ω * Y (M.dv i s) ω) = (if M.dq i s < P.len (M.mul u (k + 1)) a then P.G (M.mul u (k + 1)) a (M.dq i s) else 0) * …
      split_ifs <;> ring
  rw [img, sum_congr rfl e, sum_add_distrib, sum_divisors hM hL, sum_ite_eq', if_pos (mem_range.2 h0),
    sum_comm (s := range (P.nk u a))]
  --> ⊢ P.h u a + ∑ i ∈ range M.N, ∑ j ∈ range M.m with M.mul i j < P.len u a, F i j = P.h u a + ∑ y ∈ range M.N, ∑ x ∈ range (P.nk u a), coef P (M.mul u (x + 1)) a y * (monom M.m Y (M.ex y) ω * kept M A Y (x + 1) y (P.len u a) ω)
  simp only [kept, mul_sum, add_right_inj, F]
  --> ⊢ ∑ x ∈ range M.N, ∑ x_1 ∈ range M.m with M.mul x x_1 < P.len u a, ∑ k ∈ range (P.nk u a), coef P (M.mul u (k + 1)) a x * (monom M.m Y (M.ex x) ω * (A (k + 1) x_1 * Y x_1 ω)) = ∑ x ∈ range M.N, ∑ x_1 ∈ range (P.nk u a), ∑ i ∈ range M.m with M.mul x i < P.len u a, coef P (M.mul u (x_1 + 1)) a x * (monom M.m Y (M.ex x) ω * (A (x_1 + 1) i * Y i ω))
  exact sum_congr rfl fun i _ => sum_comm

/-- The terms that are dropped when `X k` multiplies monomial `i` in row `(u, a)`. -/
noncomputable def lost (P : Horner) (M : Mons) (A : ℕ → ℕ → ℝ) (X Y : ℕ → Ω → ℝ) (u a i k : ℕ)
    (ω : Ω) : ℝ :=
  X 0 ω ^ a * monom M.m X (M.ex u) ω * monom M.m Y (M.ex i) ω * (X k ω - kept M A Y k i (P.len u a) ω)

theorem row_identity (hM : M.OK) (hP : P.OK M A) (hu : u < M.N) (ha : a < P.na u) (X Y : ℕ → Ω → ℝ)
    (ω : Ω) :
    ∑ i ∈ range (P.reach u a), ∑ k ∈ range (P.nk u a),
        coef P (M.mul u (k + 1)) a i * lost P M A X Y u a i (k + 1) ω =
      P.h u a * (X 0 ω ^ a * monom M.m X (M.ex u) ω) + ∑ k ∈ range (P.nk u a),
        X 0 ω ^ a * monom M.m X (M.ex (M.mul u (k + 1))) ω * img P M Y (M.mul u (k + 1)) a ω
      - X 0 ω ^ a * monom M.m X (M.ex u) ω * img P M Y u a ω := by
  rw [img_eq hM hP hu ha, mul_add, mul_comm (P.h u a), add_sub_add_left_eq_sub, mul_sum,
    ← sum_sub_distrib, sum_comm]
  --> ⊢ ∑ y ∈ range (P.nk u a), ∑ x ∈ range (P.reach u a), coef P (M.mul u (y + 1)) a x * lost P M A X Y u a x (y + 1) ω = ∑ x ∈ range (P.nk u a), (X 0 ω ^ a * monom M.m X (M.ex (M.mul u (x + 1))) ω * img P M Y (M.mul u (x + 1)) a ω - X 0 ω ^ a * monom M.m X (M.ex u) ω * ∑ i ∈ range M.N, coef P (M.mul u (x + 1)) a i * (monom M.m Y (M.ex i) ω * kept M A Y (x + 1) i (P.len u a) ω))
  refine sum_congr rfl fun k hk => ?_
  --> k : ℕ;  hk : k ∈ range (P.nk u a)
  --> ⊢ ∑ x ∈ range (P.reach u a), coef P (M.mul u (k + 1)) a x * lost P M A X Y u a x (k + 1) ω = X 0 ω ^ a * monom M.m X (M.ex (M.mul u (k + 1))) ω * img P M Y (M.mul u (k + 1)) a ω - X 0 ω ^ a * monom M.m X (M.ex u) ω * ∑ i ∈ range M.N, coef P (M.mul u (k + 1)) a i * (monom M.m Y (M.ex i) ω * kept M A Y (k + 1) i (P.len u a) ω)
  rw [mem_range] at hk
  --> hk : k < P.nk u a
  have h := len_le_reach hM hP hu ha hk
  --> h : P.len (M.mul u (k + 1)) a ≤ P.reach u a
  rw [sum_coef h, sum_coef (h.trans (hP.row u hu a ha).2.2.2.1), img, mul_sum, mul_sum,
    ← sum_sub_distrib]
  --> ⊢ ∑ i ∈ range (P.len (M.mul u (k + 1)) a), P.G (M.mul u (k + 1)) a i * lost P M A X Y u a i (k + 1) ω = ∑ x ∈ range (P.len (M.mul u (k + 1)) a), (… * (P.G (M.mul u (k + 1)) a x * monom M.m Y (M.ex x) ω) - X 0 ω ^ a * monom M.m X (M.ex u) ω * (P.G (M.mul u (k + 1)) a x * (monom M.m Y (M.ex x) ω * kept M A Y (k + 1) x (P.len u a) ω)))
  refine sum_congr rfl fun i hi => ?_
  --> i : ℕ;  hi : i ∈ range (P.len (M.mul u (k + 1)) a)
  --> ⊢ … = … * (P.G (M.mul u (k + 1)) a i * monom M.m Y (M.ex i) ω) - X 0 ω ^ a * monom M.m X (M.ex u) ω * (P.G (M.mul u (k + 1)) a i * (monom M.m Y (M.ex i) ω * kept M A Y (k + 1) i (P.len u a) ω))
  rw [mem_range] at hi
  --> hi : i < P.len (M.mul u (k + 1)) a
  have := hP.len_zero (M.mul u (k + 1)) a
  --> this : ¬(M.mul u (k + 1) < M.N ∧ a < P.na (M.mul u (k + 1))) → P.len (M.mul u (k + 1)) a = 0
  rw [monom_mul hM hu (child_lt hP hu ha hk) (by omega), lost]
  --> ⊢ P.G (M.mul u (k + 1)) a i * (X 0 ω ^ a * monom M.m X (M.ex u) ω * monom M.m Y (M.ex i) ω * (X (k + 1) ω - kept M A Y (k + 1) i (P.len u a) ω)) = X 0 ω ^ a * (monom M.m X (M.ex u) ω * X (k + 1) ω) * … - …
  ring

theorem tree_identity (hM : M.OK) (hP : P.OK M A) (X Y : ℕ → Ω → ℝ) (ω : Ω) :
    ∑ u ∈ range M.N, ∑ a ∈ range (P.na u), ∑ i ∈ range (P.reach u a), ∑ k ∈ range (P.nk u a),
        coef P (M.mul u (k + 1)) a i * lost P M A X Y u a i (k + 1) ω =
      ∑ u ∈ range M.N, ∑ a ∈ range (P.na u), P.h u a * (X 0 ω ^ a * monom M.m X (M.ex u) ω) -
        ∑ a ∈ range (P.na 0), ∑ i ∈ range (P.len 0 a),
          P.G 0 a i * (X 0 ω ^ a * monom M.m Y (M.ex i) ω) := by
  refine (sum_congr rfl fun u hu => sum_congr rfl fun a ha =>
    row_identity hM hP (mem_range.1 hu) (mem_range.1 ha) X Y ω).trans ?_
  --> ⊢ ∑ u ∈ range M.N, ∑ a ∈ range (P.na u), (… + ∑ k ∈ range (P.nk u a), X 0 ω ^ a * monom M.m X (M.ex (M.mul u (k + 1))) ω * img P M Y (M.mul u (k + 1)) a ω - X 0 ω ^ a * monom M.m X (M.ex u) ω * img P M Y u a ω) = ∑ u ∈ range M.N, ∑ a ∈ range (P.na u), P.h u a * (X 0 ω ^ a * monom M.m X (M.ex u) ω) - …
  simp only [sum_sub_distrib, sum_add_distrib]
  --> ⊢ ∑ x ∈ range M.N, ∑ x_1 ∈ range (P.na x), P.h x x_1 * (X 0 ω ^ x_1 * monom M.m X (M.ex x) ω) + ∑ x ∈ range M.N, ∑ x_1 ∈ range (P.na x), ∑ k ∈ range (P.nk x x_1), X 0 ω ^ x_1 * monom M.m X (M.ex (M.mul x (k + 1))) ω * img P M Y (M.mul x (k + 1)) x_1 ω - ∑ x ∈ range M.N, ∑ x_1 ∈ range (P.na x), X 0 ω ^ x_1 * monom M.m X (M.ex x) ω * img P M Y x x_1 ω = …
  rw [← sum_children hM hP (fun u a => X 0 ω ^ a * monom M.m X (M.ex u) ω * img P M Y u a ω)
    fun u a h => by_contra fun e => h (by simp [img, hP.len_zero u a e]), add_sub_add_right_eq_sub]
  --> ⊢ … - ∑ a ∈ range (P.na 0), X 0 ω ^ a * monom M.m X (M.ex 0) ω * img P M Y 0 a ω = …
  simp only [monom_zero hM, mul_one, img, mul_sum, mul_left_comm]

/-! ### The three groups of variables -/

/-- A monomial in the new variables times one in the old ones. -/
def join (m : ℕ) (α β : ℕ → ℕ) (k : ℕ) : ℕ :=
  if k < m then α k else if k < 2 * m then β (k - m) else 0

section Groups

variable {m : ℕ} (α β : ℕ → ℕ) (X Y : ℕ → Ω → ℝ) (ω : Ω)

theorem join_new (h : k < m) : join m α β k = α k := if_pos h

theorem join_old (h : k < m) : join m α β (m + k) = β k := by simp [join, two_mul, h]

theorem join_rem : join m α β (2 * m + k) = 0 := by simp [join, two_mul, add_assoc]

theorem triple_new (h : k < m) : triple m A X Y k ω = X k ω := if_pos h

theorem triple_old (h : k < m) : triple m A X Y (m + k) ω = Y k ω := by simp [triple, two_mul, h]

theorem triple_rem : triple m A X Y (2 * m + k) ω = X k ω - ∑ j ∈ range m, A k j * Y j ω := by
  rw [triple, if_neg (by omega), if_neg (by omega), Nat.add_sub_cancel_left]

theorem sum_groups {R : Type} [AddCommMonoid R] (f : ℕ → R) :
    ∑ j ∈ Ico m (3 * m), f j = ∑ j ∈ range m, f (m + j) + ∑ j ∈ range m, f (2 * m + j) := by
  rw [sum_Ico_eq_sum_range, show 3 * m - m = m + m by omega, sum_range_add]
  --> ⊢ ∑ x ∈ range m, f (m + x) + ∑ x ∈ range m, f (m + (m + x)) = …
  simp only [two_mul, add_assoc]

theorem prod_join (f : ℕ → ℕ → ℝ) (h : ∀ k, f k 0 = 1) :
    ∏ k ∈ range (3 * m), f k (join m α β k) =
      (∏ k ∈ range m, f k (α k)) * ∏ k ∈ range m, f (m + k) (β k) := by
  rw [show 3 * m = 2 * m + m by omega, prod_range_add]
  --> ⊢ (∏ x ∈ range (2 * m), f x (join m α β x)) * ∏ x ∈ range m, f (2 * m + x) (join m α β (2 * m + x)) = …
  simp only [join_rem, h, prod_const_one, mul_one]
  --> ⊢ ∏ x ∈ range (2 * m), f x (join m α β x) = (∏ k ∈ range m, f k (α k)) * ∏ k ∈ range m, f (m + k) (β k)
  simp +contextual only [two_mul, prod_range_add, ← mem_range, join_new, join_old]

theorem monom_join :
    monom (3 * m) (triple m A X Y) (join m α β) ω = monom m X α ω * monom m Y β ω := by
  refine (prod_join α β (fun k e => triple m A X Y k ω ^ e) (by simp)).trans ?_
  --> ⊢ (∏ k ∈ range m, triple m A X Y k ω ^ α k) * ∏ k ∈ range m, triple m A X Y (m + k) ω ^ β k = monom m X α ω * monom m Y β ω
  simp +contextual only [monom, ← mem_range, triple_new, triple_old]

theorem fockWt_join (θ : ℕ → ℝ) :
    fockWt (3 * m) θ (join m α β) = fockWt m θ α * fockWt m (fun j => θ (m + j)) β :=
  prod_join α β (fun k e => e.factorial / (θ k ^ 2) ^ e) (by simp)

theorem sum_join : ∑ j ∈ Ico m (3 * m), join m α β j = ∑ j ∈ range m, β j := by
  simp +contextual only [sum_groups, ← mem_range, join_old, join_rem, sum_const_zero, add_zero]

end Groups

/-- The coefficients of `X k - kept`. -/
def dropVec (M : Mons) (A : ℕ → ℕ → ℝ) (k i L j : ℕ) : ℝ :=
  if j < 2 * M.m then if M.mul i (j - M.m) < L then 0 else A k (j - M.m)
  else if j = 2 * M.m + k then 1 else 0

theorem dropVec_old (h : j < M.m) :
    dropVec M A k i L (M.m + j) = if M.mul i j < L then 0 else A k j := by
  simp [dropVec, two_mul, h]

theorem dropVec_rem : dropVec M A k i L (2 * M.m + j) = if j = k then 1 else 0 := by
  simp [dropVec]

theorem sum_dropVec (hk : k < M.m) (X Y : ℕ → Ω → ℝ) (ω : Ω) :
    ∑ j ∈ Ico M.m (3 * M.m), dropVec M A k i L j * triple M.m A X Y j ω =
      X k ω - kept M A Y k i L ω := by
  have : ∑ j ∈ range M.m, dropVec M A k i L (M.m + j) * triple M.m A X Y (M.m + j) ω =
      ∑ j ∈ range M.m, A k j * Y j ω - kept M A Y k i L ω := by
    rw [kept, sum_filter, ← sum_sub_distrib]
    --> ⊢ … = ∑ x ∈ range M.m, (A k x * Y x ω - if M.mul i x < L then A k x * Y x ω else 0)
    refine sum_congr rfl fun j hj => ?_
    --> j : ℕ;  hj : j ∈ range M.m  ⊢ … = A k j * Y j ω - if M.mul i j < L then A k j * Y j ω else 0
    rw [dropVec_old (mem_range.1 hj), triple_old _ _ _ (mem_range.1 hj)]
    --> ⊢ (if M.mul i j < L then 0 else A k j) * Y j ω = A k j * Y j ω - if M.mul i j < L then A k j * Y j ω else 0
    split_ifs <;> simp
  simp [sum_groups, this, dropVec_rem, hk, triple_rem]

theorem norm_dropVec (hM : M.OK) (hi : i < M.N) (hk : k < M.m) (θ : ℕ → ℝ) :
    √(∑ j ∈ Ico M.m (3 * M.m), (dropVec M A k i L j / θ j) ^ 2) ≤ tailA M.m A θ k (M.cut i L) := by
  rw [sum_groups]
  --> ⊢ √(∑ j ∈ range M.m, (dropVec M A k i L (M.m + j) / θ (M.m + j)) ^ 2 + ∑ j ∈ range M.m, (dropVec M A k i L (2 * M.m + j) / θ (2 * M.m + j)) ^ 2) ≤ tailA M.m A θ k (M.cut i L)
  refine Real.sqrt_le_sqrt (add_le_add (sum_le_sum fun j hj => ?_) ?_)
  --> j : ℕ;  hj : j ∈ range M.m
  --> ⊢ (dropVec M A k i L (M.m + j) / θ (M.m + j)) ^ 2 ≤ if M.cut i L ≤ j then (A k j / θ (M.m + j)) ^ 2 else 0
  · rw [dropVec_old (mem_range.1 hj)]
    --> ⊢ ((if M.mul i j < L then 0 else A k j) / θ (M.m + j)) ^ 2 ≤ …
    by_cases h : M.mul i j < L
    --> h : M.mul i j < L
    · rw [if_pos h]
      --> ⊢ (0 / θ (M.m + j)) ^ 2 ≤ if M.cut i L ≤ j then (A k j / θ (M.m + j)) ^ 2 else 0
      split_ifs <;> simp [sq_nonneg]
    --> h : ¬M.mul i j < L
    · rw [if_neg h, if_pos (cut_le hM hi (not_lt.1 h))]
  --> ⊢ ∑ j ∈ range M.m, (dropVec M A k i L (2 * M.m + j) / θ (2 * M.m + j)) ^ 2 ≤ 1 / θ (2 * M.m + k) ^ 2
  · simp [dropVec_rem, ite_div, hk]

def rowExp (M : Mons) (u a i : ℕ) : ℕ → ℕ := join M.m (bump (M.ex u) 0 a) (M.ex i)

def cells (P : Horner) (M : Mons) : Finset ((_ : ℕ) × (_ : ℕ) × ℕ) :=
  (range M.N).sigma fun u => (range (P.na u)).sigma fun a => range (P.reach u a)

theorem sum_cells (f : ℕ → ℕ → ℕ → ℝ) :
    ∑ u ∈ range M.N, ∑ a ∈ range (P.na u), ∑ i ∈ range (P.reach u a), f u a i =
      ∑ t ∈ cells P M, f t.1 t.2.1 t.2.2 := by
  simp only [cells, sum_sigma]

theorem of_mem_cells (hP : P.OK M A) (h : ⟨u, a, i⟩ ∈ cells P M) :
    u < M.N ∧ a < P.na u ∧ i < M.N ∧ M.ex u 0 = 0 := by
  simp only [cells, mem_sigma, mem_range] at h
  --> h : u < M.N ∧ a < P.na u ∧ i < P.reach u a
  have := hP.row u h.1 a h.2.1
  --> this : M.ex u 0 = 0 ∧ 0 < P.len u a ∧ P.len u a ≤ M.N ∧ P.reach u a ≤ M.N ∧ P.nk u a ≤ M.var u ∧ P.nk u a < M.m
  omega

theorem rowExp_inj (hM : M.OK) (hP : P.OK M A) : ∀ t ∈ cells P M, ∀ t' ∈ cells P M,
    (∀ k < 3 * M.m, rowExp M t.1 t.2.1 t.2.2 k = rowExp M t'.1 t'.2.1 t'.2.2 k) → t = t' := by
  rintro ⟨u, a, i⟩ h ⟨u', a', i'⟩ h' e
  --> u a i : ℕ;  h : ⟨u, ⟨a, i⟩⟩ ∈ cells P M;  u' a' i' : ℕ;  h' : ⟨u', ⟨a', i'⟩⟩ ∈ cells P M
  --> e : ∀ k < 3 * M.m, rowExp M ⟨u, ⟨a, i⟩⟩.fst ⟨u, ⟨a, i⟩⟩.snd.fst ⟨u, ⟨a, i⟩⟩.snd.snd k = rowExp M ⟨u', ⟨a', i'⟩⟩.fst ⟨u', ⟨a', i'⟩⟩.snd.fst ⟨u', ⟨a', i'⟩⟩.snd.snd k
  --> ⊢ ⟨u, ⟨a, i⟩⟩ = ⟨u', ⟨a', i'⟩⟩
  obtain ⟨hu, -, hi, h0⟩ := of_mem_cells hP h
  --> hu : u < M.N;  hi : i < M.N;  h0 : M.ex u 0 = 0
  obtain ⟨hu', -, hi', h0'⟩ := of_mem_cells hP h'
  --> hu' : u' < M.N;  hi' : i' < M.N;  h0' : M.ex u' 0 = 0
  have e1 (k) (hk : k < M.m) : bump (M.ex u) 0 a k = bump (M.ex u') 0 a' k := by
    simpa only [rowExp, join_new _ _ hk] using e k (by omega)
  obtain rfl : a = a' := by simpa [bump, h0, h0'] using e1 0 (two_pos.trans_le hM.two_le)
  --> ⊢ ⟨u, ⟨a, i⟩⟩ = ⟨u', ⟨a, i'⟩⟩
  obtain rfl := hM.inj u hu u' hu' fun k hk => add_right_cancel (e1 k hk)
  --> hu' : u < M.N;  h0' : M.ex u 0 = 0;  h' : ⟨u, ⟨a, i'⟩⟩ ∈ cells P M
  --> e : ∀ k < 3 * M.m, … = rowExp M ⟨u, ⟨a, i'⟩⟩.fst ⟨u, ⟨a, i'⟩⟩.snd.fst ⟨u, ⟨a, i'⟩⟩.snd.snd k
  --> e1 : ∀ k < M.m, bump (M.ex u) 0 a k = bump (M.ex u) 0 a k  ⊢ ⟨u, ⟨a, i⟩⟩ = ⟨u, ⟨a, i'⟩⟩
  obtain rfl := hM.inj i hi i' hi' fun k hk => by
    --> k : ℕ;  hk : k < M.m  ⊢ M.ex i k = M.ex i' k
    simpa only [rowExp, join_old _ _ hk] using e (M.m + k) (by omega)
  --> hi' : i < M.N;  h' : ⟨u, ⟨a, i⟩⟩ ∈ cells P M
  --> e : ∀ k < 3 * M.m, … = rowExp M ⟨u, ⟨a, i⟩⟩.fst ⟨u, ⟨a, i⟩⟩.snd.fst ⟨u, ⟨a, i⟩⟩.snd.snd k
  --> ⊢ ⟨u, ⟨a, i⟩⟩ = ⟨u, ⟨a, i⟩⟩
  rfl

/-! ### Integration -/

variable [MeasurableSpace Ω] {ν : Measure Ω} {X Y : ℕ → Ω → ℝ} {θ : ℕ → ℝ} {Γ : ℝ}

def HasInt (ν : Measure Ω) (f : Ω → ℝ) (c : ℝ) : Prop := Integrable f ν ∧ ∫ ω, f ω ∂ν = c

theorem hasInt_sum {f : ℕ → Ω → ℝ} {c : ℕ → ℝ} (h : ∀ i < L, HasInt ν (f i) (c i)) :
    HasInt ν (fun ω => ∑ i ∈ range L, f i ω) (∑ i ∈ range L, c i) := by
  have hi (i) (hi : i ∈ range L) := (h i (mem_range.1 hi)).1
  --> hi : ∀ i ∈ range L, Integrable (f i) ν
  exact ⟨integrable_finsetSum _ hi,
    (integral_finsetSum _ hi).trans (sum_congr rfl fun i hi => (h i (mem_range.1 hi)).2)⟩

theorem hasInt_mul {f : Ω → ℝ} (c : ℝ) (h : Integrable f ν) :
    HasInt ν (fun ω => c * f ω) (c * ∫ ω, f ω ∂ν) :=
  ⟨h.const_mul c, integral_const_mul _ _⟩

theorem integral_lost (hM : M.OK) (hF : FockBound ν (3 * M.m) (triple M.m A X Y) θ Γ) (P : Horner)
    (u a : ℕ) (hi : i < M.N) (hk : k < M.m) :
    Integrable (lost P M A X Y u a i k) ν ∧ |∫ ω, lost P M A X Y u a i k ω ∂ν| ≤
      tailA M.m A θ k (M.cut i (P.len u a)) *
        √(dualSq ν (3 * M.m) (triple M.m A X Y) θ (Ico M.m (3 * M.m)) (rowExp M u a i)) := by
  have h := integral_mul_sum (J := Ico M.m (3 * M.m)) hF (by simp) (rowExp M u a i)
    (dropVec M A k i (P.len u a))
  have e (ω : Ω) : monom (3 * M.m) (triple M.m A X Y) (rowExp M u a i) ω *
      (X k ω - kept M A Y k i (P.len u a) ω) = lost P M A X Y u a i k ω := by
    rw [rowExp, monom_join, monom_bump (by omega), lost]
    --> ⊢ monom M.m X (M.ex u) ω * X 0 ω ^ a * monom M.m Y (M.ex i) ω * … = X 0 ω ^ a * monom M.m X (M.ex u) ω * monom M.m Y (M.ex i) ω * (X k ω - kept M A Y k i (P.len u a) ω)
    ring
  simp only [sum_dropVec hk, e] at h
  --> h : Integrable (fun ω => lost P M A X Y u a i k ω) ν ∧ |∫ (ω : Ω), lost P M A X Y u a i k ω ∂ν| ≤ √(∑ j ∈ Ico M.m (3 * M.m), (dropVec M A k i (P.len u a) j / θ j) ^ 2) * √(dualSq ν (3 * M.m) (triple M.m A X Y) θ (Ico M.m (3 * M.m)) (rowExp M u a i))
  exact ⟨h.1, h.2.trans (mul_le_mul_of_nonneg_right (norm_dropVec hM hi hk θ) (Real.sqrt_nonneg _))⟩

theorem mean_sub (hM : M.OK) (hP : P.OK M A) (hF : FockBound ν (3 * M.m) (triple M.m A X Y) θ Γ) :
    P.mean M ν X - ∑ a ∈ range (P.na 0), ∑ i ∈ range (P.len 0 a),
      P.G 0 a i * ∫ ω, X 0 ω ^ a * monom M.m Y (M.ex i) ω ∂ν =
    ∑ u ∈ range M.N, ∑ a ∈ range (P.na u), ∑ i ∈ range (P.reach u a), ∑ k ∈ range (P.nk u a),
      coef P (M.mul u (k + 1)) a i * ∫ ω, lost P M A X Y u a i (k + 1) ω ∂ν := by
  have int (u a i : ℕ) :
      Integrable (fun ω => X 0 ω ^ a * monom M.m X (M.ex u) ω * monom M.m Y (M.ex i) ω) ν := by
    refine (hF.integrable (rowExp M u a i)).congr (.of_forall fun ω => ?_)
    --> ω : Ω  ⊢ monom (3 * M.m) (triple M.m A X Y) (rowExp M u a i) ω = … ω
    rw [rowExp, monom_join, monom_bump (two_pos.trans_le hM.two_le)]
    --> ⊢ monom M.m X (M.ex u) ω * X 0 ω ^ a * monom M.m Y (M.ex i) ω = …
    ring
  have intX (u a : ℕ) := int u a 0
  --> intX : ∀ (u a : ℕ), Integrable (fun ω => X 0 ω ^ a * monom M.m X (M.ex u) ω * monom M.m Y (M.ex 0) ω) ν
  have intY := int 0
  --> intY : ∀ (a i : ℕ), Integrable (fun ω => X 0 ω ^ a * monom M.m X (M.ex 0) ω * monom M.m Y (M.ex i) ω) ν
  simp only [monom_zero hM, mul_one] at intX intY
  --> intX : ∀ (u a : ℕ), Integrable (fun ω => X 0 ω ^ a * monom M.m X (M.ex u) ω) ν
  --> intY : ∀ (a i : ℕ), Integrable (fun ω => X 0 ω ^ a * monom M.m Y (M.ex i) ω) ν
  have h1 := hasInt_sum fun u (_ : u < M.N) => hasInt_sum fun a (_ : a < P.na u) =>
    hasInt_mul (P.h u a) (intX u a)
  --> h1 : HasInt ν (fun ω => ∑ i ∈ range M.N, ∑ i_1 ∈ range (P.na i), P.h i i_1 * (X 0 ω ^ i_1 * monom M.m X (M.ex i) ω)) (∑ i ∈ range M.N, ∑ i_1 ∈ range (P.na i), P.h i i_1 * ∫ (ω : Ω), X 0 ω ^ i_1 * monom M.m X (M.ex i) ω ∂ν)
  have h2 := hasInt_sum fun a (_ : a < P.na 0) => hasInt_sum fun i (_ : i < P.len 0 a) =>
    hasInt_mul (P.G 0 a i) (intY a i)
  --> h2 : HasInt ν (fun ω => ∑ i ∈ range (P.na 0), ∑ i_1 ∈ range (P.len 0 i), P.G 0 i i_1 * (X 0 ω ^ i * monom M.m Y (M.ex i_1) ω)) (∑ i ∈ range (P.na 0), ∑ i_1 ∈ range (P.len 0 i), P.G 0 i i_1 * ∫ (ω : Ω), X 0 ω ^ i * monom M.m Y (M.ex i_1) ω ∂ν)
  have h3 := hasInt_sum fun u (hu : u < M.N) => hasInt_sum fun a (ha : a < P.na u) =>
    hasInt_sum fun i (hi : i < P.reach u a) => hasInt_sum fun k (hk : k < P.nk u a) =>
      hasInt_mul (coef P (M.mul u (k + 1)) a i) (integral_lost hM hF P u a
        (hi.trans_le (hP.row u hu a ha).2.2.2.1) (child_lt hP hu ha hk)).1
  --> h3 : HasInt ν (fun ω => ∑ i ∈ range M.N, ∑ i_1 ∈ range (P.na i), ∑ i_2 ∈ range (P.reach i i_1), ∑ i_3 ∈ range (P.nk i i_1), coef P (M.mul i (i_3 + 1)) i_1 i_2 * lost P M A X Y i i_1 i_2 (i_3 + 1) ω) (∑ i ∈ range M.N, ∑ i_1 ∈ range (P.na i), ∑ i_2 ∈ range (P.reach i i_1), ∑ i_3 ∈ range (P.nk i i_1), coef P (M.mul i (i_3 + 1)) i_1 i_2 * ∫ (ω : Ω), lost P M A X Y i i_1 i_2 (i_3 + 1) ω ∂ν)
  rw [Horner.mean, ← h1.2, ← h2.2, ← h3.2, ← integral_sub h1.1 h2.1]
  --> ⊢ ∫ (a : Ω), ∑ i ∈ range M.N, ∑ i_1 ∈ range (P.na i), P.h i i_1 * (X 0 a ^ i_1 * monom M.m X (M.ex i) a) - ∑ i ∈ range (P.na 0), ∑ i_1 ∈ range (P.len 0 i), P.G 0 i i_1 * (X 0 a ^ i * monom M.m Y (M.ex i_1) a) ∂ν = ∫ (ω : Ω), (fun ω => ∑ i ∈ range M.N, ∑ i_1 ∈ range (P.na i), ∑ i_2 ∈ range (P.reach i i_1), ∑ i_3 ∈ range (P.nk i i_1), coef P (M.mul i (i_3 + 1)) i_1 i_2 * lost P M A X Y i i_1 i_2 (i_3 + 1) ω) ω ∂ν
  simp only [tree_identity hM hP]

end StageAAux

theorem stageA {Ω : Type} [MeasurableSpace Ω] {ν : Measure Ω} {M : Mons} {P : Horner}
    {A : ℕ → ℕ → ℝ} {X Y : ℕ → Ω → ℝ} {θ : ℕ → ℝ} {Γ : ℝ} (hM : M.OK) (hP : P.OK M A)
    (hF : FockBound ν (3 * M.m) (triple M.m A X Y) θ Γ) :
    (P.mean M ν X - ∑ a ∈ range (P.na 0), ∑ i ∈ range (P.len 0 a),
      P.G 0 a i * ∫ ω, X 0 ω ^ a * monom M.m Y (M.ex i) ω ∂ν) ^ 2 ≤ Γ * errA P M A θ := by
  rw [StageAAux.mean_sub hM hP hF, StageAAux.sum_cells, errA]
  simp only [mul_sum (range (P.reach _ _)), ← mul_assoc]
  rw [StageAAux.sum_cells]
  refine StageAAux.sq_sum_le (J := Ico M.m (3 * M.m)) hF (by simp) (StageAAux.rowExp_inj hM hP) ?_ ?_
  all_goals
    rintro ⟨u, a, i⟩ h
    obtain ⟨hu, ha, hi, h0⟩ := StageAAux.of_mem_cells hP h
    dsimp only
  --> u a i : ℕ;  h : ⟨u, ⟨a, i⟩⟩ ∈ StageAAux.cells P M;  hu : u < M.N;  ha : a < P.na u;  hi : i < M.N
  --> h0 : M.ex u 0 = 0
  --> ⊢ |∑ k ∈ range (P.nk u a), StageAAux.coef P (M.mul u (k + 1)) a i * ∫ (ω : Ω), StageAAux.lost P M A X Y u a i (k + 1) ω ∂ν| ≤ (∑ k ∈ range (P.nk u a), if i < P.len (M.mul u (k + 1)) a then |P.G (M.mul u (k + 1)) a i| * tailA M.m A θ (k + 1) (M.cut i (P.len u a)) else 0) * √(StageAAux.dualSq ν (3 * M.m) (triple M.m A X Y) θ (Ico M.m (3 * M.m)) (StageAAux.rowExp M u a i))
  · rw [sum_mul]
    --> ⊢ … ≤ ∑ i_1 ∈ range (P.nk u a), (if i < P.len (M.mul u (i_1 + 1)) a then |P.G (M.mul u (i_1 + 1)) a i| * tailA M.m A θ (i_1 + 1) (M.cut i (P.len u a)) else 0) * …
    refine (abs_sum_le_sum_abs _ _).trans (sum_le_sum fun k hk => ?_)
    --> k : ℕ;  hk : k ∈ range (P.nk u a)
    --> ⊢ |…| ≤ (if i < P.len (M.mul u (k + 1)) a then |P.G (M.mul u (k + 1)) a i| * tailA M.m A θ (k + 1) (M.cut i (P.len u a)) else 0) * …
    rw [StageAAux.coef]
    --> ⊢ |(if i < P.len (M.mul u (k + 1)) a then P.G (M.mul u (k + 1)) a i else 0) * …| ≤ …
    split_ifs
    --> h✝ : i < P.len (M.mul u (k + 1)) a  ⊢ |P.G (M.mul u (k + 1)) a i * …| ≤ … * …
    · rw [abs_mul, mul_assoc]
      --> ⊢ |P.G (M.mul u (k + 1)) a i| * |…| ≤ |P.G (M.mul u (k + 1)) a i| * (… * …)
      exact mul_le_mul_of_nonneg_left (StageAAux.integral_lost hM hF P u a hi
        (StageAAux.child_lt hP hu ha (mem_range.1 hk))).2 (abs_nonneg _)
    --> h✝ : ¬i < P.len (M.mul u (k + 1)) a  ⊢ |0 * …| ≤ 0 * …
    · simp
  --> u a i : ℕ;  h : ⟨u, ⟨a, i⟩⟩ ∈ StageAAux.cells P M;  hu : u < M.N;  ha : a < P.na u;  hi : i < M.N
  --> h0 : M.ex u 0 = 0
  --> ⊢ fockWt M.m θ (M.ex u) * powWt (θ 0) a * fockWt M.m (fun j => θ (M.m + j)) (M.ex i) * (↑(M.deg i) + 1) = fockWt (3 * M.m) θ (StageAAux.rowExp M u a i) * (↑(∑ j ∈ Ico M.m (3 * M.m), StageAAux.rowExp M u a i j) + 1)
  · rw [StageAAux.rowExp, StageAAux.fockWt_join, StageAAux.sum_join,
      StageAAux.fockWt_bump (two_pos.trans_le hM.two_le) h0, Mons.deg]

end PE

end

section -- PE.StageCAux


/-! Regrouping and Cauchy–Schwarz for `stageC`. -/

namespace PE.StageCAux

open Finset

/-- The relation between an inner product and two squared norms. -/
structure CS (x a b : ℝ) : Prop where
  left : 0 ≤ a
  right : 0 ≤ b
  le : x ^ 2 ≤ a * b

theorem CS.sum {s : Finset ℕ} {x a b : ℕ → ℝ} (h : ∀ i ∈ s, CS (x i) (a i) (b i)) :
    CS (∑ i ∈ s, x i) (∑ i ∈ s, a i) (∑ i ∈ s, b i) :=
  ⟨sum_nonneg fun i hi => (h i hi).1, sum_nonneg fun i hi => (h i hi).2,
    sum_sq_le_sum_mul_sum_of_sq_le_mul s (fun i hi => (h i hi).1) (fun i hi => (h i hi).2)
      fun i hi => (h i hi).3⟩

theorem CS.add {x a b x' a' b' : ℝ} (h : CS x a b) (h' : CS x' a' b') :
    CS (x + x') (a + a') (b + b') := by
  simpa [sum_range_succ] using CS.sum (s := range 2) (x := scons x fun _ => x')
    (a := scons a fun _ => a') (b := scons b fun _ => b') fun i _ => by cases i; /-> x✝ : 0 ∈ range 2  ⊢ CS (scons x (fun x => x') 0) (scons a (fun x => a') 0) (scons b (fun x => b') 0) -/ exacts [h, h']

theorem CS.single (c J : ℝ) {w : ℝ} (hw : 0 < w) : CS (c * J) (J ^ 2 / w) (w * c ^ 2) :=
  ⟨by positivity, by positivity, le_of_eq (by field_simp)⟩

theorem CS.scale {x a b w : ℝ} (h : CS x a b) (hw : 0 < w) : CS x (a / w) (w * b) :=
  ⟨div_nonneg h.1 hw.le, mul_nonneg hw.le h.2, h.3.trans_eq (by field_simp)⟩

theorem CS.sq_le {x a b a' : ℝ} (h : CS x a b) (ha : a ≤ a') : x ^ 2 ≤ a' * b :=
  h.3.trans (mul_le_mul_of_nonneg_right ha h.2)

theorem CS.of_abs_le {x a t : ℝ} (ha : 0 ≤ a) (h : |x| ≤ √a * t) : CS x a (t ^ 2) :=
  ⟨ha, sq_nonneg t, by
    --> ⊢ x ^ 2 ≤ a * t ^ 2
    simpa only [sq_abs, mul_pow, Real.sq_sqrt ha] using pow_le_pow_left₀ (abs_nonneg x) h 2⟩

theorem powWt_positive {θ : ℝ} (h : 0 < θ) (a : ℕ) : 0 < powWt θ a := by
  unfold powWt
  --> ⊢ 0 < ↑a.factorial / (θ ^ 2) ^ a
  positivity

variable {M : Mons} {P : Horner} {X : Boxes} {A : ℕ → ℕ → ℝ}

theorem of_lt_len (hP : P.OK M A) {a i : ℕ} (h : i < P.len 0 a) : a < P.na 0 ∧ i < M.N := by
  have h1 : 0 < M.N ∧ a < P.na 0 := by
    by_contra h1
    --> h1 : ¬(0 < M.N ∧ a < P.na 0)  ⊢ False
    simp [hP.len_zero 0 a h1] at h
  exact ⟨h1.2, h.trans_le (hP.row 0 h1.1 a h1.2).2.2.1⟩

theorem regroup_root (hM : M.OK) (hP : P.OK M A) (hX : X.OK P M) (Φ : ℕ → ℕ → ℕ → ℕ → ℝ) :
    ∑ a ∈ range (P.na 0), ∑ i ∈ range (P.len 0 a),
        P.G 0 a i * Φ (M.gam i) a (M.ex i 0) (M.ex i 1) =
      ∑ g ∈ (range M.N).image M.gam, ∑ b0 ∈ range (X.n0 g), ∑ a ∈ range (X.nt g),
        ∑ b1 ∈ range (X.n1 g), Boxes.rootAt P M g a b0 b1 * Φ g a b0 b1 := by
  have hi {a i : ℕ} (h : i < P.len 0 a) := (hM.gam i (of_lt_len hP h).2).2.1
  --> hi : ∀ {a i : ℕ}, i < P.len 0 a → M.idx (M.gam i) (M.ex i 0) (M.ex i 1) = i
  simp only [sum_sigma']
  --> ⊢ ∑ x ∈ (range (P.na 0)).sigma fun a => range (P.len 0 a), P.G 0 x.fst x.snd * Φ (M.gam x.snd) x.fst (M.ex x.snd 0) (M.ex x.snd 1) = ∑ x ∈ (image M.gam (range M.N)).sigma fun a => (range (X.n0 a)).sigma fun a_1 => (range (X.nt a)).sigma fun a_2 => range (X.n1 a), Boxes.rootAt P M x.fst x.snd.snd.fst x.snd.fst x.snd.snd.snd * Φ x.fst x.snd.snd.fst x.snd.fst x.snd.snd.snd
  refine sum_of_injOn (fun x => ⟨M.gam x.2, M.ex x.2 0, x.1, M.ex x.2 1⟩) ?_ ?_ ?_ ?_
  --> ⊢ Set.InjOn (fun x => ⟨M.gam x.snd, ⟨M.ex x.snd 0, ⟨x.fst, M.ex x.snd 1⟩⟩⟩) ↑((range (P.na 0)).sigma fun a => range (P.len 0 a))
  · rintro ⟨a, i⟩ h ⟨a', i'⟩ h' e
    --> a i : ℕ;  h : ⟨a, i⟩ ∈ ↑((range (P.na 0)).sigma fun a => range (P.len 0 a));  a' i' : ℕ
    --> h' : ⟨a', i'⟩ ∈ ↑((range (P.na 0)).sigma fun a => range (P.len 0 a))
    --> e : (fun x => ⟨M.gam x.snd, ⟨M.ex x.snd 0, ⟨x.fst, M.ex x.snd 1⟩⟩⟩) ⟨a, i⟩ = (fun x => ⟨M.gam x.snd, ⟨M.ex x.snd 0, ⟨x.fst, M.ex x.snd 1⟩⟩⟩) ⟨a', i'⟩
    --> ⊢ ⟨a, i⟩ = ⟨a', i'⟩
    simp only [mem_coe, mem_sigma, mem_range, Sigma.mk.injEq, heq_eq_eq] at h h' e ⊢
    --> h : a < P.na 0 ∧ i < P.len 0 a;  h' : a' < P.na 0 ∧ i' < P.len 0 a'
    --> e : M.gam i = M.gam i' ∧ M.ex i 0 = M.ex i' 0 ∧ a = a' ∧ M.ex i 1 = M.ex i' 1  ⊢ a = a' ∧ i = i'
    exact ⟨e.2.2.1, by rw [← hi h.2, e.1, e.2.1, e.2.2.2, hi h'.2]⟩
  --> ⊢ Set.MapsTo (fun x => ⟨M.gam x.snd, ⟨M.ex x.snd 0, ⟨x.fst, M.ex x.snd 1⟩⟩⟩) ↑((range (P.na 0)).sigma fun a => range (P.len 0 a)) ↑((image M.gam (range M.N)).sigma …)
  · rintro ⟨a, i⟩ h
    --> a i : ℕ;  h : ⟨a, i⟩ ∈ ↑((range (P.na 0)).sigma fun a => range (P.len 0 a))  ⊢ … ⟨a, i⟩ ∈ …
    simp only [mem_coe, mem_sigma, mem_range, mem_image] at h ⊢
    --> h : a < P.na 0 ∧ i < P.len 0 a
    --> ⊢ (∃ a < M.N, M.gam a = M.gam i) ∧ M.ex i 0 < X.n0 (M.gam i) ∧ a < X.nt (M.gam i) ∧ M.ex i 1 < X.n1 (M.gam i)
    have := hX.image a h.1 i h.2
    --> this : a < X.nt (M.gam i) ∧ M.ex i 0 < X.n0 (M.gam i) ∧ M.ex i 1 < X.n1 (M.gam i)
    exact ⟨⟨i, (of_lt_len hP h.2).2, rfl⟩, this.2.1, this.1, this.2.2⟩
  --> ⊢ ∀ i ∈ …, i ∉ (fun x => ⟨M.gam x.snd, ⟨M.ex x.snd 0, ⟨x.fst, M.ex x.snd 1⟩⟩⟩) '' ↑((range (P.na 0)).sigma fun a => range (P.len 0 a)) → Boxes.rootAt P M i.fst i.snd.snd.fst i.snd.fst i.snd.snd.snd * Φ i.fst i.snd.snd.fst i.snd.fst i.snd.snd.snd = 0
  · rintro ⟨g, b0, a, b1⟩ - h
    --> g b0 a b1 : ℕ
    --> h : ⟨g, ⟨b0, ⟨a, b1⟩⟩⟩ ∉ (fun x => ⟨M.gam x.snd, ⟨M.ex x.snd 0, ⟨x.fst, M.ex x.snd 1⟩⟩⟩) '' ↑((range (P.na 0)).sigma fun a => range (P.len 0 a))
    --> ⊢ Boxes.rootAt P M ⟨g, ⟨b0, ⟨a, b1⟩⟩⟩.fst ⟨g, ⟨b0, ⟨a, b1⟩⟩⟩.snd.snd.fst ⟨g, ⟨b0, ⟨a, b1⟩⟩⟩.snd.fst ⟨g, ⟨b0, ⟨a, b1⟩⟩⟩.snd.snd.snd * Φ ⟨g, ⟨b0, ⟨a, b1⟩⟩⟩.fst ⟨g, ⟨b0, ⟨a, b1⟩⟩⟩.snd.snd.fst ⟨g, ⟨b0, ⟨a, b1⟩⟩⟩.snd.fst ⟨g, ⟨b0, ⟨a, b1⟩⟩⟩.snd.snd.snd = 0
    refine mul_eq_zero_of_left (if_neg fun h1 => h ⟨⟨a, M.idx g b0 b1⟩, ?_, ?_⟩) _
    --> ⊢ ⟨a, M.idx g b0 b1⟩ ∈ ↑((range (P.na 0)).sigma fun a => range (P.len 0 a))
    · simpa using ⟨(of_lt_len hP h1.1).1, h1.1⟩
    --> ⊢ (fun x => ⟨M.gam x.snd, ⟨M.ex x.snd 0, ⟨x.fst, M.ex x.snd 1⟩⟩⟩) ⟨a, M.idx g b0 b1⟩ = ⟨g, ⟨b0, ⟨a, b1⟩⟩⟩
    · simpa using h1.2
  · rintro ⟨a, i⟩ h
    --> a i : ℕ;  h : ⟨a, i⟩ ∈ (range (P.na 0)).sigma fun a => range (P.len 0 a)  ⊢ (long)
    simp only [mem_sigma, mem_range] at h
    --> h : a < P.na 0 ∧ i < P.len 0 a  ⊢ (long)
    simp only [Boxes.rootAt, hi h.2, h.2, and_self, if_true]

theorem regroup_coef (hM : M.OK) (hP : P.OK M A) (hX : X.OK P M) (I : ℕ → ℕ → ℕ → ℝ) :
    ∑ u ∈ range M.N, ∑ a ∈ range (P.na u), P.h u a * I (M.gam u) (M.ex u 1) (M.ex u 0 + a) =
      ∑ g ∈ (range M.N).image M.gam, ∑ c1 ∈ range (X.n1 g + X.nt g), ∑ c0 ∈ range (X.nc g c1),
        Boxes.coefAt P M g c1 c0 * I g c1 c0 := by
  have hi {u a : ℕ} (h : u < M.N ∧ a < P.na u) : M.idx (M.gam u) 0 (M.ex u 1) = u := by
    simpa only [(hP.row u h.1 a h.2).1] using (hM.gam u h.1).2.1
  simp only [sum_sigma']
  --> ⊢ ∑ x ∈ (range M.N).sigma fun a => range (P.na a), P.h x.fst x.snd * I (M.gam x.fst) (M.ex x.fst 1) (M.ex x.fst 0 + x.snd) = ∑ x ∈ (image M.gam (range M.N)).sigma fun a => (range (X.n1 a + X.nt a)).sigma fun a_1 => range (X.nc a a_1), Boxes.coefAt P M x.fst x.snd.fst x.snd.snd * I x.fst x.snd.fst x.snd.snd
  refine sum_of_injOn (fun x => ⟨M.gam x.1, M.ex x.1 1, x.2⟩) ?_ ?_ ?_ ?_
  --> ⊢ Set.InjOn (fun x => ⟨M.gam x.fst, ⟨M.ex x.fst 1, x.snd⟩⟩) ↑((range M.N).sigma fun a => range (P.na a))
  · rintro ⟨u, a⟩ h ⟨u', a'⟩ h' e
    --> u a : ℕ;  h : ⟨u, a⟩ ∈ ↑((range M.N).sigma fun a => range (P.na a));  u' a' : ℕ
    --> h' : ⟨u', a'⟩ ∈ ↑((range M.N).sigma fun a => range (P.na a))
    --> e : (fun x => ⟨M.gam x.fst, ⟨M.ex x.fst 1, x.snd⟩⟩) ⟨u, a⟩ = (fun x => ⟨M.gam x.fst, ⟨M.ex x.fst 1, x.snd⟩⟩) ⟨u', a'⟩
    --> ⊢ ⟨u, a⟩ = ⟨u', a'⟩
    simp only [mem_coe, mem_sigma, mem_range, Sigma.mk.injEq, heq_eq_eq] at h h' e ⊢
    --> h : u < M.N ∧ a < P.na u;  h' : u' < M.N ∧ a' < P.na u'
    --> e : M.gam u = M.gam u' ∧ M.ex u 1 = M.ex u' 1 ∧ a = a'  ⊢ u = u' ∧ a = a'
    exact ⟨by rw [← hi h, e.1, e.2.1, hi h'], e.2.2⟩
  --> ⊢ Set.MapsTo (fun x => ⟨M.gam x.fst, ⟨M.ex x.fst 1, x.snd⟩⟩) ↑((range M.N).sigma fun a => range (P.na a)) ↑((image M.gam (range M.N)).sigma …)
  · rintro ⟨u, a⟩ h
    --> u a : ℕ;  h : ⟨u, a⟩ ∈ ↑((range M.N).sigma fun a => range (P.na a))  ⊢ … ⟨u, a⟩ ∈ …
    simp only [mem_coe, mem_sigma, mem_range, mem_image] at h ⊢
    --> h : u < M.N ∧ a < P.na u
    --> ⊢ (∃ a < M.N, M.gam a = M.gam u) ∧ M.ex u 1 < X.n1 (M.gam u) + X.nt (M.gam u) ∧ a < X.nc (M.gam u) (M.ex u 1)
    have := hX.row u h.1 a h.2
    --> this : M.ex u 1 < X.n1 (M.gam u) ∧ a < X.nc (M.gam u) (M.ex u 1)
    exact ⟨⟨u, h.1, rfl⟩, by omega, this.2⟩
  --> ⊢ ∀ i ∈ …, i ∉ (fun x => ⟨M.gam x.fst, ⟨M.ex x.fst 1, x.snd⟩⟩) '' ↑((range M.N).sigma fun a => range (P.na a)) → Boxes.coefAt P M i.fst i.snd.fst i.snd.snd * I i.fst i.snd.fst i.snd.snd = 0
  · rintro ⟨g, c1, c0⟩ - h
    --> g c1 c0 : ℕ
    --> h : ⟨g, ⟨c1, c0⟩⟩ ∉ (fun x => ⟨M.gam x.fst, ⟨M.ex x.fst 1, x.snd⟩⟩) '' ↑((range M.N).sigma fun a => range (P.na a))
    --> ⊢ Boxes.coefAt P M ⟨g, ⟨c1, c0⟩⟩.fst ⟨g, ⟨c1, c0⟩⟩.snd.fst ⟨g, ⟨c1, c0⟩⟩.snd.snd * I ⟨g, ⟨c1, c0⟩⟩.fst ⟨g, ⟨c1, c0⟩⟩.snd.fst ⟨g, ⟨c1, c0⟩⟩.snd.snd = 0
    refine mul_eq_zero_of_left (if_neg fun h1 => h ⟨⟨M.idx g 0 c1, c0⟩, ?_, ?_⟩) _
    --> h1 : M.idx ⟨g, ⟨c1, c0⟩⟩.fst 0 ⟨g, ⟨c1, c0⟩⟩.snd.fst < M.N ∧ ⟨g, ⟨c1, c0⟩⟩.snd.snd < P.na (M.idx ⟨g, ⟨c1, c0⟩⟩.fst 0 ⟨g, ⟨c1, c0⟩⟩.snd.fst) ∧ M.gam (M.idx ⟨g, ⟨c1, c0⟩⟩.fst 0 ⟨g, ⟨c1, c0⟩⟩.snd.fst) = ⟨g, ⟨c1, c0⟩⟩.fst ∧ M.ex (M.idx ⟨g, ⟨c1, c0⟩⟩.fst 0 ⟨g, ⟨c1, c0⟩⟩.snd.fst) 1 = ⟨g, ⟨c1, c0⟩⟩.snd.fst
    --> ⊢ ⟨M.idx g 0 c1, c0⟩ ∈ ↑((range M.N).sigma fun a => range (P.na a))
    · simpa using ⟨h1.1, h1.2.1⟩
    --> h1 : M.idx ⟨g, ⟨c1, c0⟩⟩.fst 0 ⟨g, ⟨c1, c0⟩⟩.snd.fst < M.N ∧ ⟨g, ⟨c1, c0⟩⟩.snd.snd < P.na (M.idx ⟨g, ⟨c1, c0⟩⟩.fst 0 ⟨g, ⟨c1, c0⟩⟩.snd.fst) ∧ M.gam (M.idx ⟨g, ⟨c1, c0⟩⟩.fst 0 ⟨g, ⟨c1, c0⟩⟩.snd.fst) = ⟨g, ⟨c1, c0⟩⟩.fst ∧ M.ex (M.idx ⟨g, ⟨c1, c0⟩⟩.fst 0 ⟨g, ⟨c1, c0⟩⟩.snd.fst) 1 = ⟨g, ⟨c1, c0⟩⟩.snd.fst
    --> ⊢ (fun x => ⟨M.gam x.fst, ⟨M.ex x.fst 1, x.snd⟩⟩) ⟨M.idx g 0 c1, c0⟩ = ⟨g, ⟨c1, c0⟩⟩
    · simpa using h1.2.2
  --> ⊢ ∀ i ∈ …, P.h i.fst i.snd * I (M.gam i.fst) (M.ex i.fst 1) (M.ex i.fst 0 + i.snd) = Boxes.coefAt P M ⟨M.gam i.fst, ⟨M.ex i.fst 1, i.snd⟩⟩.fst ⟨M.gam i.fst, ⟨M.ex i.fst 1, i.snd⟩⟩.snd.fst ⟨M.gam i.fst, ⟨M.ex i.fst 1, i.snd⟩⟩.snd.snd * I ⟨M.gam i.fst, ⟨M.ex i.fst 1, i.snd⟩⟩.fst ⟨M.gam i.fst, ⟨M.ex i.fst 1, i.snd⟩⟩.snd.fst ⟨M.gam i.fst, ⟨M.ex i.fst 1, i.snd⟩⟩.snd.snd
  · rintro ⟨u, a⟩ h
    --> u a : ℕ;  h : ⟨u, a⟩ ∈ (range M.N).sigma fun a => range (P.na a)  ⊢ (long)
    simp only [mem_sigma, mem_range] at h
    --> h : u < M.N ∧ a < P.na u  ⊢ (long)
    simp only [Boxes.coefAt, hi h, h, and_self, if_true, (hP.row u h.1 a h.2).1, zero_add]

theorem regroup_shift (g b0 : ℕ) (Ψ : ℕ → ℕ → ℝ) :
    ∑ a ∈ range (X.nt g), ∑ b1 ∈ range (X.n1 g), Boxes.rootAt P M g a b0 b1 *
        ∑ e ∈ range (a + 1), X.bin (a - e) e * Ψ (b1 + e) (a - e) =
      ∑ c1 ∈ range (X.n1 g + X.nt g), ∑ a ∈ range (X.top g c1),
        X.shifted P M g c1 b0 a * Ψ c1 a := by
  simp only [Boxes.shifted, ← sum_filter, mul_sum, sum_mul, Boxes.top]
  --> ⊢ ∑ x ∈ range (X.nt g), ∑ x_1 ∈ range (X.n1 g), ∑ i ∈ range (x + 1), Boxes.rootAt P M g x b0 x_1 * (X.bin (x - i) i * Ψ (x_1 + i) (x - i)) = ∑ c1 ∈ range (X.n1 g + X.nt g), ∑ a ∈ range (X.nt g - (c1 + 1 - X.n1 g)), ∑ i ∈ range (min (X.n1 g) (c1 + 1)) with a + (c1 - i) < X.nt g, X.bin a (c1 - i) * Boxes.rootAt P M g (a + (c1 - i)) b0 i * Ψ c1 a
  simp only [sum_sigma']
  refine sum_nbij' (fun x => ⟨x.2.1 + x.2.2, x.1 - x.2.2, x.2.1⟩)
    (fun x => ⟨x.2.1 + (x.1 - x.2.2), x.2.2, x.1 - x.2.2⟩) ?_ ?_ ?_ ?_ ?_
  --> ⊢ ∀ a ∈ (range (X.nt g)).sigma fun a => (range (X.n1 g)).sigma fun a_1 => range (a + 1), ⟨a.snd.fst + a.snd.snd, ⟨a.fst - a.snd.snd, a.snd.fst⟩⟩ ∈ (range (X.n1 g + X.nt g)).sigma fun a => (range (X.nt g - (a + 1 - X.n1 g))).sigma fun a_2 => {a_3 ∈ range (min (X.n1 g) (a + 1)) | a_2 + (a - a_3) < X.nt g}
  all_goals
    rintro ⟨a, b, e⟩ h
    simp only [mem_sigma, mem_range, mem_filter, Sigma.mk.injEq, heq_eq_eq, true_and, and_true] at h ⊢
  --> a b e : ℕ;  h : a < X.nt g ∧ b < X.n1 g ∧ e < a + 1
  --> ⊢ b + e < X.n1 g + X.nt g ∧ a - e < X.nt g - (b + e + 1 - X.n1 g) ∧ b < min (X.n1 g) (b + e + 1) ∧ a - e + (b + e - b) < X.nt g
  iterate 4 omega
  --> a b e : ℕ;  h : a < X.nt g ∧ b < X.n1 g ∧ e < a + 1
  --> ⊢ Boxes.rootAt P M g a b0 b * (X.bin (a - e) e * Ψ (b + e) (a - e)) = X.bin (a - e) (b + e - b) * Boxes.rootAt P M g (a - e + (b + e - b)) b0 b * Ψ (b + e) (a - e)
  rw [Nat.add_sub_cancel_left, Nat.sub_add_cancel (by omega)]
  --> ⊢ … = X.bin (a - e) e * Boxes.rootAt P M g a b0 b * Ψ (b + e) (a - e)
  ring

theorem split_sum {n Nb : ℕ} (h : n ≤ Nb) (n0 t : ℕ) (S K : ℕ → ℕ → ℝ) (J : ℕ → ℝ) :
    ∑ b0 ∈ range n0, ∑ a ∈ range t, S b0 a * ∑ b ∈ range Nb, K a b * J (b0 + b) =
      ∑ c0 ∈ range n, (∑ b0 ∈ range (min n0 (c0 + 1)), ∑ a ∈ range t, S b0 a * K a (c0 - b0)) * J c0 +
      ∑ b0 ∈ range n0, ∑ a ∈ range t, S b0 a * ∑ b ∈ range Nb with n ≤ b0 + b, K a b * J (b0 + b) := by
  trans (∑ b0 ∈ range n0, ∑ a ∈ range t, S b0 a * ∑ b ∈ range Nb with ¬n ≤ b0 + b, K a b * J (b0 + b)) +
    ∑ b0 ∈ range n0, ∑ a ∈ range t, S b0 a * ∑ b ∈ range Nb with n ≤ b0 + b, K a b * J (b0 + b)
  --> ⊢ … = ∑ b0 ∈ range n0, ∑ a ∈ range t, S b0 a * ∑ b ∈ range Nb with ¬n ≤ b0 + b, K a b * J (b0 + b) + …
  · simp only [← sum_add_distrib, ← mul_add, sum_filter_not_add_sum_filter]
  --> ⊢ ∑ b0 ∈ range n0, ∑ a ∈ range t, S b0 a * ∑ b ∈ range Nb with ¬n ≤ b0 + b, K a b * J (b0 + b) + … = ∑ c0 ∈ range n, (∑ b0 ∈ range (min n0 (c0 + 1)), ∑ a ∈ range t, S b0 a * K a (c0 - b0)) * J c0 + ∑ b0 ∈ range n0, ∑ a ∈ range t, S b0 a * ∑ b ∈ range Nb with n ≤ b0 + b, K a b * J (b0 + b)
  rw [add_left_inj]
  --> ⊢ ∑ b0 ∈ range n0, ∑ a ∈ range t, S b0 a * ∑ b ∈ range Nb with ¬n ≤ b0 + b, K a b * J (b0 + b) = ∑ c0 ∈ range n, (∑ b0 ∈ range (min n0 (c0 + 1)), ∑ a ∈ range t, S b0 a * K a (c0 - b0)) * J c0
  simp only [mul_sum, sum_mul]
  --> ⊢ ∑ x ∈ range n0, ∑ x_1 ∈ range t, ∑ i ∈ range Nb with ¬n ≤ x + i, S x x_1 * (K x_1 i * J (x + i)) = ∑ x ∈ range n, ∑ x_1 ∈ range (min n0 (x + 1)), ∑ i ∈ range t, S x_1 i * K i (x - x_1) * J x
  simp only [sum_sigma']
  --> ⊢ ∑ x ∈ (range n0).sigma fun a => (range t).sigma fun a_1 => {b ∈ range Nb | ¬n ≤ a + b}, S x.fst x.snd.fst * (K x.snd.fst x.snd.snd * J (x.fst + x.snd.snd)) = ∑ x ∈ (range n).sigma fun a => (range (min n0 (a + 1))).sigma fun a => range t, S x.snd.fst x.snd.snd * K x.snd.snd (x.fst - x.snd.fst) * J x.fst
  refine sum_nbij' (fun x => ⟨x.1 + x.2.2, x.1, x.2.1⟩) (fun x => ⟨x.2.1, x.2.2, x.1 - x.2.1⟩)
    ?_ ?_ ?_ ?_ ?_
  --> ⊢ ∀ a ∈ …, ⟨a.fst + a.snd.snd, ⟨a.fst, a.snd.fst⟩⟩ ∈ …
  all_goals
    rintro ⟨a, b, e⟩ h
    simp only [mem_sigma, mem_range, mem_filter, Sigma.mk.injEq, heq_eq_eq, true_and, and_true] at h ⊢
  --> a b e : ℕ;  h : a < n0 ∧ b < t ∧ e < Nb ∧ ¬n ≤ a + e  ⊢ a + e < n ∧ a < min n0 (a + e + 1) ∧ b < t
  iterate 4 omega
  --> a b e : ℕ;  h : a < n0 ∧ b < t ∧ e < Nb ∧ ¬n ≤ a + e
  --> ⊢ S a b * (K b e * J (a + e)) = S a b * K b (a + e - a) * J (a + e)
  rw [Nat.add_sub_cancel_left, mul_assoc]

theorem tail_le {θ : ℝ} (hθ : 0 < θ) (J : ℕ → ℝ) (n b0 a T : ℕ) (hT : b0 + X.Nb ≤ T) :
    |∑ b ∈ range X.Nb with n ≤ b0 + b, X.K a b * J (b0 + b)| ≤
      √(∑ c ∈ Ico n T, J c ^ 2 / powWt θ c) * X.tail θ n b0 a := by
  have h0 (c : ℕ) : 0 ≤ J c ^ 2 / powWt θ c := div_nonneg (sq_nonneg _) (powWt_positive hθ c).le
  rw [Boxes.tail, ← Real.sqrt_mul (sum_nonneg fun c _ => h0 c), ← sum_filter]
  --> ⊢ … ≤ √((∑ i ∈ Ico n T, J i ^ 2 / powWt θ i) * ∑ a_1 ∈ range X.Nb with n ≤ b0 + a_1, X.K a a_1 ^ 2 * powWt θ (b0 + a_1))
  simp only [mul_comm _ (powWt θ _)]
  --> ⊢ … ≤ √(… * ∑ x ∈ range X.Nb with n ≤ b0 + x, powWt θ (b0 + x) * X.K a x ^ 2)
  refine Real.abs_le_sqrt ((CS.sum fun b _ => .single _ _ (powWt_positive hθ _)).sq_le ?_)
  --> ⊢ ∑ i ∈ range X.Nb with n ≤ b0 + i, J (b0 + i) ^ 2 / powWt θ (b0 + i) ≤ ∑ i ∈ Ico n T, J i ^ 2 / powWt θ i
  rw [← sum_image (f := fun c => J c ^ 2 / powWt θ c) (add_right_injective b0).injOn]
  --> ⊢ ∑ x ∈ image (fun x => b0 + x) ({b ∈ range X.Nb | n ≤ b0 + b}), J x ^ 2 / powWt θ x ≤ ∑ i ∈ Ico n T, J i ^ 2 / powWt θ i
  refine sum_le_sum_of_subset_of_nonneg (image_subset_iff.2 fun b hb => ?_) fun c _ _ => h0 c
  --> b : ℕ;  hb : b ∈ {b ∈ range X.Nb | n ≤ b0 + b}  ⊢ b0 + b ∈ Ico n T
  simp only [mem_filter, mem_range, mem_Ico] at hb ⊢
  --> hb : b < X.Nb ∧ n ≤ b0 + b  ⊢ n ≤ b0 + b ∧ b0 + b < T
  omega

theorem line_cs {θ : ℝ} (hθ : 0 < θ) (J : ℕ → ℝ) {g c1 : ℕ} (h : X.nc g c1 ≤ X.Nb) :
    CS ((∑ b0 ∈ range (X.n0 g), ∑ a ∈ range (X.top g c1),
          X.shifted P M g c1 b0 a * ∑ b ∈ range X.Nb, X.K a b * J (b0 + b)) -
        X.lam * ∑ c0 ∈ range (X.nc g c1), Boxes.coefAt P M g c1 c0 * J c0)
      (∑ c ∈ range (X.n0 g + X.Nb), J c ^ 2 / powWt θ c)
      ((∑ c0 ∈ range (X.nc g c1), powWt θ c0 * X.resid P M g c1 c0 ^ 2) +
        (∑ b0 ∈ range (X.n0 g), ∑ a ∈ range (X.top g c1),
          |X.shifted P M g c1 b0 a| * X.tail θ (X.nc g c1) b0 a) ^ 2) := by
  rw [split_sum h, add_sub_right_comm, ← sum_range_add_sum_Ico _ (h.trans (Nat.le_add_left _ (X.n0 g)))]
  --> ⊢ CS (∑ c0 ∈ range (X.nc g c1), (∑ b0 ∈ range (min (X.n0 g) (c0 + 1)), ∑ a ∈ range (X.top g c1), X.shifted P M g c1 b0 a * X.K a (c0 - b0)) * J c0 - … + ∑ b0 ∈ range (X.n0 g), ∑ a ∈ range (X.top g c1), X.shifted P M g c1 b0 a * ∑ b ∈ range X.Nb with X.nc g c1 ≤ b0 + b, X.K a b * J (b0 + b)) (∑ k ∈ range (X.nc g c1), J k ^ 2 / powWt θ k + ∑ k ∈ Ico (X.nc g c1) (X.n0 g + X.Nb), J k ^ 2 / powWt θ k) …
  refine .add ?_ (.of_abs_le
    (sum_nonneg fun c _ => div_nonneg (sq_nonneg _) (powWt_positive hθ c).le) ?_)
  --> ⊢ CS (… - …) (∑ k ∈ range (X.nc g c1), J k ^ 2 / powWt θ k) (∑ c0 ∈ range (X.nc g c1), …)
  · rw [mul_sum, ← sum_sub_distrib]
    --> ⊢ CS (∑ x ∈ range (X.nc g c1), ((∑ b0 ∈ range (min (X.n0 g) (x + 1)), ∑ a ∈ range (X.top g c1), X.shifted P M g c1 b0 a * X.K a (x - b0)) * J x - X.lam * (Boxes.coefAt P M g c1 x * J x))) … …
    refine .sum fun c _ => ?_
    --> c : ℕ;  x✝ : c ∈ range (X.nc g c1)
    --> ⊢ CS ((∑ b0 ∈ range (min (X.n0 g) (c + 1)), ∑ a ∈ range (X.top g c1), X.shifted P M g c1 b0 a * X.K a (c - b0)) * J c - X.lam * (Boxes.coefAt P M g c1 c * J c)) (J c ^ 2 / powWt θ c) (powWt θ c * X.resid P M g c1 c ^ 2)
    rw [← mul_assoc, ← sub_mul]
    --> ⊢ CS ((∑ b0 ∈ range (min (X.n0 g) (c + 1)), … - X.lam * Boxes.coefAt P M g c1 c) * J c) (J c ^ 2 / powWt θ c) …
    exact .single _ _ (powWt_positive hθ c)
  --> ⊢ |…| ≤ √(∑ k ∈ Ico (X.nc g c1) (X.n0 g + X.Nb), J k ^ 2 / powWt θ k) * ∑ b0 ∈ range (X.n0 g), …
  · rw [mul_sum]
    --> ⊢ … ≤ ∑ i ∈ range (X.n0 g), … * ∑ a ∈ range (X.top g c1), |X.shifted P M g c1 i a| * X.tail θ (X.nc g c1) i a
    refine (abs_sum_le_sum_abs _ _).trans (sum_le_sum fun b0 hb => ?_)
    --> b0 : ℕ;  hb : b0 ∈ range (X.n0 g)
    --> ⊢ |…| ≤ … * ∑ a ∈ range (X.top g c1), |X.shifted P M g c1 b0 a| * X.tail θ (X.nc g c1) b0 a
    rw [mul_sum]
    --> ⊢ … ≤ ∑ i ∈ range (X.top g c1), … * (|X.shifted P M g c1 b0 i| * X.tail θ (X.nc g c1) b0 i)
    refine (abs_sum_le_sum_abs _ _).trans (sum_le_sum fun a _ => ?_)
    --> a : ℕ;  x✝ : a ∈ range (X.top g c1)
    --> ⊢ |…| ≤ … * (|X.shifted P M g c1 b0 a| * X.tail θ (X.nc g c1) b0 a)
    rw [abs_mul, mul_left_comm]
    --> ⊢ |X.shifted P M g c1 b0 a| * |…| ≤ |X.shifted P M g c1 b0 a| * (… * X.tail θ (X.nc g c1) b0 a)
    exact mul_le_mul_of_nonneg_left
      (tail_le hθ J _ _ _ _ (Nat.add_le_add_right (mem_range.1 hb).le _)) (abs_nonneg _)

/-- `stageC`, with `I g c1 c0` for the expectation of `g * z 1 ^ c1 * z 0 ^ c0`. -/
theorem total_cs (hM : M.OK) (hP : P.OK M A) (hX : X.OK P M) {θ : ℕ → ℝ} (hθ : ∀ k < M.m, 0 < θ k)
    (I : ℕ → ℕ → ℕ → ℝ) :
    CS ((∑ a ∈ range (P.na 0), ∑ i ∈ range (P.len 0 a), P.G 0 a i *
          ∑ e ∈ range (a + 1), X.bin (a - e) e * ∑ b ∈ range X.Nb, X.K (a - e) b *
            I (M.gam i) (M.ex i 1 + e) (M.ex i 0 + b)) - X.lam *
        ∑ u ∈ range M.N, ∑ a ∈ range (P.na u), P.h u a * I (M.gam u) (M.ex u 1) (M.ex u 0 + a))
      (∑ g ∈ (range M.N).image M.gam, (∑ c1 ∈ range (X.n1 g + X.nt g),
        (∑ c0 ∈ range (X.n0 g + X.Nb), I g c1 c0 ^ 2 / powWt (θ 0) c0) / powWt (θ 1) c1) /
          fockWt M.m θ (M.ex g))
      (X.errC P M θ) := by
  have h0 := hθ 0 (two_pos.trans_le hM.two_le)
  --> h0 : 0 < θ 0
  have h1 := hθ 1 hM.two_le
  --> h1 : 0 < θ 1
  rw [regroup_coef hM hP hX, regroup_root hM hP hX fun g a b0 b1 => ∑ e ∈ range (a + 1),
    X.bin (a - e) e * ∑ b ∈ range X.Nb, X.K (a - e) b * I g (b1 + e) (b0 + b), mul_sum,
    ← sum_sub_distrib, Boxes.errC, ← sum_subset (s₁ := (range M.N).image M.gam) (s₂ := range M.N)
      (image_subset_iff.2 fun i hi => mem_range.2 (hM.gam i (mem_range.1 hi)).1)]
  · refine .sum fun g hg => .scale ?_ (prod_pos fun k hk => powWt_positive (hθ k (mem_range.1 hk)) _)
    --> g : ℕ;  hg : g ∈ image M.gam (range M.N)  ⊢ (long)
    have hg' : g < M.N := by
      obtain ⟨i, hi, rfl⟩ := mem_image.1 hg
      --> i : ℕ;  hi : i ∈ range M.N;  hg : M.gam i ∈ image M.gam (range M.N)  ⊢ M.gam i < M.N
      exact (hM.gam i (mem_range.1 hi)).1
    rw [sum_congr rfl fun b0 _ => regroup_shift g b0 fun c1 a =>
      ∑ b ∈ range X.Nb, X.K a b * I g c1 (b0 + b), sum_comm, mul_sum, ← sum_sub_distrib]
    exact .sum fun c1 hc =>
      (line_cs h0 (I g c1) (hX.nc_le g hg' c1 (mem_range.1 hc))).scale (powWt_positive h1 c1)
  --> ⊢ ∀ x ∈ range M.N, x ∉ image M.gam (range M.N) → fockWt M.m θ (M.ex x) * ∑ c1 ∈ range (X.n1 x + X.nt x), powWt (θ 1) c1 * (∑ c0 ∈ range (X.nc x c1), powWt (θ 0) c0 * X.resid P M x c1 c0 ^ 2 + (∑ b0 ∈ range (X.n0 x), ∑ a ∈ range (X.top x c1), |X.shifted P M x c1 b0 a| * X.tail (θ 0) (X.nc x c1) b0 a) ^ 2) = 0
  · intro g _ hg
    --> g : ℕ;  a✝ : g ∈ range M.N;  hg : g ∉ image M.gam (range M.N)
    --> ⊢ fockWt M.m θ (M.ex g) * ∑ c1 ∈ range (X.n1 g + X.nt g), powWt (θ 1) c1 * (∑ c0 ∈ range (X.nc g c1), powWt (θ 0) c0 * X.resid P M g c1 c0 ^ 2 + (∑ b0 ∈ range (X.n0 g), ∑ a ∈ range (X.top g c1), |X.shifted P M g c1 b0 a| * X.tail (θ 0) (X.nc g c1) b0 a) ^ 2) = 0
    have h2 (a b0 b1 : ℕ) : Boxes.rootAt P M g a b0 b1 = 0 :=
      if_neg fun h => hg (mem_image.2 ⟨_, mem_range.2 (of_lt_len hP h.1).2, h.2.1⟩)
    have h3 (c1 c0 : ℕ) : Boxes.coefAt P M g c1 c0 = 0 :=
      if_neg fun h => hg (mem_image.2 ⟨_, mem_range.2 h.1, h.2.2.1⟩)
    simp [Boxes.resid, Boxes.shifted, h2, h3]

/-- The exponents of `g * z 1 ^ c1 * z 0 ^ c0`. -/
def expo (M : Mons) (g c1 c0 : ℕ) : ℕ → ℕ
  | 0 => c0
  | 1 => c1
  | k + 2 => M.ex g (k + 2)

theorem prod_split {m : ℕ} (h : 2 ≤ m) (f : ℕ → ℝ) :
    ∏ k ∈ range m, f k = f 0 * f 1 * ∏ k ∈ range (m - 2), f (k + 2) := by
  obtain ⟨m, rfl⟩ := Nat.exists_eq_add_of_le' h
  --> h : 2 ≤ m + 2  ⊢ ∏ k ∈ range (m + 2), f k = f 0 * f 1 * ∏ k ∈ range (m + 2 - 2), f (k + 2)
  rw [prod_range_succ', prod_range_succ', Nat.add_sub_cancel]
  --> ⊢ (∏ k ∈ range m, f (k + 1 + 1)) * f (0 + 1) * f 0 = f 0 * f 1 * ∏ k ∈ range m, f (k + 2)
  ring

theorem ex_gam_small (hM : M.OK) {i k : ℕ} (hi : i < M.N) (hk : k < 2) : M.ex (M.gam i) k = 0 :=
  ((hM.gam i hi).2.2 k (hk.trans_le hM.two_le)).trans (if_pos hk)

theorem monom_expo {Ω : Type} (hM : M.OK) {i : ℕ} (hi : i < M.N) (Y : ℕ → Ω → ℝ) (e b : ℕ) (ω : Ω) :
    monom M.m Y (expo M (M.gam i) (M.ex i 1 + e) (M.ex i 0 + b)) ω =
      Y 0 ω ^ b * (Y 1 ω ^ e * monom M.m Y (M.ex i) ω) := by
  have : ∏ k ∈ range (M.m - 2), Y (k + 2) ω ^ M.ex (M.gam i) (k + 2) =
      ∏ k ∈ range (M.m - 2), Y (k + 2) ω ^ M.ex i (k + 2) := prod_congr rfl fun k hk => by
    --> k : ℕ;  hk : k ∈ range (M.m - 2)
    --> ⊢ Y (k + 2) ω ^ M.ex (M.gam i) (k + 2) = Y (k + 2) ω ^ M.ex i (k + 2)
    rw [mem_range] at hk
    --> hk : k < M.m - 2
    rw [(hM.gam i hi).2.2 _ (by omega), if_neg (by omega)]
  simp only [monom, prod_split hM.two_le, expo, this]
  --> ⊢ Y 0 ω ^ (M.ex i 0 + b) * Y 1 ω ^ (M.ex i 1 + e) * ∏ k ∈ range (M.m - 2), Y (k + 2) ω ^ M.ex i (k + 2) = Y 0 ω ^ b * (Y 1 ω ^ e * (Y 0 ω ^ M.ex i 0 * Y 1 ω ^ M.ex i 1 * ∏ k ∈ range (M.m - 2), Y (k + 2) ω ^ M.ex i (k + 2)))
  ring

theorem fockWt_expo (hM : M.OK) {i : ℕ} (hi : i < M.N) (θ : ℕ → ℝ) (c1 c0 : ℕ) :
    fockWt M.m θ (expo M (M.gam i) c1 c0) =
      powWt (θ 0) c0 * powWt (θ 1) c1 * fockWt M.m θ (M.ex (M.gam i)) := by
  simp only [fockWt, powWt, prod_split hM.two_le, expo, ex_gam_small hM hi two_pos,
    ex_gam_small hM hi one_lt_two, Nat.factorial_zero, Nat.cast_one, pow_zero, div_one, one_mul]

theorem expo_inj (hM : M.OK) {x y : (_ : ℕ) × (_ : ℕ) × ℕ} (hx : x.1 ∈ (range M.N).image M.gam)
    (hy : y.1 ∈ (range M.N).image M.gam)
    (h : ∀ k < M.m, expo M x.1 x.2.1 x.2.2 k = expo M y.1 y.2.1 y.2.2 k) : x = y := by
  obtain ⟨g, c1, c0⟩ := x
  --> g c1 c0 : ℕ;  hx : ⟨g, ⟨c1, c0⟩⟩.fst ∈ image M.gam (range M.N)
  --> h : ∀ k < M.m, expo M ⟨g, ⟨c1, c0⟩⟩.fst ⟨g, ⟨c1, c0⟩⟩.snd.fst ⟨g, ⟨c1, c0⟩⟩.snd.snd k = expo M y.fst y.snd.fst y.snd.snd k
  --> ⊢ ⟨g, ⟨c1, c0⟩⟩ = y
  obtain ⟨g', c1', c0'⟩ := y
  --> g' c1' c0' : ℕ;  hy : ⟨g', ⟨c1', c0'⟩⟩.fst ∈ image M.gam (range M.N)
  --> h : ∀ k < M.m, … = expo M ⟨g', ⟨c1', c0'⟩⟩.fst ⟨g', ⟨c1', c0'⟩⟩.snd.fst ⟨g', ⟨c1', c0'⟩⟩.snd.snd k
  --> ⊢ ⟨g, ⟨c1, c0⟩⟩ = ⟨g', ⟨c1', c0'⟩⟩
  simp only [mem_image, mem_range, Sigma.mk.injEq, heq_eq_eq] at hx hy ⊢
  --> hx : ∃ a < M.N, M.gam a = g;  hy : ∃ a < M.N, M.gam a = g'  ⊢ g = g' ∧ c1 = c1' ∧ c0 = c0'
  obtain ⟨i, hi, rfl⟩ := hx
  --> i : ℕ;  hi : i < M.N
  --> h : ∀ k < M.m, expo M ⟨M.gam i, ⟨c1, c0⟩⟩.fst ⟨M.gam i, ⟨c1, c0⟩⟩.snd.fst ⟨M.gam i, ⟨c1, c0⟩⟩.snd.snd k = …
  --> ⊢ M.gam i = g' ∧ c1 = c1' ∧ c0 = c0'
  obtain ⟨j, hj, rfl⟩ := hy
  --> j : ℕ;  hj : j < M.N
  --> h : ∀ k < M.m, … = expo M ⟨M.gam j, ⟨c1', c0'⟩⟩.fst ⟨M.gam j, ⟨c1', c0'⟩⟩.snd.fst ⟨M.gam j, ⟨c1', c0'⟩⟩.snd.snd k
  --> ⊢ M.gam i = M.gam j ∧ c1 = c1' ∧ c0 = c0'
  refine ⟨hM.inj _ (hM.gam i hi).1 _ (hM.gam j hj).1 fun k hk => ?_, h 1 hM.two_le,
    h 0 (two_pos.trans_le hM.two_le)⟩
  --> k : ℕ;  hk : k < M.m  ⊢ M.ex (M.gam i) k = M.ex (M.gam j) k
  rcases lt_or_ge k 2 with h2 | h2
  --> h2 : k < 2
  · rw [ex_gam_small hM hi h2, ex_gam_small hM hj h2]
  --> h2 : 2 ≤ k
  · obtain ⟨k, rfl⟩ := Nat.exists_eq_add_of_le' h2
    --> hk : k + 2 < M.m;  h2 : 2 ≤ k + 2  ⊢ M.ex (M.gam i) (k + 2) = M.ex (M.gam j) (k + 2)
    exact h _ hk

end PE.StageCAux

end

section -- PE.StageC


/-! The residual of the eigenvalue equation. -/

namespace PE

open MeasureTheory Finset

theorem stageC {Ω : Type} [MeasurableSpace Ω] {ν : Measure Ω} {M : Mons} {P : Horner} {X : Boxes}
    {A : ℕ → ℕ → ℝ} {Y : ℕ → Ω → ℝ} {θ : ℕ → ℝ} {Γ : ℝ} (hM : M.OK) (hP : P.OK M A)
    (hX : X.OK P M) (hF : FockBound ν M.m Y θ Γ) :
    ((∑ a ∈ range (P.na 0), ∑ i ∈ range (P.len 0 a), P.G 0 a i *
        ∑ e ∈ range (a + 1), X.bin (a - e) e * ∑ b ∈ range X.Nb, X.K (a - e) b *
          ∫ ω, Y 0 ω ^ b * (Y 1 ω ^ e * monom M.m Y (M.ex i) ω) ∂ν)
      - X.lam * P.mean M ν Y) ^ 2 ≤ Γ * X.errC P M θ := by
  refine le_of_eq_of_le ?_ ((StageCAux.total_cs hM hP hX hF.pos fun g c1 c0 =>
    ∫ ω, monom M.m Y (StageCAux.expo M g c1 c0) ω ∂ν).sq_le ?_)
  --> ⊢ … = (∑ a ∈ range (P.na 0), ∑ i ∈ range (P.len 0 a), P.G 0 a i * ∑ e ∈ range (a + 1), X.bin (a - e) e * ∑ b ∈ range X.Nb, X.K (a - e) b * ∫ (ω : Ω), monom M.m Y (StageCAux.expo M (M.gam i) (M.ex i 1 + e) (M.ex i 0 + b)) ω ∂ν - X.lam * ∑ u ∈ range M.N, ∑ a ∈ range (P.na u), P.h u a * ∫ (ω : Ω), monom M.m Y (StageCAux.expo M (M.gam u) (M.ex u 1) (M.ex u 0 + a)) ω ∂ν) ^ 2
  · refine congrArg₂ (fun x y => (x - X.lam * y) ^ 2)
      (sum_congr rfl fun a _ => sum_congr rfl fun i hi => ?_)
      (sum_congr rfl fun u hu => sum_congr rfl fun a _ => ?_)
    --> a : ℕ;  x✝ : a ∈ range (P.na 0);  i : ℕ;  hi : i ∈ range (P.len 0 a)
    --> ⊢ P.G 0 a i * ∑ e ∈ range (a + 1), X.bin (a - e) e * ∑ b ∈ range X.Nb, X.K (a - e) b * ∫ (ω : Ω), Y 0 ω ^ b * (Y 1 ω ^ e * monom M.m Y (M.ex i) ω) ∂ν = P.G 0 a i * ∑ e ∈ range (a + 1), X.bin (a - e) e * ∑ b ∈ range X.Nb, X.K (a - e) b * ∫ (ω : Ω), monom M.m Y (StageCAux.expo M (M.gam i) (M.ex i 1 + e) (M.ex i 0 + b)) ω ∂ν
    · simp only [StageCAux.monom_expo hM (StageCAux.of_lt_len hP (mem_range.1 hi)).2]
    --> u : ℕ;  hu : u ∈ range M.N;  a : ℕ;  x✝ : a ∈ range (P.na u)
    --> ⊢ P.h u a * ∫ (ω : Ω), Y 0 ω ^ a * monom M.m Y (M.ex u) ω ∂ν = …
    · have := StageCAux.monom_expo hM (mem_range.1 hu) Y 0 a
      --> this : ∀ (ω : Ω), monom M.m Y (StageCAux.expo M (M.gam u) (M.ex u 1 + 0) (M.ex u 0 + a)) ω = Y 0 ω ^ a * (Y 1 ω ^ 0 * monom M.m Y (M.ex u) ω)
      simp only [add_zero, pow_zero, one_mul] at this
      --> this : ∀ (ω : Ω), monom M.m Y (StageCAux.expo M (M.gam u) (M.ex u 1) (M.ex u 0 + a)) ω = Y 0 ω ^ a * monom M.m Y (M.ex u) ω
      simp only [this]
  --> ⊢ ∑ g ∈ image M.gam (range M.N), (∑ c1 ∈ range (X.n1 g + X.nt g), (∑ c0 ∈ range (X.n0 g + X.Nb), (∫ (ω : Ω), monom M.m Y (StageCAux.expo M g c1 c0) ω ∂ν) ^ 2 / powWt (θ 0) c0) / powWt (θ 1) c1) / fockWt M.m θ (M.ex g) ≤ Γ
  · refine le_of_eq_of_le ?_ (hF.bound (((range M.N).image M.gam).sigma fun g =>
      (range (X.n1 g + X.nt g)).sigma fun _ => range (X.n0 g + X.Nb))
      (fun x => StageCAux.expo M x.1 x.2.1 x.2.2) fun x hx y hy =>
        StageCAux.expo_inj hM (mem_sigma.1 hx).1 (mem_sigma.1 hy).1)
    --> ⊢ … = ∑ i ∈ (image M.gam (range M.N)).sigma fun g => (range (X.n1 g + X.nt g)).sigma fun x => range (X.n0 g + X.Nb), (∫ (ω : Ω), monom M.m Y (StageCAux.expo M i.fst i.snd.fst i.snd.snd) ω ∂ν) ^ 2 / fockWt M.m θ (StageCAux.expo M i.fst i.snd.fst i.snd.snd)
    simp only [sum_sigma, sum_div]
    --> ⊢ ∑ x ∈ image M.gam (range M.N), ∑ x_1 ∈ range (X.n1 x + X.nt x), ∑ i ∈ range (X.n0 x + X.Nb), (∫ (ω : Ω), monom M.m Y (StageCAux.expo M x x_1 i) ω ∂ν) ^ 2 / powWt (θ 0) i / powWt (θ 1) x_1 / fockWt M.m θ (M.ex x) = ∑ x ∈ image M.gam (range M.N), ∑ x_1 ∈ range (X.n1 x + X.nt x), ∑ x_2 ∈ range (X.n0 x + X.Nb), (∫ (ω : Ω), monom M.m Y (StageCAux.expo M x x_1 x_2) ω ∂ν) ^ 2 / fockWt M.m θ (StageCAux.expo M x x_1 x_2)
    refine sum_congr rfl (forall_mem_image.2 fun i hi => ?_)
    --> i : ℕ;  hi : i ∈ range M.N  ⊢ (long)
    simp only [StageCAux.fockWt_expo hM (mem_range.1 hi), div_div]

end PE

end

section -- PE.Growth


/-! From an approximate eigenvector to the value. -/

namespace PE

open Filter

theorem GrowthAux.log_near {x y r : ℝ} (hy : 0 < y) (hr : r ≤ 1 / 1000) (h : |x - y| ≤ r * y) :
    0 < x ∧ |Real.log x - Real.log y| ≤ 1.01 * r := by
  have r0 : 0 ≤ r := nonneg_of_mul_nonneg_left ((abs_nonneg _).trans h) hy
  rw [abs_le] at h
  --> h : -(r * y) ≤ x - y ∧ x - y ≤ r * y
  have h1 : y ≤ 1.01 * x := by nlinarith
  have hx : 0 < x := by linarith
  refine ⟨hx, abs_sub_le_iff.2 ⟨?_, ?_⟩⟩
  --> ⊢ Real.log x - Real.log y ≤ 1.01 * r
  all_goals
    rw [← Real.log_div (by positivity) (by positivity)]
    refine (Real.log_le_sub_one_of_pos (by positivity)).trans ?_
    rw [sub_le_iff_le_add, div_le_iff₀ (by positivity)]
    nlinarith [mul_le_mul_of_nonneg_left h1 r0]

theorem GrowthAux.telescope {a : ℕ → ℝ} {l r : ℝ} (h : ∀ᶠ n in atTop, |a (n + 1) - a n - l| ≤ r) :
    ∃ C, ∀ᶠ n : ℕ in atTop, |a n - n * l| ≤ n * r + C := by
  obtain ⟨N, hN⟩ := eventually_atTop.1 h
  --> N : ℕ;  hN : ∀ (b : ℕ), N ≤ b → |a (b + 1) - a b - l| ≤ r
  refine ⟨|a N - N * l| - N * r, eventually_atTop.2 ⟨N, fun n hn => ?_⟩⟩
  --> n : ℕ;  hn : N ≤ n  ⊢ |a n - ↑n * l| ≤ ↑n * r + (|a N - ↑N * l| - ↑N * r)
  induction n, hn using Nat.le_induction with
  --> ⊢ |a N - ↑N * l| ≤ ↑N * r + (|a N - ↑N * l| - ↑N * r)
  | base => simp
  | succ n hn ih =>
    --> ih : |a n - ↑n * l| ≤ ↑n * r + (|a N - ↑N * l| - ↑N * r)
    --> ⊢ |a (n + 1) - ↑(n + 1) * l| ≤ ↑(n + 1) * r + (|a N - ↑N * l| - ↑N * r)
    have := hN n hn
    --> this : |a (n + 1) - a n - l| ≤ r
    push_cast
    --> ⊢ |a (n + 1) - (↑n + 1) * l| ≤ (↑n + 1) * r + (|a N - ↑N * l| - ↑N * r)
    rw [abs_le] at ih this ⊢
    --> ih : -(↑n * r + (|a N - ↑N * l| - ↑N * r)) ≤ a n - ↑n * l ∧ a n - ↑n * l ≤ ↑n * r + (|a N - ↑N * l| - ↑N * r)
    --> this : -r ≤ a (n + 1) - a n - l ∧ a (n + 1) - a n - l ≤ r
    --> ⊢ -((↑n + 1) * r + (|a N - ↑N * l| - ↑N * r)) ≤ a (n + 1) - (↑n + 1) * l ∧ a (n + 1) - (↑n + 1) * l ≤ …
    constructor <;> linarith

theorem GrowthAux.limsup_near {a : ℕ → ℝ} {l r C : ℝ}
    (h : ∀ᶠ n : ℕ in atTop, |a n - n * l| ≤ n * r + C) :
    |limsup (fun n : ℕ => a n / n) atTop - l| ≤ r := by
  refine le_of_forall_pos_le_add fun e he => ?_
  --> e : ℝ;  he : 0 < e  ⊢ |limsup (fun n => a n / ↑n) atTop - l| ≤ r + e
  have key : ∀ᶠ n : ℕ in atTop, l - (r + e) ≤ a n / n ∧ a n / n ≤ l + (r + e) := by
    filter_upwards [h, tendsto_natCast_atTop_atTop.eventually_gt_atTop (0 : ℝ),
      tendsto_natCast_atTop_atTop.eventually_ge_atTop (C / e)] with n h1 h2 h3
    --> n : ℕ;  h1 : |a n - ↑n * l| ≤ ↑n * r + C;  h2 : 0 < ↑n;  h3 : C / e ≤ ↑n
    rw [div_le_iff₀ he] at h3
    --> h3 : C ≤ ↑n * e
    rw [abs_le] at h1
    --> h1 : -(↑n * r + C) ≤ a n - ↑n * l ∧ a n - ↑n * l ≤ ↑n * r + C
    rw [le_div_iff₀ h2, div_le_iff₀ h2]
    --> ⊢ (l - (r + e)) * ↑n ≤ a n ∧ a n ≤ (l + (r + e)) * ↑n
    constructor <;> linarith
  obtain ⟨lo, hi⟩ := eventually_and.1 key
  --> lo : ∀ᶠ (x : ℕ) in atTop, l - (r + e) ≤ a x / ↑x;  hi : ∀ᶠ (x : ℕ) in atTop, a x / ↑x ≤ l + (r + e)
  have h1 := limsup_le_of_le (isCoboundedUnder_le_of_eventually_le _ lo) hi
  --> h1 : limsup (fun i => a i / ↑i) atTop ≤ l + (r + e)
  have h2 := le_limsup_of_frequently_le lo.frequently (isBoundedUnder_of_eventually_le hi)
  --> h2 : l - (r + e) ≤ limsup (fun i => a i / ↑i) atTop
  rw [abs_le]
  --> ⊢ -(r + e) ≤ limsup (fun n => a n / ↑n) atTop - l ∧ limsup (fun n => a n / ↑n) atTop - l ≤ r + e
  constructor <;> linarith

theorem value_near {Z H : ℕ → ℝ} {lam εA εC c K k ε η : ℝ} (hZ : ∀ n, 0 < Z n) (hlam : 0 < lam)
    (hc : 0 < c) (hη : εA + εC / lam ≤ η * c) (hη' : η ≤ 1 / 1000)
    (hH : ∀ᶠ n in atTop, c ≤ H n ∧ H n ≤ K)
    (hstep : ∀ᶠ n in atTop, ∃ G, |H (n + 1) - G| ≤ εA ∧ |Z (n + 1) / Z n * G - lam * H n| ≤ εC)
    (hred : ∀ᶠ n : ℕ in atTop, |Real.log (Problem.allPositive n) - Real.log (Z n) + n * k| ≤ n * ε) :
    |value - (k - Real.log lam)| ≤ ε + 1.01 * η := by
  obtain ⟨C, hC⟩ := GrowthAux.telescope (a := fun n => Real.log (Z n) + Real.log (H n))
    (l := Real.log lam) (r := 1.01 * η) <| by
    --> ⊢ ∀ᶠ (n : ℕ) in atTop, |Real.log (Z (n + 1)) + Real.log (H (n + 1)) - (Real.log (Z n) + Real.log (H n)) - Real.log lam| ≤ 1.01 * η
    filter_upwards [hH, (tendsto_add_atTop_nat 1).eventually hH, hstep] with n ⟨h0, _⟩ ⟨h1, _⟩ ⟨G, hA, hC⟩
    --> n : ℕ;  h0 : c ≤ H n;  right✝¹ : H n ≤ K;  h1 : c ≤ H (n + 1);  right✝ : H (n + 1) ≤ K;  G : ℝ
    --> hA : |H (n + 1) - G| ≤ εA;  hC : |Z (n + 1) / Z n * G - lam * H n| ≤ εC
    have A0 := (abs_nonneg _).trans hA
    --> A0 : 0 ≤ εA
    have C0 := (abs_nonneg _).trans hC
    --> C0 : 0 ≤ εC
    have p0 := hc.trans_le h0
    --> p0 : 0 < H n
    have p1 := hc.trans_le h1
    --> p1 : 0 < H (n + 1)
    have a0 : 0 ≤ εA / c := by positivity
    have c0 : 0 ≤ εC / lam / c := by positivity
    have hs : εA / c + εC / lam / c ≤ η := by rwa [← add_div, div_le_iff₀ hc]
    obtain ⟨G0, eA⟩ := GrowthAux.log_near (x := G) (r := εA / c) p1 (by linarith) <| by
      --> ⊢ |G - H (n + 1)| ≤ εA / c * H (n + 1)
      rw [abs_sub_comm]
      --> ⊢ |H (n + 1) - G| ≤ εA / c * H (n + 1)
      grw [hA, ← h1]
      --> ⊢ εA ≤ εA / c * c
      exact le_of_eq (by field_simp)
    --> G0 : 0 < G;  eA : |Real.log G - Real.log (H (n + 1))| ≤ 1.01 * (εA / c)
    obtain ⟨-, eC⟩ := GrowthAux.log_near (r := εC / lam / c) (mul_pos hlam p0) (by linarith) <|
      hC.trans <| by
      --> ⊢ εC ≤ εC / lam / c * (lam * H n)
      grw [← h0]
      --> ⊢ εC ≤ εC / lam / c * (lam * c)
      exact le_of_eq (by field_simp)
    --> eC : |Real.log (Z (n + 1) / Z n * G) - Real.log (lam * H n)| ≤ 1.01 * (εC / lam / c)
    rw [Real.log_mul (div_pos (hZ _) (hZ _)).ne' G0.ne', Real.log_div (hZ _).ne' (hZ _).ne',
      Real.log_mul hlam.ne' p0.ne'] at eC
    --> eC : |Real.log (Z (n + 1)) - Real.log (Z n) + Real.log G - (Real.log lam + Real.log (H n))| ≤ 1.01 * (εC / lam / c)
    rw [abs_le] at eA eC ⊢
    --> eA : -(1.01 * (εA / c)) ≤ Real.log G - Real.log (H (n + 1)) ∧ Real.log G - Real.log (H (n + 1)) ≤ 1.01 * (εA / c)
    --> eC : -(1.01 * (εC / lam / c)) ≤ … ∧ Real.log (Z (n + 1)) - Real.log (Z n) + Real.log G - (Real.log lam + Real.log (H n)) ≤ 1.01 * (εC / lam / c)
    --> ⊢ -(1.01 * η) ≤ … ∧ Real.log (Z (n + 1)) + Real.log (H (n + 1)) - (Real.log (Z n) + Real.log (H n)) - Real.log lam ≤ 1.01 * η
    constructor <;> linarith
  --> C : ℝ
  --> hC : ∀ᶠ (n : ℕ) in atTop, |Real.log (Z n) + Real.log (H n) - ↑n * Real.log lam| ≤ ↑n * (1.01 * η) + C
  refine GrowthAux.limsup_near (C := C + |Real.log c| + |Real.log K|) ?_
  --> ⊢ ∀ᶠ (n : ℕ) in atTop, |-Real.log (Problem.allPositive n) - ↑n * (k - Real.log lam)| ≤ ↑n * (ε + 1.01 * η) + (C + |Real.log c| + |Real.log K|)
  filter_upwards [hC, hH, hred] with n h1 h2 h3
  --> n : ℕ;  h1 : |Real.log (Z n) + Real.log (H n) - ↑n * Real.log lam| ≤ ↑n * (1.01 * η) + C
  --> h2 : c ≤ H n ∧ H n ≤ K;  h3 : |Real.log (Problem.allPositive n) - Real.log (Z n) + ↑n * k| ≤ ↑n * ε
  have lo := Real.log_le_log hc h2.1
  --> lo : Real.log c ≤ Real.log (H n)
  have hi := Real.log_le_log (hc.trans_le h2.1) h2.2
  --> hi : Real.log (H n) ≤ Real.log K
  rw [abs_le] at h1 h3 ⊢
  --> h1 : -(↑n * (1.01 * η) + C) ≤ … ∧ Real.log (Z n) + Real.log (H n) - ↑n * Real.log lam ≤ ↑n * (1.01 * η) + C
  --> h3 : -(↑n * ε) ≤ … ∧ Real.log (Problem.allPositive n) - Real.log (Z n) + ↑n * k ≤ ↑n * ε
  --> ⊢ -(↑n * (ε + 1.01 * η) + (C + |Real.log c| + |Real.log K|)) ≤ … ∧ -Real.log (Problem.allPositive n) - ↑n * (k - Real.log lam) ≤ …
  constructor <;> linarith [neg_abs_le (Real.log c), le_abs_self (Real.log K),
    abs_nonneg (Real.log c), abs_nonneg (Real.log K)]

end PE

end

section -- PE.AssemblyAux


/-! Bounds on the expectation of the certificate, and the integration over the newest site. -/

namespace PE.AssemblyAux

open MeasureTheory Finset

variable {Ω : Type} [MeasurableSpace Ω] {ν : Measure Ω} {d e m : ℕ} {r s : ℝ} {f g : Ω → ℝ}
  {Y : ℕ → Ω → ℝ} {ρ : ℕ → ℝ}

/-- `f` is `r` times a monomial in unit variables. -/
def Scaled (ν : Measure Ω) (d : ℕ) (r : ℝ) (f : Ω → ℝ) : Prop :=
  0 ≤ r ∧ r ≤ 3 ^ d ∧ ∃ g, IsMon ν 1.15 d g ∧ ∀ ω, f ω = r * g ω

theorem Scaled.one : Scaled ν 0 1 fun _ => 1 := ⟨by simp, by simp, _, .one, by simp⟩

theorem Scaled.mul (hf : Scaled ν d r f) (hg : Scaled ν e s g) :
    Scaled ν (d + e) (r * s) fun ω => f ω * g ω := by
  obtain ⟨r0, r1, F, hF, eF⟩ := hf
  --> r0 : 0 ≤ r;  r1 : r ≤ 3 ^ d;  F : Ω → ℝ;  hF : IsMon ν 1.15 d F;  eF : ∀ (ω : Ω), f ω = r * F ω
  obtain ⟨s0, s1, G, hG, eG⟩ := hg
  --> s0 : 0 ≤ s;  s1 : s ≤ 3 ^ e;  G : Ω → ℝ;  hG : IsMon ν 1.15 e G;  eG : ∀ (ω : Ω), g ω = s * G ω
  exact ⟨by positivity, by rw [pow_add]; gcongr, _, hF.mul hG, fun ω => by simp only [eF, eG]; /-> ω : Ω  ⊢ r * F ω * (s * G ω) = r * s * (F ω * G ω) -/ ring⟩

theorem Scaled.pow (hf : Scaled ν 1 r f) (a : ℕ) : Scaled ν a (r ^ a) fun ω => f ω ^ a := by
  induction a with
  --> ⊢ Scaled ν 0 (r ^ 0) fun ω => f ω ^ 0
  | zero => simpa using Scaled.one
  --> ih : Scaled ν a (r ^ a) fun ω => f ω ^ a  ⊢ Scaled ν (a + 1) (r ^ (a + 1)) fun ω => f ω ^ (a + 1)
  | succ a ih => simpa only [pow_succ] using ih.mul hf

theorem Scaled.of_subG (hr : 0 < r ∧ r ≤ 3) (h : SubG ν (fun ω => f ω / r) 1.15 1) : Scaled ν 1 r f :=
  ⟨hr.1.le, by simpa using hr.2, _, h.isMon_pow 1, fun ω => by have := hr.1; /-> this : 0 < r  ⊢ f ω = r * (f ω / r) ^ 1 -/ field_simp⟩

theorem scaled_monom (h : ∀ k < m, Scaled ν 1 (ρ k) (Y k)) (α : ℕ → ℕ) :
    Scaled ν (∑ k ∈ range m, α k) (∏ k ∈ range m, ρ k ^ α k) (monom m Y α) := by
  unfold monom
  --> ⊢ Scaled ν (∑ k ∈ range m, α k) (∏ k ∈ range m, ρ k ^ α k) fun ω => ∏ k ∈ range m, Y k ω ^ α k
  induction m with
  --> h : ∀ k < 0, Scaled ν 1 (ρ k) (Y k)
  --> ⊢ Scaled ν (∑ k ∈ range 0, α k) (∏ k ∈ range 0, ρ k ^ α k) fun ω => ∏ k ∈ range 0, Y k ω ^ α k
  | zero => exact .one
  | succ m ih =>
    --> ih : (∀ k < m, Scaled ν 1 (ρ k) (Y k)) → Scaled ν (∑ k ∈ range m, α k) (∏ k ∈ range m, ρ k ^ α k) fun ω => ∏ k ∈ range m, Y k ω ^ α k
    --> h : ∀ k < m + 1, Scaled ν 1 (ρ k) (Y k)
    --> ⊢ Scaled ν (∑ k ∈ range (m + 1), α k) (∏ k ∈ range (m + 1), ρ k ^ α k) fun ω => ∏ k ∈ range (m + 1), Y k ω ^ α k
    simp only [sum_range_succ, prod_range_succ]
    --> ⊢ Scaled ν (∑ k ∈ range m, α k + α m) ((∏ k ∈ range m, ρ k ^ α k) * ρ m ^ α m) fun ω => (∏ k ∈ range m, Y k ω ^ α k) * Y m ω ^ α m
    exact (ih fun k hk => h k (by omega)).mul ((h m (by omega)).pow _)

theorem Scaled.abs_integral_le [IsProbabilityMeasure ν] (hf : Scaled ν d r f) :
    |∫ ω, f ω ∂ν| ≤ r * mom 1.15 d := by
  obtain ⟨r0, -, F, hF, eF⟩ := hf
  --> r0 : 0 ≤ r;  F : Ω → ℝ;  hF : IsMon ν 1.15 d F;  eF : ∀ (ω : Ω), f ω = r * F ω
  simp only [eF, integral_const_mul, abs_mul, abs_of_nonneg r0]
  --> ⊢ r * |∫ (a : Ω), F a ∂ν| ≤ r * mom 1.15 d
  grw [hF.abs_integral_le]

theorem mean_bounds [IsProbabilityMeasure ν] {M : Mons} (hM : M.OK) (P : Horner)
    (h : ∀ k < M.m, Scaled ν 1 (ρ k) (Y k)) :
    meanLow P M ρ ≤ P.mean M ν Y ∧ P.mean M ν Y ≤ ∑ u ∈ range M.N, ∑ a ∈ range (P.na u),
      |P.h u a| * (ρ 0 ^ a * (∏ k ∈ range M.m, ρ k ^ M.ex u k) * mom 1.15 (a + M.deg u)) := by
  have b (u a) : |∫ ω, Y 0 ω ^ a * monom M.m Y (M.ex u) ω ∂ν| ≤
      ρ 0 ^ a * (∏ k ∈ range M.m, ρ k ^ M.ex u k) * mom 1.15 (a + M.deg u) :=
    (((h 0 (by have := hM.two_le; omega)).pow a).mul (scaled_monom h _)).abs_integral_le
  have one (ω) : monom M.m Y (M.ex 0) ω = 1 :=
    prod_eq_one fun k hk => by rw [hM.ex_zero k (mem_range.1 hk), pow_zero]
  constructor <;> refine sum_le_sum fun u _ => sum_le_sum fun a _ => ?_
  --> u : ℕ;  x✝¹ : u ∈ range M.N;  a : ℕ;  x✝ : a ∈ range (P.na u)
  --> ⊢ (if u = 0 ∧ a = 0 then P.h u a else (if u = 0 ∧ a % 2 = 0 then min (P.h u a) 0 else -|P.h u a|) * …) ≤ P.h u a * ∫ (ω : Ω), Y 0 ω ^ a * monom M.m Y (M.ex u) ω ∂ν
  · split_ifs with h1 h2
    --> h1 : u = 0 ∧ a = 0  ⊢ P.h u a ≤ P.h u a * ∫ (ω : Ω), Y 0 ω ^ a * monom M.m Y (M.ex u) ω ∂ν
    · simp [h1, one]
    --> h1 : ¬(u = 0 ∧ a = 0);  h2 : u = 0 ∧ a % 2 = 0  ⊢ min (P.h u a) 0 * … ≤ …
    · obtain ⟨rfl, h2⟩ := h2
      --> h2 : a % 2 = 0;  x✝¹ : 0 ∈ range M.N;  x✝ : a ∈ range (P.na 0);  h1 : ¬(0 = 0 ∧ a = 0)
      --> ⊢ min (P.h 0 a) 0 * ((ρ 0 ^ a * ∏ k ∈ range M.m, ρ k ^ M.ex 0 k) * mom 1.15 (a + M.deg 0)) ≤ P.h 0 a * ∫ (ω : Ω), Y 0 ω ^ a * monom M.m Y (M.ex 0) ω ∂ν
      have p : 0 ≤ ∫ ω, Y 0 ω ^ a * monom M.m Y (M.ex 0) ω ∂ν :=
        integral_nonneg fun ω => by simpa [one] using (Nat.even_iff.2 h2).pow_nonneg (Y 0 ω)
      exact (mul_le_mul_of_nonpos_left (le_of_abs_le (b 0 a)) (min_le_right _ _)).trans
        (mul_le_mul_of_nonneg_right (min_le_left _ _) p)
    --> h1 : ¬(u = 0 ∧ a = 0);  h2 : ¬(u = 0 ∧ a % 2 = 0)  ⊢ -|P.h u a| * … ≤ …
    · grw [neg_mul, ← b, ← abs_mul, neg_abs_le]
  --> u : ℕ;  x✝¹ : u ∈ range M.N;  a : ℕ;  x✝ : a ∈ range (P.na u)
  --> ⊢ P.h u a * ∫ (ω : Ω), Y 0 ω ^ a * monom M.m Y (M.ex u) ω ∂ν ≤ …
  · grw [← b, ← abs_mul, ← le_abs_self]

theorem sum_near {ι : Type} {s : Finset ι} {c x y b : ι → ℝ} {R : ℝ}
    (h : ∀ i ∈ s, |R * x i - y i| ≤ b i) :
    |R * ∑ i ∈ s, c i * x i - ∑ i ∈ s, c i * y i| ≤ ∑ i ∈ s, |c i| * b i := by
  rw [mul_sum, ← sum_sub_distrib]
  --> ⊢ |∑ x_1 ∈ s, (R * (c x_1 * x x_1) - c x_1 * y x_1)| ≤ ∑ i ∈ s, |c i| * b i
  refine (abs_sum_le_sum_abs _ _).trans (sum_le_sum fun i hi => ?_)
  --> i : ι;  hi : i ∈ s  ⊢ |R * (c i * x i) - c i * y i| ≤ |c i| * b i
  grw [mul_left_comm, ← mul_sub, abs_mul, h i hi]

variable {q : ℕ → ℝ} {μ κ B c0 ΓA ΓC : ℝ} {z : (n : ℕ) → ℕ → (Fin n → ℝ) → ℝ} {A : ℕ → ℕ → ℝ}
  {θA θC : ℕ → ℝ} {n : ℕ}

theorem Scaled.taylor (hz : Family q μ κ m z A B c0 ρ θA θC ΓA ΓC)
    (h0 : SubG (chain q μ κ n) (z n 0) 1.15 1) {f : (Fin n → ℝ) → ℝ}
    (hf : Scaled (chain q μ κ n) d r f) (a Nb : ℕ) :
    Integrable (fun y => (B * y 0 + A 0 0 * z n 0 (Fin.tail y)) ^ a * f (Fin.tail y))
      (chain q μ κ (n + 1)) ∧
    |partFn q μ κ (n + 1) / partFn q μ κ n *
        ∫ y, (B * y 0 + A 0 0 * z n 0 (Fin.tail y)) ^ a * f (Fin.tail y) ∂chain q μ κ (n + 1)
      - ∑ b ∈ range Nb, siteKer (siteMom (q 0) μ κ) (A 0 0) B c0 a b *
        ∫ y, z n 0 y ^ b * f y ∂chain q μ κ n| ≤ 3 ^ d * taylorRem Nb (a + d) := by
  obtain ⟨r0, r1, F, hF, eF⟩ := hf
  --> r0 : 0 ≤ r;  r1 : r ≤ 3 ^ d;  F : (Fin n → ℝ) → ℝ;  hF : IsMon (chain q μ κ n) 1.15 d F
  --> eF : ∀ (ω : Fin n → ℝ), f ω = r * F ω
  obtain ⟨s1, s2, s3, s4, s5, -⟩ := hz.sizes
  --> s1 : 1.73 ≤ q 0;  s2 : |κ| ≤ 0.36;  s3 : |A 0 0| ≤ 0.18;  s4 : |B| ≤ 1.25;  s5 : |c0| ≤ 0.635
  obtain ⟨hi, hb⟩ := chain_taylor hz.coercive s1 s2 (by norm_num) s3 s4 s5 h0 (hz.field n) hF a Nb
  --> hi : Integrable (fun y => (B * y 0 + A 0 0 * z n 0 (Fin.tail y)) ^ a * F (Fin.tail y)) (chain q μ κ (n + 1))
  --> hb : |partFn q μ κ (n + 1) / partFn q μ κ n * ∫ (y : Fin (n + 1) → ℝ), (B * y 0 + A 0 0 * z n 0 (Fin.tail y)) ^ a * F (Fin.tail y) ∂chain q μ κ (n + 1) - ∑ b ∈ range Nb, siteKer (siteMom (q 0) μ κ) (A 0 0) B c0 a b * ∫ (y : Fin n → ℝ), z n 0 y ^ b * F y ∂chain q μ κ n| ≤ taylorRem Nb (a + d)
  simp only [eF, mul_left_comm _ r, integral_const_mul, ← mul_sum, ← mul_sub, abs_mul, abs_of_nonneg r0]
  --> ⊢ Integrable (fun y => r * (… * F (Fin.tail y))) (chain q μ κ (n + 1)) ∧ r * |… * ∫ (a_1 : Fin (n + 1) → ℝ), (B * a_1 0 + A 0 0 * z n 0 (Fin.tail a_1)) ^ a * F (Fin.tail a_1) ∂chain q μ κ (n + 1) - ∑ i ∈ range Nb, siteKer (siteMom (q 0) μ κ) (A 0 0) B c0 a i * ∫ (a : Fin n → ℝ), z n 0 a ^ i * F a ∂chain q μ κ n| ≤ 3 ^ d * taylorRem Nb (a + d)
  exact ⟨hi.const_mul r, by gcongr⟩

theorem Scaled.head (hz : Family q μ κ m z A B c0 ρ θA θC ΓA ΓC) {X : Boxes} (hA01 : X.A01 = A 0 1)
    (hK : X.K = siteKer (siteMom (q 0) μ κ) (A 0 0) B c0)
    (h0 : SubG (chain q μ κ n) (z n 0) 1.15 1) (h1 : Scaled (chain q μ κ n) 1 s (z n 1))
    {f : (Fin n → ℝ) → ℝ} (hf : Scaled (chain q μ κ n) d r f) (a : ℕ) :
    |partFn q μ κ (n + 1) / partFn q μ κ n *
        ∫ y, z (n + 1) 0 y ^ a * f (Fin.tail y) ∂chain q μ κ (n + 1)
      - ∑ e ∈ range (a + 1), X.bin (a - e) e * ∑ b ∈ range X.Nb, X.K (a - e) b *
        ∫ y, z n 0 y ^ b * (z n 1 y ^ e * f y) ∂chain q μ κ n| ≤
      3 ^ (a + d) * taylorRem X.Nb (a + d) := by
  have T (e : ℕ) := ((h1.pow e).mul hf).taylor hz h0 (a - e) X.Nb
  have E (y) : z (n + 1) 0 y ^ a * f (Fin.tail y) = ∑ e ∈ range (a + 1), X.bin (a - e) e *
      ((B * y 0 + A 0 0 * z n 0 (Fin.tail y)) ^ (a - e) * (z n 1 (Fin.tail y) ^ e * f (Fin.tail y))) := by
    rw [hz.head, add_comm, add_pow, sum_mul]
    --> ⊢ ∑ i ∈ range (a + 1), (A 0 1 * z n 1 (Fin.tail y)) ^ i * … ^ (a - i) * ↑(a.choose i) * f (Fin.tail y) = ∑ e ∈ range (a + 1), X.bin (a - e) e * ((B * y 0 + A 0 0 * z n 0 (Fin.tail y)) ^ (a - e) * …)
    refine sum_congr rfl fun e he => ?_
    --> e : ℕ;  he : e ∈ range (a + 1)
    --> ⊢ (A 0 1 * z n 1 (Fin.tail y)) ^ e * … * ↑(a.choose e) * f (Fin.tail y) = X.bin (a - e) e * ((B * y 0 + A 0 0 * z n 0 (Fin.tail y)) ^ (a - e) * …)
    rw [Boxes.bin, Nat.sub_add_cancel (mem_range_succ_iff.1 he), hA01]
    --> ⊢ … = ↑(a.choose e) * A 0 1 ^ e * …
    ring
  simp only [E]
  --> ⊢ |… * ∫ (y : Fin (n + 1) → ℝ), ∑ e ∈ range (a + 1), X.bin (a - e) e * ((B * y 0 + A 0 0 * z n 0 (Fin.tail y)) ^ (a - e) * (z n 1 (Fin.tail y) ^ e * f (Fin.tail y))) ∂chain q μ κ (n + 1) - …| ≤ …
  rw [integral_finsetSum _ fun e _ => (T e).1.const_mul _]
  --> ⊢ |… * ∑ i ∈ range (a + 1), ∫ (a_1 : Fin (n + 1) → ℝ), X.bin (a - i) i * ((B * a_1 0 + A 0 0 * z n 0 (Fin.tail a_1)) ^ (a - i) * (z n 1 (Fin.tail a_1) ^ i * f (Fin.tail a_1))) ∂chain q μ κ (n + 1) - …| ≤ …
  simp only [integral_const_mul, hK]
  --> ⊢ |… * ∑ x ∈ range (a + 1), X.bin (a - x) x * ∫ (a_1 : Fin (n + 1) → ℝ), … ^ (a - x) * (z n 1 (Fin.tail a_1) ^ x * f (Fin.tail a_1)) ∂chain q μ κ (n + 1) - ∑ x ∈ range (a + 1), X.bin (a - x) x * ∑ x_1 ∈ range X.Nb, siteKer (siteMom (q 0) μ κ) (A 0 0) B c0 (a - x) x_1 * ∫ (y : Fin n → ℝ), z n 0 y ^ x_1 * (z n 1 y ^ x * f y) ∂chain q μ κ n| ≤ …
  refine (sum_near fun e _ => (T e).2).trans ?_
  --> ⊢ ∑ i ∈ range (a + 1), |X.bin (a - i) i| * (3 ^ (i + d) * taylorRem X.Nb (a - i + (i + d))) ≤ …
  have t0 : 0 ≤ taylorRem X.Nb (a + d) := by unfold taylorRem; /-> ⊢ 0 ≤ 10 ^ 12 * (4 / 5) ^ X.Nb * (2 * ↑(a + d) + 2) ^ (a + d) -/ positivity
  calc _ = (3 * |A 0 1| + 1) ^ a * (3 ^ d * taylorRem X.Nb (a + d)) := by
        rw [add_pow, sum_mul]
        --> ⊢ … = ∑ i ∈ range (a + 1), (3 * |A 0 1|) ^ i * 1 ^ (a - i) * ↑(a.choose i) * (3 ^ d * taylorRem X.Nb (a + d))
        refine sum_congr rfl fun e he => ?_
        --> e : ℕ;  he : e ∈ range (a + 1)
        --> ⊢ |X.bin (a - e) e| * (3 ^ (e + d) * taylorRem X.Nb (a - e + (e + d))) = (3 * |A 0 1|) ^ e * 1 ^ (a - e) * ↑(a.choose e) * (3 ^ d * taylorRem X.Nb (a + d))
        rw [Boxes.bin, ← add_assoc, Nat.sub_add_cancel (mem_range_succ_iff.1 he), hA01, abs_mul, abs_pow,
          Nat.abs_cast]
        --> ⊢ ↑(a.choose e) * |A 0 1| ^ e * (3 ^ (e + d) * taylorRem X.Nb (a + d)) = …
        ring
    _ ≤ _ := by
      rw [pow_add, mul_assoc]
      --> ⊢ (3 * |A 0 1| + 1) ^ a * (3 ^ d * taylorRem X.Nb (a + d)) ≤ 3 ^ a * (3 ^ d * taylorRem X.Nb (a + d))
      gcongr
      --> ⊢ 3 * |A 0 1| + 1 ≤ 3
      linarith [hz.sizes.2.2.2.2.2]

end PE.AssemblyAux

end

section -- PE.Assembly





/-! A valid certificate pins down the value. -/

namespace PE

open MeasureTheory Finset Filter

theorem assembly {q : ℕ → ℝ} {μ κ B c0 ΓA ΓC k ε η : ℝ} {M : Mons} {P : Horner} {X : Boxes}
    {z : (n : ℕ) → ℕ → (Fin n → ℝ) → ℝ} {A : ℕ → ℕ → ℝ} {ρ θA θC : ℕ → ℝ}
    (hz : Family q μ κ M.m z A B c0 ρ θA θC ΓA ΓC) (hM : M.OK) (hP : P.OK M A) (hX : X.OK P M)
    (hA01 : X.A01 = A 0 1) (hK : X.K = siteKer (siteMom (q 0) μ κ) (A 0 0) B c0)
    (hred : ∀ᶠ n : ℕ in atTop,
      |Real.log (Problem.allPositive n) - Real.log (partFn q μ κ n) + n * k| ≤ n * ε)
    (hlam : 0 < X.lam) (hlow : 0 < meanLow P M ρ)
    (hη : √(ΓA * errA P M A θA) + (√(ΓC * X.errC P M θC) + errT P M X.Nb) / X.lam
      ≤ η * meanLow P M ρ) (hη' : η ≤ 1 / 1000) :
    |value - (k - Real.log X.lam)| ≤ ε + 1.01 * η := by
  have m2 := hM.two_le
  --> m2 : 2 ≤ M.m
  have hs : ∀ᶠ n in atTop, ∀ k < M.m, AssemblyAux.Scaled (chain q μ κ n) 1 (ρ k) (z n k) :=
    hz.unit.mono fun n h k hk => .of_subG (hz.scale k hk) (h k hk)
  have := chain_prob hz.coercive μ κ
  --> this : ∀ (n : ℕ), IsProbabilityMeasure (chain q μ κ n)
  refine value_near (partFn_pos hz.coercive μ κ) hlam hlow hη hη'
    (hs.mono fun n h => AssemblyAux.mean_bounds hM P h) ?_ hred
  --> ⊢ ∀ᶠ (n : ℕ) in atTop, ∃ G, |P.mean M (chain q μ κ (n + 1)) (z (n + 1)) - G| ≤ √(ΓA * errA P M A θA) ∧ |partFn q μ κ (n + 1) / partFn q μ κ n * G - X.lam * P.mean M (chain q μ κ n) (z n)| ≤ √(ΓC * X.errC P M θC) + errT P M X.Nb
  filter_upwards [hs, hz.unit, hz.fockA, hz.fockC] with n hs hu hA hC
  --> n : ℕ;  hs : ∀ k < M.m, AssemblyAux.Scaled (chain q μ κ n) 1 (ρ k) (z n k)
  --> hu : ∀ k < M.m, SubG (chain q μ κ n) (fun y => z n k y / ρ k) 1.15 1
  --> hA : FockBound (chain q μ κ (n + 1)) (3 * M.m) (triple M.m A (z (n + 1)) fun k y => z n k (Fin.tail y)) θA ΓA
  --> hC : FockBound (chain q μ κ n) M.m (z n) θC ΓC
  refine ⟨_, Real.abs_le_sqrt (stageA hM hP hA), ?_⟩
  --> ⊢ |… * ∑ a ∈ range (P.na 0), ∑ i ∈ range (P.len 0 a), P.G 0 a i * ∫ (ω : Fin (n + 1) → ℝ), z (n + 1) 0 ω ^ a * monom M.m (fun k y => z n k (Fin.tail y)) (M.ex i) ω ∂chain q μ κ (n + 1) - …| ≤ …
  rw [add_comm (√_)]
  --> ⊢ … ≤ errT P M X.Nb + √(ΓC * X.errC P M θC)
  refine (abs_sub_le _ _ _).trans (add_le_add ?_ (Real.abs_le_sqrt (stageC hM hP hX hC)))
  --> ⊢ |… - ∑ a ∈ range (P.na 0), ∑ i ∈ range (P.len 0 a), P.G 0 a i * ∑ e ∈ range (a + 1), X.bin (a - e) e * ∑ b ∈ range X.Nb, X.K (a - e) b * ∫ (ω : Fin n → ℝ), z n 0 ω ^ b * (z n 1 ω ^ e * monom M.m (z n) (M.ex i) ω) ∂chain q μ κ n| ≤ errT P M X.Nb
  rw [mul_sum, ← sum_sub_distrib]
  --> ⊢ |∑ x ∈ range (P.na 0), (… * ∑ i ∈ range (P.len 0 x), P.G 0 x i * ∫ (ω : Fin (n + 1) → ℝ), z (n + 1) 0 ω ^ x * … ∂chain q μ κ (n + 1) - ∑ i ∈ range (P.len 0 x), P.G 0 x i * ∑ e ∈ range (x + 1), X.bin (x - e) e * ∑ b ∈ range X.Nb, X.K (x - e) b * …)| ≤ errT P M X.Nb
  refine (abs_sum_le_sum_abs _ _).trans (sum_le_sum fun a _ => AssemblyAux.sum_near fun i _ => ?_)
  --> a : ℕ;  x✝¹ : a ∈ range (P.na 0);  i : ℕ;  x✝ : i ∈ range (P.len 0 a)
  --> ⊢ |… * ∫ (ω : Fin (n + 1) → ℝ), z (n + 1) 0 ω ^ a * … ∂chain q μ κ (n + 1) - ∑ e ∈ range (a + 1), X.bin (a - e) e * ∑ b ∈ range X.Nb, X.K (a - e) b * …| ≤ 3 ^ (a + M.deg i) * taylorRem X.Nb (a + M.deg i)
  exact AssemblyAux.Scaled.head hz hA01 hK
    (by simpa only [hz.rho_zero, div_one] using hu 0 (by omega)) (hs 1 m2)
    (AssemblyAux.scaled_monom hs (M.ex i)) a

end PE

end

section -- PE.ResGlue




/-! num/res.py computes the quantities in `assembly`. -/

namespace PE

open Numerics Finset

noncomputable def theBoxes : Boxes :=
  ⟨res_nt, res_n0, res_n1, res_nc, fam_A 0 1, fun a b => res_K b a, res_Nb, res_lam⟩

/-- The single assertion of res.py, up to unfolding. -/
def ResFacts : Prop :=
  (∀ a < hor_na 0, ∀ i < hor_len 0 a,
    (a < res_nt (mon_gam i) ∧ mon_ex i 0 < res_n0 (mon_gam i) ∧ mon_ex i 1 < res_n1 (mon_gam i)) ∧
    a + mon_ex i 1 < res_ext (res_base i) ∧ mon_ex i 1 < res_wid (res_base i) (a + mon_ex i 1)) ∧
  (∀ u < mon_N, ∀ a < hor_na u, mon_ex u 1 < res_n1 (mon_gam u) ∧ a < res_nc (mon_gam u) (mon_ex u 1)) ∧
  (∀ g < mon_N, res_nc0 g ≤ res_Nb) ∧
  0 < res_lam ∧ 0 < res_low ∧ res_eta ≤ 1 / 1000 ∧ res_lower ≤ res_from ∧ res_to ≤ res_upper

namespace ResAux

theorem nu_eq (h : 0 < mdl_q0) : res_nu = siteMom mdl_q0 mdl_mu mdl_kappa := by
  ext k
  --> k : ℕ  ⊢ res_nu k = siteMom mdl_q0 mdl_mu mdl_kappa k
  induction k using Nat.strong_induction_on with
  | _ k ih =>
    --> ih : ∀ m < k, res_nu m = siteMom mdl_q0 mdl_mu mdl_kappa m
    rw [res_nu]
    --> ⊢ (if k = 0 then Real.exp (mdl_kappa ^ 2 / (2 * mdl_q0)) * √(Real.pi / (2 * mdl_q0)) * (1 + erf ((mdl_q0 * mdl_mu - mdl_kappa) / √(2 * mdl_q0))) else (↑(k - 1) * res_nu (k - 2) + (-mdl_mu) ^ (k - 1) * res_edge - mdl_kappa * res_nu (k - 1)) / mdl_q0) = siteMom mdl_q0 mdl_mu mdl_kappa k
    cases k with
    --> ih : ∀ m < 0, res_nu m = siteMom mdl_q0 mdl_mu mdl_kappa m
    --> ⊢ (if 0 = 0 then … else (↑(0 - 1) * res_nu (0 - 2) + (-mdl_mu) ^ (0 - 1) * res_edge - mdl_kappa * res_nu (0 - 1)) / mdl_q0) = siteMom mdl_q0 mdl_mu mdl_kappa 0
    | zero => rw [if_pos rfl, siteMom_zero h, erf]
    | succ k =>
      --> ih : ∀ m < k + 1, res_nu m = siteMom mdl_q0 mdl_mu mdl_kappa m
      --> ⊢ (if k + 1 = 0 then … else (↑(k + 1 - 1) * res_nu (k + 1 - 2) + (-mdl_mu) ^ (k + 1 - 1) * res_edge - mdl_kappa * res_nu (k + 1 - 1)) / mdl_q0) = siteMom mdl_q0 mdl_mu mdl_kappa (k + 1)
      rw [if_neg k.succ_ne_zero, siteMom_succ h, ih _ (by omega), ih _ (by omega), res_edge,
        Nat.add_sub_cancel, show k + 1 - 2 = k - 1 by omega]

theorem K_eq (h : 0 < mdl_q0) :
    theBoxes.K = siteKer (siteMom mdl_q0 mdl_mu mdl_kappa) (fam_A 0 0) fam_B fam_c0 := by
  rw [← nu_eq h]
  --> ⊢ theBoxes.K = siteKer res_nu (fam_A 0 0) fam_B fam_c0
  rfl

theorem tail_eq (n b0 a : ℕ) : res_tail n b0 a = theBoxes.tail (fam_thetaC 0) n b0 a := by
  rw [res_tail, ite_eq_right_iff.2 fun h => ?_]
  --> ⊢ √(∑ b ∈ range res_Nb, if n ≤ b0 + b then res_term b0 a b else 0) = theBoxes.tail (fam_thetaC 0) n b0 a
  · rfl
  --> h : n ≤ res_Nc ∧ res_Nc ≤ res_Nb
  --> ⊢ (∑ b ∈ range res_Nc, if n ≤ b0 + b then res_near b0 a b else 0) + res_far b0 a = ∑ b ∈ range res_Nb, if n ≤ b0 + b then res_term b0 a b else 0
  · rw [← Nat.add_sub_cancel' h.2, sum_range_add, res_far]
    --> ⊢ … + ∑ b ∈ range (res_Nb - res_Nc), res_term b0 a (res_Nc + b) = (∑ x ∈ range res_Nc, if n ≤ b0 + x then res_term b0 a x else 0) + ∑ x ∈ range (res_Nb - res_Nc), if n ≤ b0 + (res_Nc + x) then res_term b0 a (res_Nc + x) else 0
    exact congrArg _ (sum_congr rfl fun b _ => (if_pos (by omega)).symm)

theorem sum_range_min {f : ℕ → ℝ} (n : ℕ) {k : ℕ} (h : ∀ i < n, k ≤ i → f i = 0) :
    ∑ i ∈ range (min n k), f i = ∑ i ∈ range n, f i :=
  sum_subset (range_mono (min_le_left _ _)) fun i hi hk =>
    h i (mem_range.1 hi) (by rw [mem_range] at hi hk; /-> hi : i < n;  hk : ¬i < min n k  ⊢ k ≤ i -/ omega)

variable (hP : theHorner.OK theMons fam_A) (hd : ∀ i < mon_N, mon_deg i = theMons.deg i) (h : ResFacts)

include hP in
theorem root_row {a i : ℕ} (hi : i < hor_len 0 a) : a < hor_na 0 ∧ i < mon_N := by
  have h1 := not_imp_comm.1 (hP.len_zero 0 a) (Nat.ne_zero_of_lt hi)
  --> h1 : 0 < theMons.N ∧ a < theHorner.na 0
  exact ⟨h1.2, hi.trans_le (hP.row 0 h1.1 a h1.2).2.2.1⟩

theorem rootAt_def (g a b0 b1 : ℕ) : Boxes.rootAt theHorner theMons g a b0 b1 =
    if mon_idx g b0 b1 < hor_len 0 a ∧ mon_gam (mon_idx g b0 b1) = g ∧
      mon_ex (mon_idx g b0 b1) 0 = b0 ∧ mon_ex (mon_idx g b0 b1) 1 = b1
    then hor_G 0 a (mon_idx g b0 b1) else 0 :=
  if_congr Iff.rfl rfl rfl

include hP in
theorem root_eq (g a b0 b1 : ℕ) :
    res_root a (res_at g b0 b1) = Boxes.rootAt theHorner theMons g a b0 b1 := by
  simp only [rootAt_def, res_at]
  --> ⊢ res_root a (if mon_idx g b0 b1 < mon_N ∧ mon_gam (mon_idx g b0 b1) = g ∧ mon_ex (mon_idx g b0 b1) 0 = b0 ∧ mon_ex (mon_idx g b0 b1) 1 = b1 then mon_idx g b0 b1 else mon_N) = if mon_idx g b0 b1 < hor_len 0 a ∧ mon_gam (mon_idx g b0 b1) = g ∧ mon_ex (mon_idx g b0 b1) 0 = b0 ∧ mon_ex (mon_idx g b0 b1) 1 = b1 then hor_G 0 a (mon_idx g b0 b1) else 0
  generalize mon_idx g b0 b1 = i
  --> i : ℕ
  --> ⊢ res_root a (if i < mon_N ∧ mon_gam i = g ∧ mon_ex i 0 = b0 ∧ mon_ex i 1 = b1 then i else mon_N) = if i < hor_len 0 a ∧ mon_gam i = g ∧ mon_ex i 0 = b0 ∧ mon_ex i 1 = b1 then hor_G 0 a i else 0
  split
  --> h✝ : i < mon_N ∧ mon_gam i = g ∧ mon_ex i 0 = b0 ∧ mon_ex i 1 = b1
  --> ⊢ res_root a i = if i < hor_len 0 a ∧ mon_gam i = g ∧ mon_ex i 0 = b0 ∧ mon_ex i 1 = b1 then hor_G 0 a i else 0
  next h1 => exact if_congr (and_iff_left h1.2).symm rfl rfl
  --> h✝ : ¬(i < mon_N ∧ mon_gam i = g ∧ mon_ex i 0 = b0 ∧ mon_ex i 1 = b1)  ⊢ res_root a mon_N = …
  next h1 =>
    --> h1 : ¬(i < mon_N ∧ mon_gam i = g ∧ mon_ex i 0 = b0 ∧ mon_ex i 1 = b1)
    rw [res_root, if_neg fun h2 => (root_row hP h2).2.false,
      if_neg fun h2 => h1 ⟨(root_row hP h2.1).2, h2.2⟩]

include hP h in
theorem root_zero {g a b0 b1 s : ℕ} (hs : a + b1 = s)
    (h0 : res_ext (mon_idx g b0 0) ≤ s ∨ res_wid (mon_idx g b0 0) s ≤ b1) :
    Boxes.rootAt theHorner theMons g a b0 b1 = 0 := by
  rw [rootAt_def, if_neg]
  --> ⊢ ¬(mon_idx g b0 b1 < hor_len 0 a ∧ mon_gam (mon_idx g b0 b1) = g ∧ mon_ex (mon_idx g b0 b1) 0 = b0 ∧ mon_ex (mon_idx g b0 b1) 1 = b1)
  rintro ⟨h1, h2, h3, h4⟩
  --> h1 : mon_idx g b0 b1 < hor_len 0 a;  h2 : mon_gam (mon_idx g b0 b1) = g
  --> h3 : mon_ex (mon_idx g b0 b1) 0 = b0;  h4 : mon_ex (mon_idx g b0 b1) 1 = b1  ⊢ False
  have := (h.1 a (root_row hP h1).1 _ h1).2
  --> this : a + mon_ex (mon_idx g b0 b1) 1 < res_ext (res_base (mon_idx g b0 b1)) ∧ mon_ex (mon_idx g b0 b1) 1 < res_wid (res_base (mon_idx g b0 b1)) (a + mon_ex (mon_idx g b0 b1) 1)
  rw [res_base, h2, h3, h4, hs] at this
  --> this : s < res_ext (mon_idx g b0 0) ∧ b1 < res_wid (mon_idx g b0 0) s
  exact h0.elim this.1.not_ge this.2.not_ge

include hP h in
theorem shifted_eq (g c1 b0 a : ℕ) :
    ∑ b1 ∈ range (min (min (res_n1 g) (c1 + 1)) (res_wid (mon_idx g b0 0) (a + c1))),
      (if a + (c1 - b1) < res_nt g then
        res_bin a (c1 - b1) * Boxes.rootAt theHorner theMons g (a + (c1 - b1)) b0 b1 else 0) =
      theBoxes.shifted theHorner theMons g c1 b0 a := by
  refine sum_range_min _ fun b1 h1 h2 => ?_
  --> b1 : ℕ;  h1 : b1 < min (res_n1 g) (c1 + 1);  h2 : res_wid (mon_idx g b0 0) (a + c1) ≤ b1
  --> ⊢ (if a + (c1 - b1) < res_nt g then … else 0) = 0
  rw [root_zero hP h (by omega) (.inr h2), mul_zero, ite_self]

include hP h in
theorem shifted_zero {g c1 b0 a : ℕ} (ha : res_ext (mon_idx g b0 0) - c1 ≤ a) :
    theBoxes.shifted theHorner theMons g c1 b0 a = 0 := by
  refine sum_eq_zero fun b1 _ => ?_
  --> b1 : ℕ;  x✝ : b1 ∈ range (min (theBoxes.n1 g) (c1 + 1))
  --> ⊢ (if a + (c1 - b1) < theBoxes.nt g then theBoxes.bin a (c1 - b1) * Boxes.rootAt theHorner theMons g (a + (c1 - b1)) b0 b1 else 0) = 0
  rw [root_zero hP h rfl (.inl (by omega)), mul_zero, ite_self]

include hP h in
theorem errC_eq : res_errC = theBoxes.errC theHorner theMons fam_thetaC := by
  refine sum_congr rfl fun g (hg : g ∈ range mon_N) => ?_
  --> g : ℕ;  hg : g ∈ range mon_N  ⊢ (long)
  have h1 (φ : ℝ → ℝ) (hφ : φ 0 = 0) (n c1 b0 : ℕ) (f : ℕ → ℝ) :=
    sum_range_min (f := fun a => φ (theBoxes.shifted theHorner theMons g c1 b0 a) * f a) n
      (k := res_ext (mon_idx g b0 0) - c1) fun a _ ha => by rw [shifted_zero hP h ha, hφ, zero_mul]
  --> h1 : ∀ (φ : ℝ → ℝ), φ 0 = 0 → ∀ (n c1 b0 : ℕ) (f : ℕ → ℝ), ∑ i ∈ range (min n (res_ext (mon_idx g b0 0) - c1)), φ (theBoxes.shifted theHorner theMons g c1 b0 i) * f i = ∑ i ∈ range n, φ (theBoxes.shifted theHorner theMons g c1 b0 i) * f i
  --> ⊢ (long)
  rw [res_dealt, Nat.mod_add_div, if_pos (mem_range.1 hg), res_weighted,
    ite_eq_right_iff.2 fun h0 => by simp only [res_box, h0, sum_range_zero, mul_zero]]
  simp only [res_box, root_eq hP, shifted_eq hP h, h1 (fun x => x) rfl, h1 abs abs_zero, tail_eq]
  rfl

include hP hd in
theorem errT_eq : res_errT = errT theHorner theMons res_Nb := by
  refine sum_congr rfl fun a _ => sum_congr rfl fun i hi => ?_
  --> a : ℕ;  x✝ : a ∈ range (theHorner.na 0);  i : ℕ;  hi : i ∈ range (theHorner.len 0 a)
  --> ⊢ |hor_G 0 a i| * res_rem (a + mon_deg i) = |theHorner.G 0 a i| * (3 ^ (a + theMons.deg i) * taylorRem res_Nb (a + theMons.deg i))
  rw [hd i (root_row hP (mem_range.1 hi)).2]
  --> ⊢ |hor_G 0 a i| * res_rem (a + theMons.deg i) = …
  rfl

include hd in
theorem low_eq : res_low = meanLow theHorner theMons fam_rho := by
  refine sum_congr rfl fun u hu => sum_congr rfl fun a (ha : a ∈ range (hor_na u)) => ?_
  --> u : ℕ;  hu : u ∈ range theMons.N;  a : ℕ;  ha : a ∈ range (hor_na u)
  --> ⊢ (if u = 0 ∧ a = 0 then hor_h u a else (if u = 0 ∧ a % 2 = 0 then min (hor_h u a) 0 else -|hor_h u a|) * (fam_rho 0 ^ a * res_scale u * res_mom (a + mon_deg u))) = if u = 0 ∧ a = 0 then theHorner.h u a else (if u = 0 ∧ a % 2 = 0 then min (theHorner.h u a) 0 else -|theHorner.h u a|) * ((fam_rho 0 ^ a * ∏ k ∈ range theMons.m, fam_rho k ^ theMons.ex u k) * mom 1.15 (a + theMons.deg u))
  rw [res_scale, if_neg (Nat.ne_zero_of_lt (mem_range.1 ha)), hd u (mem_range.1 hu)]
  --> ⊢ (if u = 0 ∧ a = 0 then hor_h u a else … * ((fam_rho 0 ^ a * ∏ k ∈ range fam_m, fam_rho k ^ mon_ex u k) * res_mom (a + theMons.deg u))) = …
  rfl

end ResAux

open ResAux in
theorem bounds (facts : Facts) : res_lower ≤ value ∧ value ≤ res_upper := by
  have hS := (modelFacts facts).setup
  --> hS : Setup theModel mdl_V mdl_mu mdl_kappa
  have hz := theFamily facts
  --> hz : Family theModel.q mdl_mu mdl_kappa fam_m theVars fam_A fam_B fam_c0 fam_rho fam_thetaA fam_thetaC fam_GammaA fam_GammaC
  have hH : HorFacts := facts.2.2.1
  have h : ResFacts := facts.2.2.2.1
  have hP := hH.horner
  --> hP : theHorner.OK theMons fam_A
  have hd := hH.deg
  --> hd : ∀ i < mon_N, mon_deg i = theMons.deg i
  have hC := errC_eq hP h
  --> hC : res_errC = theBoxes.errC theHorner theMons fam_thetaC
  obtain ⟨h0, h1, h2, h3, h4, h5, h6, h7⟩ := h
  --> h0 : ∀ a < hor_na 0, ∀ i < hor_len 0 a, (a < res_nt (mon_gam i) ∧ mon_ex i 0 < res_n0 (mon_gam i) ∧ mon_ex i 1 < res_n1 (mon_gam i)) ∧ a + mon_ex i 1 < res_ext (res_base i) ∧ mon_ex i 1 < res_wid (res_base i) (a + mon_ex i 1)
  --> h1 : ∀ u < mon_N, ∀ a < hor_na u, mon_ex u 1 < res_n1 (mon_gam u) ∧ a < res_nc (mon_gam u) (mon_ex u 1)
  --> h2 : ∀ g < mon_N, res_nc0 g ≤ res_Nb;  h3 : 0 < res_lam;  h4 : 0 < res_low;  h5 : res_eta ≤ 1 / 1000
  --> h6 : res_lower ≤ res_from;  h7 : res_to ≤ res_upper
  have hX : theBoxes.OK theHorner theMons :=
    ⟨fun a ha i hi => (h0 a ha i hi).1, h1, fun g hg _ _ => (Nat.sub_le _ _).trans (h2 g hg)⟩
  have hη : √(fam_GammaA * hor_errA) + (√(fam_GammaC * res_errC) + res_errT) / res_lam
      ≤ res_eta * res_low := by
    rw [res_eta, div_mul_cancel₀ _ h4.ne', add_div, res_partA, res_partC, res_partT]
  rw [hH.errA, hC, errT_eq hP hd, low_eq hd] at hη
  --> hη : √(fam_GammaA * errA theHorner theMons fam_A fam_thetaA) + (√(fam_GammaC * theBoxes.errC theHorner theMons fam_thetaC) + errT theHorner theMons res_Nb) / res_lam ≤ res_eta * meanLow theHorner theMons fam_rho
  have key : |value - res_centre| ≤ res_radius :=
    assembly (M := theMons) hz hH.mons hP hX rfl (K_eq (lt_of_lt_of_le (by norm_num) hz.sizes.1))
      hS.reduction h3 (low_eq hd ▸ h4) hη h5
  exact ⟨h6.trans (sub_le_comm.1 (abs_sub_le_iff.1 key).2),
    (sub_le_iff_le_add'.1 (abs_sub_le_iff.1 key).1).trans h7⟩

end PE

end

section -- PE.Lower


theorem main : Facts → Lower (0.359013497310924886182) :=
  fun h => (PE.bounds h).1

end
```

## Numerical facts for the upper bound

These assertions were checked in ball arithmetic. The proof assumes them, as the proposition `Facts` about exact real numbers, with their definitions in the namespace `Numerics`. A body of `...` stands for an array in the certificate.

```python
# Left out here: 964 repetitive lines, which define mdl_size, mdl_shift, mdl_gap, mdl_limbs, mdl_row, mdl_t, mdl_g, mdl_C, mdl_h, mdl_steady, mdl_mirror_g, mdl_mirror_h and more.
```

The certificate's arrays, by value or by size: mdl_size = 346; mdl_shift = 1.10832872026825; mdl_gap: 346; mdl_limbs: 5 × 347 × 4; fam_size = 180; fam_c0_limbs = [0.6290705586207219, -6.029429432787889e-18, -1.9190593200935546e-34, 1.1376206743211882e-51]; fam_U_limbs: 180 × 346 × 3; fam_A_limbs: 180 × 180 × 2; fam_rho_data: 180; fam_thetaA: 540; fam_thetaC: 180; fam_priceA = [1.5101665037119112, 0.46967115707341583]; fam_priceC = [1.5240555020251503, 0.42660959178084457]; fam_LA: 540 × 540; fam_LC: 180 × 180; mon_size = 407047; mon_width = 8; mon_weight: 180; mon_par: 407047; mon_var: 407047; hor_na: 407047; hor_off: 407047; hor_first: 27; hor_rowU: 426887; hor_rowLen: 426887; hor_rowNk: 426887; hor_rowReach: 426887; hor_limbs: 2 × 426887; res_size = [3317, 101, 22, 123, 105, 101]; res_nt: 407047; res_n0: 407047; res_n1: 407047; res_nc0: 407047; res_extent: 407047; res_limb = [1.8365772324592748, 9.584846002929809e-17].

The calls to `show` printed:

```text
[1.541871515137600940836107e-41 +/- 9.64e-67]
[1.251373369703542460130014e-19 +/- 1.44e-44]
[6.651909177701494304051256e-20 +/- 3.78e-45]
[1.797130202787162544967301e-143 +/- 4.40e-168]
[0.8229525998419803775966458 +/- 2.02e-26]
[0.3590134973109248864718983 +/- 7.52e-27]
[2.452176699751746192139414e-19 +/- 4.91e-44]
[0.3590134973109248862266806 +/- 3.76e-26]
[0.3590134973109248867171160 +/- 2.26e-26]
```

## Proof for the upper bound

What is the same as in the lower bound's proof, or nearly so, is left out.

```lean
-- Left out here: 664 repetitive declarations (scons, scons_zero, scons_succ, …, bounds).
section


theorem main : Facts → Upper (0.359013497310924886762) :=
  fun h => (PE.bounds h).2

end
```
